# Ground-state energy of the random-field Ising model on the square lattice: bounds proved in Lean

## Problem

Each site x of an L by L piece of the square lattice has a spin σ(x) = ±1 and a field h(x), which is +12/5 or −12/5, independently and with equal probability. Take the maximum over the spins of Σ σ(x) σ(y) + Σ h(x) σ(x), where the first sum is over pairs of neighbours and the second over sites. The number is the limit of its expectation divided by L².

## Result

The exact value is between 2.61263357399119 and 2.61263358260091. The gap is 3.3e-9 of its size. This result is probabilistic: some of the numerical facts use random numbers, and the proof shows that the chance of a false bound passing is at most 10⁻⁹.

## The claim in Lean 4

```lean
import Mathlib

namespace Problem

noncomputable section

abbrev Site (L : ℕ) := Fin L × Fin L

/-- The pairs of neighbouring sites, each pair once. -/
def bonds (L : ℕ) : Finset (Site L × Site L) :=
  Finset.univ.filter fun e =>
    (e.1.1.val + 1 = e.2.1.val ∧ e.1.2 = e.2.2) ∨ (e.1.1 = e.2.1 ∧ e.1.2.val + 1 = e.2.2.val)

def sign (b : Bool) : ℝ := if b then 1 else -1

def gain {L : ℕ} (h σ : Site L → Bool) : ℝ :=
  (∑ e ∈ bonds L, sign (σ e.1) * sign (σ e.2)) + 12 / 5 * ∑ x, sign (h x) * sign (σ x)

def best {L : ℕ} (h : Site L → Bool) : ℝ := Finset.univ.sup' Finset.univ_nonempty (gain h)

def meanBest (L : ℕ) : ℝ := (∑ h : Site L → Bool, best h) / Fintype.card (Site L → Bool)

end

end Problem

noncomputable def value : ℝ :=
  Filter.limsup (fun L : ℕ => Problem.meanBest L / (L : ℝ) ^ 2) Filter.atTop

def Lower (b : ℝ) : Prop := b ≤ value

def Upper (b : ℝ) : Prop := value ≤ b
```

## Numerical facts for the lower bound

The proof assumes some finite numerical facts, as the proposition `Facts`, with their definitions in the namespace `Numerics`. They were checked in ball arithmetic by a generated program, which isn't shown.

Some assertions are random. `Passes d` says that those hold for a draw `d` of independent uniform numbers, whose law is `Chance.law`. Of them, `Facts` says only that they hold with probability above 10⁻⁹.

## Proof for the lower bound

Comments that start with `-->` or `/->` are Lean's own output: what is new in the first goal and its hypotheses before the next tactic, apart from very long entries. In them, … is a subterm that hasn't changed since that goal or hypothesis was last shown.

```lean
section -- R.Bridge

/-! Planar networks of unit strands. A cap, pulled through a network of bridges, grows into a zigzag and then vanishes. -/
namespace RF
set_option maxHeartbeats 400000
set_option autoImplicit false

def Local {M} [Mul M] (sh : M → M) (p q : ℕ) (g : M) : Prop := ∀ X, g * sh^[p] X = sh^[q] X * g

class Strands (M : Type) [Monoid M] where
  sh : M →* M
  num : ℤ → M
  wire : M
  (src snk br : Bool → M)
  sh_num k : sh (num k) = num k
  num_loc k X : num k * X = X * num k
  wire_loc X : wire * sh X = sh X * wire
  src_loc s X : src s * X = sh X * src s
  snk_loc s X : snk s * sh X = X * snk s
  br_loc s X : br s * sh (sh X) = sh (sh X) * br s
  snk_wire s : snk s * wire = snk s
  br_wire s : br s * wire = br s ∧ br s * sh wire = br s
  snk_src s t : ∃ k, snk s * src t = num k
  br_br s : br s * br s = br s ∧ br s * br (!s) = br (!s) * br s
  braid s : sh (br s) * (br s * sh (br s)) = br s * (sh (br s) * br s) ∧ sh (br s) * br (!s) = br (!s) * sh (br s)
  pull s : sh (snk s) * (br s * sh (br s)) = br s * (sh (snk s) * br s)
  snk_br s : snk s * br s = wire * snk s ∧ sh (snk s) * br (!s) = wire * sh (snk s) ∧ snk s * br (!s) = sh (snk s) * br s
  br_src s : br s * src s = src s * wire ∧ br s * sh (src !s) = sh (src !s) * wire ∧ br s * src (!s) = br (!s) * sh (src !s)
open Strands

variable {M : Type} [Monoid M] [Strands M]

inductive Gen : ℕ → ℕ → M → Prop
  | n {p} k : Gen p p (num k)
  | w {p} : Gen (p + 1) (p + 1) wire
  | s {p} s : Gen p (p + 1) (src s)
  | b {p} s : Gen (p + 1 + 1) (p + 1 + 1) (br s)
  | up {p q g} : Gen p q g → Gen (p + 1) (q + 1) (sh g)

inductive Zig (s : Bool) : ℕ → M → Prop
  | nil {p} : Zig s p (snk s)
  | cons {p z} : Zig s p z → Zig s (p + 1) (sh z * br s)

inductive Mv : ℕ → ℕ → M → Prop
  | one {p} : Mv p p 1
  | zig {s p z} : Zig s p z → Mv (p + 1) p z
  | up {p q g} : Mv p q g → Mv (p + 1) (q + 1) (sh g)

/-- At most one zigzag, followed by generators. -/
inductive Nf (p : ℕ) : ℕ → M → Prop
  | mv {q m} : Mv p q m → Nf p q m
  | gen {q r g X} : Nf p q X → Gen q r g → Nf p r (g * X)

variable {p q r : ℕ} {s : Bool} {g m z X Y : M}

lemma Nf.eq (h : Nf p q X) (e : Y = X) : Nf p q Y := e ▸ h

lemma Nf.up (h : Nf p q X) : Nf (p + 1) (q + 1) (sh X) := by
  induction h with
  --> h : Mv p q✝ m✝  ⊢ Nf (p + 1) (q✝ + 1) (sh m✝)
  | mv h => exact .mv h.up
  --> a✝ : Nf p q✝ X✝;  h : Gen q✝ r✝ g✝;  ih : Nf (p + 1) (q✝ + 1) (sh X✝)
  --> ⊢ Nf (p + 1) (r✝ + 1) (sh (g✝ * X✝))
  | gen _ h ih => exact (ih.gen h.up).eq (map_mul ..)

lemma Gen.nf (h : Gen p q g) : Nf p q (1 * g) := ((Nf.mv .one).gen h).eq (by simp)

lemma Zig.absorb (h : Zig s p z) : z * wire = z := by cases h <;> simp [snk_wire, br_wire, mul_assoc]

lemma Zig.cross (h : Zig s p z) : ∃ g, Gen (p + 1) (p + 1) g ∧ sh z * br (!s) = g * sh z := by
  cases h
  --> ⊢ ∃ g, Gen (p + 1) (p + 1) g ∧ (sh (snk s) * br !s) = g * sh (snk s)
  · exact ⟨_, .w, (snk_br s).2.1⟩
  --> a✝ : Zig s p✝ z✝
  --> ⊢ ∃ g, Gen (p✝ + 1 + 1) (p✝ + 1 + 1) g ∧ (sh (sh z✝ * br s) * br !s) = g * sh (sh z✝ * br s)
  · exact ⟨_, .b !s, by rw [map_mul, mul_assoc, (braid s).2, ← mul_assoc, ← br_loc, mul_assoc]⟩

lemma Nf.bridge (h : Nf (p + 1 + 1) q X) (t) : Nf (p + 1 + 1) q (X * br t) := by
  induction h with
  --> a✝ : Nf (p + 1 + 1) q✝ X✝;  h : Gen q✝ r✝ g✝;  ih : Nf (p + 1 + 1) q✝ (X✝ * br t)
  --> ⊢ Nf (p + 1 + 1) r✝ (g✝ * X✝ * br t)
  | gen _ h ih => exact (ih.gen h).eq (mul_assoc ..)
  | mv h =>
    --> h : Mv (p + 1 + 1) q✝ m✝  ⊢ Nf (p + 1 + 1) q✝ (m✝ * br t)
    rcases h with _ | @⟨s, _, _, _ | h⟩ | (_ | @⟨s, _, _, h⟩ | h)
    --> ⊢ Nf (p + 1 + 1) (p + 1 + 1) (1 * br t)
    · exact (Gen.b t).nf
    --> s : Bool  ⊢ Nf (p + 1 + 1) (p + 1) (snk s * br t)
    · rcases t.eq_or_eq_not s with rfl | rfl
      --> ⊢ Nf (p + 1 + 1) (p + 1) (snk t * br t)
      exacts [((mv (.zig .nil)).gen .w).eq (snk_br t).1, (mv (.zig (.cons .nil))).eq (snk_br s).2.2]
    --> s : Bool;  h : Zig s p z✝  ⊢ Nf (p + 1 + 1) (p + 1) (sh z✝ * br s * br t)
    · rcases t.eq_or_eq_not s with rfl | rfl
      --> h : Zig t p z✝  ⊢ Nf (p + 1 + 1) (p + 1) (sh z✝ * br t * br t)
      · exact (mv (.zig h.cons)).eq (by rw [mul_assoc, (br_br t).1])
      --> ⊢ Nf (p + 1 + 1) (p + 1) (sh z✝ * br s * br !s)
      · obtain ⟨g, a, b⟩ := h.cross
        --> g : M;  a : Gen (p + 1) (p + 1) g;  b : (sh z✝ * br !s) = g * sh z✝
        exact ((mv (.zig h.cons)).gen a).eq (by rw [mul_assoc, (br_br s).2, ← mul_assoc, b, mul_assoc])
    --> ⊢ Nf (p + 1 + 1) (p + 1 + 1) (sh 1 * br t)
    · exact (Gen.b t).nf.eq (by simp)
    --> s : Bool;  h : Zig s p g✝  ⊢ Nf (p + 1 + 1) (p + 1) (sh g✝ * br t)
    · rcases t.eq_or_eq_not s with rfl | rfl
      --> h : Zig t p g✝
      · exact mv (.zig h.cons)
      --> ⊢ Nf (p + 1 + 1) (p + 1) (sh g✝ * br !s)
      · obtain ⟨g, a, b⟩ := h.cross
        --> g : M;  a : Gen (p + 1) (p + 1) g;  b : (sh g✝ * br !s) = g * sh g✝
        exact ((mv (.up (.zig h))).gen a).eq b
    --> h : Mv p q✝ g✝  ⊢ Nf (p + 1 + 1) (q✝ + 1 + 1) (sh (sh g✝) * br t)
    · exact ((mv h.up.up).gen (.b t)).eq (br_loc ..).symm

lemma Zig.source (h : Zig s p z) (t) : Nf p p (z * src t) := by
  induction h with
  --> ⊢ Nf p✝ p✝ (snk s * src t)
  | nil => obtain ⟨k, e⟩ := snk_src (M := M) s t; /-> k : ℤ;  e : snk s * src t = num k -/ exact (Gen.n k).nf.eq (by simp [e])
  | cons h ih =>
    --> h : Zig s p✝ z✝;  ih : Nf p✝ p✝ (z✝ * src t)  ⊢ Nf (p✝ + 1) (p✝ + 1) (sh z✝ * br s * src t)
    rcases t.eq_or_eq_not s with rfl | rfl
    --> h : Zig t p✝ z✝  ⊢ Nf (p✝ + 1) (p✝ + 1) (sh z✝ * br t * src t)
    · exact ((Nf.mv (.zig h)).gen (.s t)).eq (by rw [mul_assoc, (br_src t).1, ← mul_assoc, ← src_loc, mul_assoc, h.absorb])
    --> ih : Nf p✝ p✝ (z✝ * src !s)  ⊢ Nf (p✝ + 1) (p✝ + 1) (sh z✝ * br s * src !s)
    · obtain ⟨g, a, b⟩ := h.cross
      --> g : M;  a : Gen (p✝ + 1) (p✝ + 1) g;  b : (sh z✝ * br !s) = g * sh z✝
      exact (ih.up.gen a).eq (by rw [mul_assoc, (br_src s).2.2, ← mul_assoc, b, mul_assoc, map_mul])

lemma Zig.gen {p q} {z g : M} (h : Zig s q z) (hg : Gen p (q + 1) g) : Nf p q (z * g) := by
  rcases hg with k | _ | t | t | hg
  --> k : ℤ  ⊢ Nf (q + 1) q (z * num k)
  · exact ((Nf.mv (.zig h)).gen (.n k)).eq (num_loc ..).symm
  --> ⊢ Nf (q + 1) q (z * wire)
  · exact (Nf.mv (.zig h)).eq h.absorb
  --> t : Bool;  h : Zig s p z  ⊢ Nf p p (z * src t)
  · exact h.source t
  --> t : Bool;  h : Zig s (p✝ + 1) z  ⊢ Nf (p✝ + 1 + 1) (p✝ + 1) (z * br t)
  · exact (Nf.mv (.zig h)).bridge t
  --> hg : Gen p✝ q g✝  ⊢ Nf (p✝ + 1) q (z * sh g✝)
  rcases h with _ | h
  --> ⊢ Nf (p✝ + 1) q (snk s * sh g✝)
  · exact ((Nf.mv (.zig .nil)).gen hg).eq (snk_loc ..)
  --> h : Zig s p✝ z✝;  hg : Gen p✝¹ (p✝ + 1) g✝  ⊢ Nf (p✝¹ + 1) (p✝ + 1) (sh z✝ * br s * sh g✝)
  rw [mul_assoc]
  --> ⊢ Nf (p✝¹ + 1) (p✝ + 1) (sh z✝ * (br s * sh g✝))
  rcases hg with k | _ | t | t | hg
  --> k : ℤ  ⊢ Nf (p✝ + 1 + 1) (p✝ + 1) (sh z✝ * (br s * sh (num k)))
  · exact ((Nf.mv (.zig h.cons)).gen (.n k)).eq (by rw [sh_num, num_loc, mul_assoc])
  --> ⊢ Nf (p✝ + 1 + 1) (p✝ + 1) (sh z✝ * (br s * sh wire))
  · exact (Nf.mv (.zig h.cons)).eq (by rw [(br_wire s).2])
  --> t : Bool  ⊢ Nf (p✝ + 1) (p✝ + 1) (sh z✝ * (br s * sh (src t)))
  · rcases t.eq_or_eq_not s with rfl | rfl
    --> h : Zig t p✝ z✝  ⊢ Nf (p✝ + 1) (p✝ + 1) (sh z✝ * (br t * sh (src t)))
    · obtain ⟨g, a, b⟩ := h.cross
      --> a : Gen (p✝ + 1) (p✝ + 1) g;  b : (sh z✝ * br !t) = g * sh z✝
      have := (br_src (M := M) !t).2.2
      --> this : ((br !t) * src !!t) = (br !!t) * sh (src !!t)
      rw [Bool.not_not] at this
      --> this : (br !t) * src t = br t * sh (src t)
      exact (((Nf.mv (.zig h)).gen (.s t)).gen a).eq (by rw [← this, ← mul_assoc, b, mul_assoc, src_loc])
    --> ⊢ Nf (p✝ + 1) (p✝ + 1) (sh z✝ * (br s * sh (src !s)))
    · exact ((h.source !s).up.gen .w).eq (by rw [(br_src s).2.1, wire_loc, map_mul, mul_assoc])
  --> t : Bool;  h : Zig s (p✝ + 1) z✝  ⊢ Nf (p✝ + 1 + 1 + 1) (p✝ + 1 + 1) (sh z✝ * (br s * sh (br t)))
  · rcases t.eq_or_eq_not s with rfl | rfl
    --> h : Zig t (p✝ + 1) z✝  ⊢ Nf (p✝ + 1 + 1 + 1) (p✝ + 1 + 1) (sh z✝ * (br t * sh (br t)))
    · rcases h with _ | h
      --> ⊢ Nf (p✝ + 1 + 1 + 1) (p✝ + 1 + 1) (sh (snk t) * (br t * sh (br t)))
      · exact ((Nf.mv (.zig (.cons .nil))).gen (.b t)).eq (pull t)
      --> h : Zig t p✝ z✝  ⊢ Nf (p✝ + 1 + 1 + 1) (p✝ + 1 + 1) (sh (sh z✝ * br t) * (br t * sh (br t)))
      · exact ((Nf.mv (.zig h.cons.cons)).gen (.b t)).eq (by rw [map_mul, mul_assoc, (braid t).1]; /-> ⊢ sh (sh z✝) * (br t * (sh (br t) * br t)) = br t * (sh (sh z✝) * sh (br t) * br t) -/ simp only [← mul_assoc, br_loc])
    --> ⊢ Nf (p✝ + 1 + 1 + 1) (p✝ + 1 + 1) (sh z✝ * (br s * sh (br !s)))
    · have := (braid (M := M) !s).2
      --> this : (sh (br !s) * br !!s) = (br !!s) * sh (br !s)
      rw [Bool.not_not] at this
      --> this : sh (br !s) * br s = br s * sh (br !s)
      exact (((Nf.mv (.zig h)).bridge !s).up.bridge s).eq (by rw [← this, map_mul, mul_assoc])
  --> h : Zig s p✝¹ z✝;  hg : Gen p✝ p✝¹ g✝  ⊢ Nf (p✝ + 1 + 1) (p✝¹ + 1) (sh z✝ * (br s * sh (sh g✝)))
  · exact ((Zig.gen h hg.up).up.bridge s).eq (by rw [br_loc, map_mul, mul_assoc])
termination_by q

lemma Mv.gen (h : Mv q r m) (hg : Gen p q g) : Nf p r (m * g) := by
  induction h generalizing p g with
  --> hg : Gen p p✝ g  ⊢ Nf p p✝ (1 * g)
  | one => exact hg.nf
  --> s✝ : Bool;  h : Zig s✝ p✝ z✝;  hg : Gen p (p✝ + 1) g  ⊢ Nf p p✝ (z✝ * g)
  | zig h => exact h.gen hg
  | up h ih =>
    --> h : Mv p✝ q✝ g✝;  ih : ∀ {p : ℕ} {g : M}, Gen p p✝ g → Nf p q✝ (g✝ * g);  hg : Gen p (p✝ + 1) g
    --> ⊢ Nf p (q✝ + 1) (sh g✝ * g)
    rcases hg with k | _ | t | t | hg
    --> k : ℤ  ⊢ Nf (p✝ + 1) (q✝ + 1) (sh g✝ * num k)
    exacts [((Nf.mv h.up).gen (.n k)).eq (num_loc ..).symm, ((Nf.mv h.up).gen .w).eq (wire_loc _).symm,
      ((Nf.mv h).gen (.s t)).eq (src_loc ..).symm, (Nf.mv h.up).bridge t, (ih hg).up.eq (map_mul ..).symm]

inductive Good : ℕ → ℕ → M → Prop
  | one {n} : Good n 0 1
  | gen {n q r g X} : Good n q X → Gen q r g → Good (n + 1) r (g * X)

lemma Good.nf {n} (h : Good n p X) (hY : Nf p q Y) : ∃ n, Good n q (Y * X) := by
  induction h generalizing q Y <;> induction hY
  --> a✝ : Mv 0 q✝ m✝  ⊢ ∃ n, Good n q✝ (m✝ * 1)
  case one.mv h => cases h; /-> ⊢ ∃ n, Good n 0 (1 * 1) -/ exact ⟨0, by simpa using .one⟩
  case gen.mv hg ih _ _ h => simpa [mul_assoc] using ih (h.gen hg)
  --> a✝¹ : Nf 0 q✝ X✝;  a✝ : Gen q✝ r✝ g✝;  a_ih✝ : ∃ n, Good n q✝ (X✝ * 1)
  --> ⊢ ∃ n, Good n r✝ (g✝ * X✝ * 1)
  all_goals rename_i h ih; exact ⟨_, by rw [mul_assoc]; exact ih.choose_spec.gen h⟩

/-- Any network from `p` strands to `q`. -/
inductive Net : ℕ → ℕ → M → Prop
  | base {p q : ℕ} {X : M} : (∀ j, Nf (j + p) (j + q) X) → Local sh p q X → Net p q X
  | mul {p q r : ℕ} {X Y : M} : Net q r Y → Net p q X → Net p r (Y * X)

lemma Net.loc (h : Net p q X) : Local sh p q X := by
  induction h with
  --> a✝ : ∀ (j : ℕ), Nf (j + p✝) (j + q✝) X✝;  h : Local (⇑sh) p✝ q✝ X✝  ⊢ Local (⇑sh) p✝ q✝ X✝
  | base _ h => exact h
  --> a✝¹ : Net q✝ r✝ Y✝;  a✝ : Net p✝ q✝ X✝;  a : Local (⇑sh) q✝ r✝ Y✝;  b : Local (⇑sh) p✝ q✝ X✝
  --> ⊢ Local (⇑sh) p✝ r✝ (Y✝ * X✝)
  | mul _ _ a b => intro Z; /-> Z : M  ⊢ Y✝ * X✝ * (⇑sh)^[p✝] Z = (⇑sh)^[r✝] Z * (Y✝ * X✝) -/ rw [mul_assoc, b, ← mul_assoc, a, mul_assoc]

lemma Net.up (h : Net p q X) (n) : Net (n + p) (n + q) (sh^[n] X) := by
  induction h with
  --> a✝¹ : Net q✝ r✝ Y✝;  a✝ : Net p✝ q✝ X✝;  a : Net (n + q✝) (n + r✝) ((⇑sh)^[n] Y✝)
  --> b : Net (n + p✝) (n + q✝) ((⇑sh)^[n] X✝)  ⊢ Net (n + p✝) (n + r✝) ((⇑sh)^[n] (Y✝ * X✝))
  | mul _ _ a b => simpa using a.mul b
  | base a b =>
    --> a : ∀ (j : ℕ), Nf (j + p✝) (j + q✝) X✝;  b : Local (⇑sh) p✝ q✝ X✝
    --> ⊢ Net (n + p✝) (n + q✝) ((⇑sh)^[n] X✝)
    refine .base (fun j => ?_) fun Z => by simp only [Function.iterate_add_apply, ← iterate_map_mul, b Z]
    --> j : ℕ  ⊢ Nf (j + (n + p✝)) (j + (n + q✝)) ((⇑sh)^[n] X✝)
    induction n with
    --> ⊢ Nf (j + (0 + p✝)) (j + (0 + q✝)) ((⇑sh)^[0] X✝)
    | zero => simpa using a j
    --> ih : Nf (j + (n + p✝)) (j + (n + q✝)) ((⇑sh)^[n] X✝)
    --> ⊢ Nf (j + (n + 1 + p✝)) (j + (n + 1 + q✝)) ((⇑sh)^[n + 1] X✝)
    | succ n ih => rw [Function.iterate_succ_apply']; /-> ⊢ Nf (j + (n + 1 + p✝)) (j + (n + 1 + q✝)) (sh ((⇑sh)^[n] X✝)) -/ convert ih.up using 1 <;> omega

lemma Net.pad (h : Net p q X) (n) : Net (p + n) (q + n) X := by
  induction h with
  --> a✝¹ : Net q✝ r✝ Y✝;  a✝ : Net p✝ q✝ X✝;  a : Net (q✝ + n) (r✝ + n) Y✝;  b : Net (p✝ + n) (q✝ + n) X✝
  --> ⊢ Net (p✝ + n) (r✝ + n) (Y✝ * X✝)
  | mul _ _ a b => exact a.mul b
  --> a : ∀ (j : ℕ), Nf (j + p✝) (j + q✝) X✝;  b : Local (⇑sh) p✝ q✝ X✝  ⊢ Net (p✝ + n) (q✝ + n) X✝
  | base a b => exact .base (fun j => by convert a (j + n) using 1 <;> omega) fun Z => by simp only [Function.iterate_add_apply, b _]

lemma Net.good (h : Net p q Y) (hX : ∃ n, Good n p X) : ∃ n, Good n q (Y * X) := by
  induction h generalizing X with
  --> a✝¹ : Net q✝ r✝ Y✝;  a✝ : Net p✝ q✝ X✝;  a : ∀ {X : M}, (∃ n, Good n q✝ X) → ∃ n, Good n r✝ (Y✝ * X)
  --> b : ∀ {X : M}, (∃ n, Good n p✝ X) → ∃ n, Good n q✝ (X✝ * X);  hX : ∃ n, Good n p✝ X
  --> ⊢ ∃ n, Good n r✝ (Y✝ * X✝ * X)
  | mul _ _ a b => simpa [mul_assoc] using a (b hX)
  --> a : ∀ (j : ℕ), Nf (j + p✝) (j + q✝) X✝;  a✝ : Local (⇑sh) p✝ q✝ X✝;  hX : ∃ n, Good n p✝ X
  --> ⊢ ∃ n, Good n q✝ (X✝ * X)
  | base a => exact hX.choose_spec.nf (by simpa using a 0)

lemma Net.one : Net p p (1 : M) := .base (fun _ => .mv .one) (by simp [Local])
lemma Net.n (k) : Net 0 0 (num k : M) := .base (fun _ => (Gen.n k).nf.eq (by simp)) (num_loc k)
lemma Net.source (s) : Net 0 1 (src s : M) := .base (fun _ => (Gen.s s).nf.eq (by simp)) (src_loc s)
lemma Net.b (s) : Net 2 2 (br s : M) := .base (fun _ => (Gen.b s).nf.eq (by simp)) (br_loc s)
lemma Net.k (s) : Net 1 0 (snk s : M) := .base (fun _ => .mv (.zig .nil)) (snk_loc s)

/-- A bundle of strands, mapped to one index. -/
structure Leg (M : Type) [Monoid M] [Strands M] where
  n : ℕ
  m : M
  loc : Local sh n 1 m

@[simp] def width : List (Leg M) → ℕ | [] => 0 | a :: l => a.n + width l
@[simp] def merge : List (Leg M) → M | [] => 1 | a :: l => sh (merge l) * a.m

/-- `g` is the image of a network. -/
def Rz (a b : List (Leg M)) (g : M) : Prop := ∃ X, Net (width a) (width b) X ∧ g * merge a = merge b * X

variable {a b c : List (Leg M)}

lemma Rz.eq (h : Rz a b X) (e : Y = X) : Rz a b Y := e ▸ h
lemma Rz.one : Rz a a 1 := ⟨1, .one, by simp⟩

lemma Rz.mul : Rz b c Y → Rz a b X → Rz a c (Y * X)
  | ⟨_, h, e⟩, ⟨_, k, f⟩ => ⟨_, h.mul k, by rw [mul_assoc, f, ← mul_assoc, e, mul_assoc]⟩

lemma Rz.up {x} : Rz a b g → Rz (x :: a) (x :: b) (sh g)
  | ⟨X, h, e⟩ => ⟨_, h.up x.n, by rw [merge, ← mul_assoc, ← map_mul, e]; /-> ⊢ sh (merge b * X) * x.m = merge (x :: b) * (⇑sh)^[x.n] X -/ simp [mul_assoc, x.loc X]⟩

lemma Rz.pad : Rz a b g → Rz (a ++ c) (b ++ c) g := fun ⟨X, h, e⟩ => by
  --> ⊢ Rz (a ++ c) (b ++ c) g
  have k (a : List (Leg M)) : width (a ++ c) = width a + width c ∧ merge (a ++ c) = merge a * sh^[width a] (merge c) := by
    induction a with
    --> h : Net (width a) (width b) X;  e : g * merge a = merge b * X
    --> ⊢ width ([] ++ c) = width [] + width c ∧ merge ([] ++ c) = merge [] * (⇑sh)^[width []] (merge c)
    | nil => simp
    --> x : Leg M
    --> ih : width (a ++ c) = width a + width c ∧ merge (a ++ c) = merge a * (⇑sh)^[width a] (merge c)
    --> ⊢ width (x :: a ++ c) = width (x :: a) + width c ∧ merge (x :: a ++ c) = merge (x :: a) * (⇑sh)^[width (x :: a)] (merge c)
    | cons x a ih => simp [ih, add_assoc, mul_assoc, Function.iterate_add_apply, x.loc _]
  simp only [Rz, k]
  --> ⊢ ∃ X, Net (width a + width c) (width b + width c) X ∧ g * (merge a * (⇑sh)^[width a] (merge c)) = merge b * (⇑sh)^[width b] (merge c) * X
  exact ⟨X, h.pad _, by rw [← mul_assoc, e, mul_assoc, h.loc, mul_assoc]⟩

def Leg.join (a b : Leg M) (g : M) (h : ∀ X, g * sh (sh X) = sh X * g) : Leg M := ⟨a.n + b.n, g * merge [a, b], fun X => by
  --> ⊢ g * merge [a, b] * (⇑sh)^[a.n + b.n] X = (⇑sh)^[1] X * (g * merge [a, b])
  simp [Function.iterate_add_apply, mul_assoc, a.loc _]
  --> ⊢ g * (sh b.m * (sh ((⇑sh)^[b.n] X) * a.m)) = sh X * (g * (sh b.m * a.m))
  rw [← mul_assoc (sh _), ← map_mul, b.loc]; /-> ⊢ g * (sh ((⇑sh)^[1] X * b.m) * a.m) = sh X * (g * (sh b.m * a.m)) -/ simp [← mul_assoc, h]⟩

lemma Rz.join {a b : Leg M} (h) : Rz [a, b] [a.join b g h] g := ⟨1, .one, by simp [Leg.join]⟩

end RF
end

section -- R.Ops

/-! Operators on functions of a stream of indices, which add, remove and skip indices at the front. -/
noncomputable section
namespace RF
set_option maxHeartbeats 400000
set_option autoImplicit false
open Finset

variable {R : Type} [CommSemiring R] {α β : Type} [Fintype α] [Encodable α] [Fintype β] [Encodable β] {ι : Type}

def Op (R : Type) [CommSemiring R] := Module.End R (Stream' ℕ → R) deriving Semiring
def ket (i : ℕ) : Module.End R (Stream' ℕ → R) :=
  ⟨⟨fun v s => if s.head = i then v s.tail else 0, by intros; ext; simp [ite_add_ite]⟩, by intros; ext; /-> m✝ : R;  x✝¹ : Stream' ℕ → R;  x✝ : Stream' ℕ  ⊢ { toFun := fun v s => if s.head = i then v s.tail else 0, map_add' := ⋯ }.toFun (m✝ • x✝¹) x✝ = ((RingHom.id R) m✝ • { toFun := fun v s => if s.head = i then v s.tail else 0, map_add' := ⋯ }.toFun x✝¹) x✝ -/ simp⟩
def bra (i : ℕ) : Module.End R (Stream' ℕ → R) := LinearMap.funLeft R R (.cons i)
def skip0 (X : Module.End R (Stream' ℕ → R)) : Module.End R (Stream' ℕ → R) :=
  ⟨⟨fun v s => X (bra s.head v) s.tail, by intros; ext; simp⟩, by intros; ext; /-> m✝ : R;  x✝¹ : Stream' ℕ → R;  x✝ : Stream' ℕ  ⊢ { toFun := fun v s => X ((bra s.head) v) s.tail, map_add' := ⋯ }.toFun (m✝ • x✝¹) x✝ = ((RingHom.id R) m✝ • { toFun := fun v s => X ((bra s.head) v) s.tail, map_add' := ⋯ }.toFun x✝¹) x✝ -/ simp⟩

structure Cuntz (R A : Type) [CommSemiring R] [Semiring A] where
  (k b : ℕ → A)
  s : A →* A
  c : R →+* A
  bk i j : b i * k j = if i = j then 1 else 0
  sk X i : s X * k i = k i * X
  bs X i : b i * s X = X * b i
  comm x X : c x * X = X * c x
  sc x : s (c x) = c x

irreducible_def cz (R : Type) [CommSemiring R] : Cuntz R (Op R) := show Cuntz R (Module.End R (Stream' ℕ → R)) from
  { k := ket, b := bra, c := algebraMap R _, comm := Algebra.commutes, bs _ _ := rfl
    s := ⟨⟨skip0, by ext; simp [skip0, bra]⟩, fun _ _ => rfl⟩
    bk i j := by ext; /-> x✝¹ : Stream' ℕ → R;  x✝ : Stream' ℕ  ⊢ (bra i * ket j) x✝¹ x✝ = (if i = j then 1 else 0) x✝¹ x✝ -/ split_ifs <;> simp [ket, bra, *]
    sk X i := by change skip0 X * _ = _; ext v s; /-> v : Stream' ℕ → R;  s : Stream' ℕ  ⊢ (skip0 X * ket i) v s = (ket i * X) v s -/ by_cases h : s.head = i <;> simp [ket, bra, skip0, LinearMap.funLeft, Function.comp_def, h, ← Pi.zero_def]
    sc x := by change skip0 _ = _; ext; simp [skip0, bra] }

def skp : Op R →* Op R := (cz R).s
def sc (x : R) : Op R := (cz R).c x
def outp (F : α → Op R) : Op R := ∑ a, (cz R).k (Encodable.encode a) * F a
def inp (F : α → Op R) : Op R := ∑ a, F a * (cz R).b (Encodable.encode a)

variable (F H : α → Op R) (X : Op R) (x y : R) (s : Finset ι)

lemma sc_comm : sc x * X = X * sc x := (cz R).comm x X
lemma outp_mul : outp F * X = outp fun a => F a * X := by simp [outp, sum_mul, mul_assoc]
lemma mul_inp : X * inp F = inp fun a => X * F a := by simp [inp, mul_sum, mul_assoc]
lemma skp_outp : skp X * outp F = outp fun a => X * F a := by simp [outp, skp, mul_sum, ← mul_assoc, Cuntz.sk]
lemma inp_skp : inp F * skp X = inp fun a => F a * X := by simp [inp, skp, sum_mul, mul_assoc, Cuntz.bs]
lemma sc_outp : sc x * outp F = outp fun a => sc x * F a := by simp only [sc_comm, outp_mul]
lemma inp_sc : inp F * sc x = inp fun a => F a * sc x := by simp only [← sc_comm, mul_inp]
lemma sc_sc : sc x * sc y = sc (x * y) := by simp [sc]
lemma inp_outp : inp F * outp H = ∑ a, F a * H a := by
  classical
  simp [inp, outp, sum_mul_sum, mul_assoc, ← mul_assoc ((cz R).b _), Cuntz.bk]
lemma inp_swap (F : α → β → Op R) : inp (fun a => outp (F a)) = outp fun b => inp (F · b) := by
  simp only [inp, outp, sum_mul, mul_sum, mul_assoc]; /-> ⊢ ∑ a, ∑ x, (cz R).k (Encodable.encode x) * (F a x * (cz R).b (Encodable.encode a)) = ∑ x, ∑ i, (cz R).k (Encodable.encode x) * (F i x * (cz R).b (Encodable.encode i)) -/ exact sum_comm
lemma sum_outp (F : ι → α → Op R) : ∑ i ∈ s, outp (F i) = outp fun a => ∑ i ∈ s, F i a := by simp only [outp, mul_sum]; /-> ⊢ ∑ i ∈ s, ∑ a, (cz R).k (Encodable.encode a) * F i a = ∑ x, ∑ i ∈ s, (cz R).k (Encodable.encode x) * F i x -/ exact sum_comm
lemma sum_inp (F : ι → α → Op R) : ∑ i ∈ s, inp (F i) = inp fun a => ∑ i ∈ s, F i a := by simp only [inp, sum_mul]; /-> ⊢ ∑ i ∈ s, ∑ a, F i a * (cz R).b (Encodable.encode a) = ∑ x, ∑ i ∈ s, F i x * (cz R).b (Encodable.encode x) -/ exact sum_comm
lemma sum_sc (f : ι → R) : ∑ i ∈ s, sc (f i) = sc (∑ i ∈ s, f i) := by simp [sc]

lemma outp_inj : outp F = outp H ↔ ∀ a, F a = H a := by
  classical
  exact ⟨fun h a => by simpa [inp_outp] using congrArg ((inp fun b => if b = a then 1 else 0) * ·) h, fun h => by simp [outp, h]⟩
lemma inp_inj : inp F = inp H ↔ ∀ a, F a = H a := by
  classical
  exact ⟨fun h a => by simpa [inp_outp] using congrArg (· * outp fun b => if b = a then 1 else 0) h, fun h => by simp [inp, h]⟩
lemma sc_inj : sc x = sc y ↔ x = y := by
  refine ⟨fun h => ?_, congrArg _⟩
  --> h : sc x = sc y  ⊢ x = y
  rw [sc, sc, cz_def] at h
  --> h : (have this := { k := ket, b := bra, s := { toFun := skip0, map_one' := ⋯, map_mul' := ⋯ }, c := algebraMap R (Module.End R (Stream' ℕ → R)), bk := ⋯, sk := ⋯, bs := ⋯, comm := ⋯, sc := ⋯ }; this).c x = (have this := { k := ket, b := bra, s := { toFun := skip0, map_one' := ⋯, map_mul' := ⋯ }, c := algebraMap R (Module.End R (Stream' ℕ → R)), bk := ⋯, sk := ⋯, bs := ⋯, comm := ⋯, sc := ⋯ }; this).c y
  have : x * 1 = y * 1 := congrArg (fun X : Module.End R (Stream' ℕ → R) => X 1 default) h
  simpa

def Tr := Tropical (WithTop ℤ) deriving CommSemiring
def tr (z : ℤ) : Tr := Tropical.trop (z : WithTop ℤ)
lemma tr_mul (a b) : tr a * tr b = tr (a + b) := by rfl
lemma tr_add (a b) : tr a + tr b = tr (min a b) := by rfl
lemma tr_inj (a b) : tr a = tr b ↔ a = b := Tropical.trop_injective.eq_iff.trans WithTop.coe_inj
lemma tr_zero : tr 0 = 1 := rfl
lemma tr_prod (f : ι → ℤ) : ∏ i ∈ s, tr (f i) = tr (∑ i ∈ s, f i) := by
  induction s using cons_induction <;> simp only [prod_cons, sum_cons, tr_mul, prod_empty, sum_empty, tr_zero, *]
lemma tr_sum (f : ι → ℤ) (h : s.Nonempty) : ∑ i ∈ s, tr (f i) = tr (s.inf' h f) := by
  induction h using Nonempty.cons_induction with
  --> a✝ : ι  ⊢ ∑ i ∈ {a✝}, tr (f i) = tr ({a✝}.inf' ⋯ f)
  | singleton => simp
  --> a : ι;  h✝ : a ∉ s;  ih : ∑ i ∈ s, tr (f i) = tr (s.inf' h f)
  --> ⊢ ∑ i ∈ cons a s h✝, tr (f i) = tr ((cons a s h✝).inf' ⋯ f)
  | cons a s _ h ih => rw [sum_cons, inf'_cons h, ih, tr_add]
lemma tr_const [Fintype ι] [Nonempty ι] (x : Tr) : ∑ _i : ι, x = x := by
  rw [sum_const, ← Nat.sub_add_cancel (card_pos.2 univ_nonempty)]; /-> ⊢ (#univ - Nat.succ 0 + Nat.succ 0) • x = x -/ exact Tropical.succ_nsmul (R := WithTop ℤ) x _

def outs : {n : ℕ} → ((Fin n → α) → Op R) → Op R
  | 0, F => F default
  | _ + 1, F => outp fun a => outs fun s => F (Fin.cons a s)

lemma sum_cons_eq {M κ} [AddCommMonoid M] [Fintype κ] {n} (f : (Fin (n + 1) → κ) → M) : ∑ s, f s = ∑ a, ∑ s, f (Fin.cons a s) := by
  rw [← (Fin.consEquiv _).sum_comp, Fintype.sum_prod_type]; /-> ⊢ ∑ x, ∑ y, f ((Fin.consEquiv fun i => κ) (x, y)) = ∑ a, ∑ s, f (Fin.cons a s) -/ rfl
lemma sum_outs {n} (F : ι → (Fin n → α) → Op R) : ∑ i ∈ s, outs (F i) = outs fun a => ∑ i ∈ s, F i a := by
  induction n <;> simp only [outs, sum_outp, *]
lemma sc_outs {n} (F : (Fin n → α) → Op R) : sc x * outs F = outs fun a => sc x * F a := by
  induction n <;> simp only [outs, sc_outp, *]

open Lean.Parser.Tactic in
macro "wick" "[" l:simpLemma,* "]" loc:(location)? : tactic => `(tactic| simp only [outp_mul, mul_inp, skp_outp, inp_skp, sc_outp, inp_sc, sc_sc, inp_outp,
  inp_swap, sum_outp, sum_inp, sum_sc, outp_inj, inp_inj, sc_inj, sum_outs, sc_outs, $[$l:simpLemma],*] $[$loc]?)

end RF
end
end

section -- R.Mpo

/-! Matrix product operators. -/
noncomputable section
namespace RF
set_option maxHeartbeats 400000
set_option autoImplicit false
open Finset Matrix Kronecker

variable {R : Type} [CommSemiring R] {α β ι κ μ : Type} [Fintype α] [DecidableEq α] [Fintype β] [DecidableEq β] {n : ℕ}

def chain (A : Fin n → Matrix α α R) : Matrix α α R := (List.ofFn A).prod

@[simp] lemma chain_zero (A : Fin 0 → Matrix α α R) : chain A = 1 := rfl
lemma chain_succ (A : Fin (n + 1) → Matrix α α R) : chain A = A 0 * chain fun k => A k.succ := by simp [chain]
lemma chain_last (A : Fin (n + 1) → Matrix α α R) : chain A = (chain fun k : Fin n => A k.castSucc) * A (.last n) := by
  rw [chain, List.ofFn_succ', List.prod_concat]; /-> ⊢ (List.ofFn fun i => A i.castSucc).prod * A (Fin.last n) = (chain fun k => A k.castSucc) * A (Fin.last n) -/ rfl

lemma chain_rev (A : Fin n → Matrix α α R) : (chain A)ᵀ = chain fun k : Fin n => (A k.rev)ᵀ := by
  induction n with
  --> A : Fin 0 → Matrix α α R
  | zero => simp
  --> ih : ∀ (A : Fin n → Matrix α α R), (chain A)ᵀ = chain fun k => (A k.rev)ᵀ
  --> A : Fin (n + 1) → Matrix α α R
  | succ n ih => rw [chain_last, chain_succ]; /-> ⊢ ((chain fun k => A k.castSucc) * A (Fin.last n))ᵀ = (A (Fin.rev 0))ᵀ * chain fun k => (A k.succ.rev)ᵀ -/ simp [ih, Fin.rev_succ]

lemma chain_sum [Fintype ι] (A : Fin n → ι → Matrix α α R) : ∑ s : Fin n → ι, chain (fun k => A k (s k)) = chain fun k => ∑ s, A k s := by
  induction n with
  --> A : Fin 0 → ι → Matrix α α R
  | zero => simp
  --> ih : ∀ (A : Fin n → ι → Matrix α α R), (∑ s, chain fun k => A k (s k)) = chain fun k => ∑ s, A k s
  --> A : Fin (n + 1) → ι → Matrix α α R
  | succ n ih => simp [sum_cons_eq, chain_succ, ← ih, sum_mul_sum]

lemma chain_kron (A : Fin n → Matrix α α R) (B : Fin n → Matrix β β R) : chain A ⊗ₖ chain B = chain fun k => A k ⊗ₖ B k := by
  induction n <;> simp [chain_succ, mul_kronecker_mul, *]

lemma chain_smul (c : Fin n → R) (A : Fin n → Matrix α α R) : chain (fun k => c k • A k) = (∏ k, c k) • chain A := by
  induction n <;> simp [chain_succ, Fin.prod_univ_succ, smul_smul, mul_comm, *]

lemma chain_gauge (X : Matrix α β R) {A : Fin n → Matrix α α R} {B : Fin n → Matrix β β R} (h : ∀ k, A k * X = X * B k) : chain A * X = X * chain B := by
  induction n with
  --> A : Fin 0 → Matrix α α R;  B : Fin 0 → Matrix β β R;  h : ∀ (k : Fin 0), A k * X = X * B k
  | zero => simp
  --> ih : ∀ {A : Fin n → Matrix α α R} {B : Fin n → Matrix β β R}, (∀ (k : Fin n), A k * X = X * B k) → chain A * X = X * chain B
  --> A : Fin (n + 1) → Matrix α α R;  B : Fin (n + 1) → Matrix β β R
  --> h : ∀ (k : Fin (n + 1)), A k * X = X * B k
  | succ n ih => rw [chain_succ, chain_succ, Matrix.mul_assoc, ih fun k => h k.succ, ← Matrix.mul_assoc, h, Matrix.mul_assoc]

structure Mpo (R ι κ α : Type) where
  U : ι → κ → Matrix α α R
  (l r : α → R)

def Mpo.op (X : Mpo R ι κ α) (n : ℕ) : Matrix (Fin n → ι) (Fin n → κ) R := of fun t s => X.l ⬝ᵥ chain (fun k => X.U (t k) (s k)) *ᵥ X.r

def msU (M : ι → α → α → R) (S : α → α → κ → R) (t : ι) (s : κ) : Matrix α α R := of fun e f => ∑ g, M t e g * S g f s
def smU (M : ι → α → α → R) (S : α → α → κ → R) (t : ι) (s : κ) : Matrix α α R := of fun e f => ∑ g, S e g s * M t g f

def mir (T : ι → ι) (s : Fin n → ι) (k : Fin n) : ι := T (s k.rev)

lemma mir_mir {T : ι → ι} (h : Function.Involutive T) : Function.Involutive (mir T (n := n)) := fun s => by funext k; /-> k : Fin n  ⊢ mir T (mir T s) k = s k -/ simp [mir, h _]

lemma chain_mirror {T : α → α} (hT : Function.Involutive T) {A B : Fin n → Matrix α α R} (h : ∀ k e f, A k.rev (T f) (T e) = B k e f)
    {l r : α → R} (hl : ∀ e, l (T e) = l e) (hr : ∀ e, r (T e) = r e) : r ⬝ᵥ chain A *ᵥ l = l ⬝ᵥ chain B *ᵥ r := by
  have k (C : Fin n → Matrix α α R) : (chain C).submatrix T T = chain fun k => (C k).submatrix T T := by
    clear h A B
    induction n <;> simp [chain_succ, submatrix_mul _ _ _ T _ hT.bijective, submatrix_one _ hT.injective, *]
  rw [show B = fun k => (A k.rev)ᵀ.submatrix T T by ext; simp [h], ← k, ← chain_rev]
  --> ⊢ r ⬝ᵥ chain A *ᵥ l = l ⬝ᵥ (chain A)ᵀ.submatrix T T *ᵥ r
  simp only [dotProduct, mulVec, Finset.mul_sum]
  --> ⊢ ∑ x, ∑ i, r x * (chain A x i * l i) = ∑ x, ∑ i, l x * ((chain A)ᵀ.submatrix T T x i * r i)
  rw [sum_comm, ← hT.bijective.sum_comp]
  --> ⊢ ∑ i, ∑ x, r x * (chain A x (T i) * l (T i)) = ∑ x, ∑ i, l x * ((chain A)ᵀ.submatrix T T x i * r i)
  refine sum_congr rfl fun e _ => ?_
  --> e : α;  x✝ : e ∈ univ
  --> ⊢ ∑ x, r x * (chain A x (T e) * l (T e)) = ∑ i, l e * ((chain A)ᵀ.submatrix T T e i * r i)
  rw [← hT.bijective.sum_comp]; /-> ⊢ ∑ i, r (T i) * (chain A (T i) (T e) * l (T e)) = ∑ i, l e * ((chain A)ᵀ.submatrix T T e i * r i) -/ simp [hl, hr, mul_comm, mul_left_comm]

lemma smU_mirror {T : α → α} (hT : Function.Involutive T) {P : ι → ι} {M : ι → α → α → R} {S : α → α → ι → R}
    (hM : ∀ t e f, M (P t) (T e) (T f) = M t f e) (hS : ∀ t e f, S (T e) (T f) (P t) = S f e t) (t s e f) :
    smU M S (P t) (P s) (T f) (T e) = msU M S t s e f := by
  simp only [smU, msU, of_apply]; rw [← hT.bijective.sum_comp]; /-> ⊢ ∑ i, S (T f) (T i) (P s) * M (P t) (T i) (T e) = ∑ g, M t e g * S g f s -/ simp [hM, hS, mul_comm]

variable [Fintype ι] [Encodable ι] [Encodable α] [Encodable β]

def o01 (f : α → R) : Op R := outp fun x => sc (f x)
def o10 (f : α → R) : Op R := inp fun x => sc (f x)
def o11 (f : α → β → R) : Op R := outp fun x => inp fun y => sc (f x y)
def o21 (f : ι → α → β → R) : Op R := outp fun z => inp fun x => inp fun y => sc (f z x y)
def o12 (f : α → β → ι → R) : Op R := outp fun x => outp fun y => inp fun z => sc (f x y z)
def o22 (f : α → α → α → α → R) : Op R := outp fun x => outp fun y => inp fun z => inp fun w => sc (f x y z w)

def rowMap (U : Fin n → ι → ι → Matrix α α R) (l r : α → R) (v : (Fin n → ι) → R) (t : Fin n → ι) : R :=
  ∑ s, (l ⬝ᵥ chain (fun k => U k (t k) (s k)) *ᵥ r) * v s

def IsMs (U : Fin n → ι → ι → Matrix α α R) (r : α → R) (g : Op R) : Prop := ∀ v : α → (Fin n → ι) → R,
  g * outp (fun e => outs fun s => sc (v e s)) = outs fun t : Fin n → ι => sc (∑ e, ∑ s, (chain (fun k => U k (t k) (s k)) *ᵥ r) e * v e s)
def IsSm (U : Fin n → ι → ι → Matrix α α R) (r : α → R) (g : Op R) : Prop := ∀ v : (Fin n → ι) → R,
  g * outs (fun s => sc (v s)) = outp fun e => outs fun t : Fin n → ι => sc (∑ s, (chain (fun k => U k (t k) (s k)) *ᵥ r) e * v s)

/-- Moves the `n`-th of some nested sums to the front. -/
syntax "pull_sum " num : conv
macro_rules | `(conv| pull_sum $n) => if n.getNat = 0 then `(conv| skip) else `(conv| (conv => {enter [2, _]; pull_sum $(Lean.quote (n.getNat - 1))}; rw [Finset.sum_comm]))

/-- Proves two nested sums equal. Each number says which remaining sum on the left is the next on the right. -/
macro "sums" ns:num* : tactic => `(tactic| (
  try simp only [Finset.mul_sum, Finset.sum_mul]
  $[((conv_lhs => pull_sum $ns); try refine Finset.sum_congr rfl fun _ _ => ?_)];*
  all_goals ring1))

lemma of_mulVec (f : κ → α → R) (v e) : (of f *ᵥ v) e = ∑ x, f e x * v x := rfl

lemma IsMs.zero (U : Fin 0 → ι → ι → Matrix α α R) (r) : IsMs U r (o10 r) := fun v => by wick [o10, outs]; /-> ⊢ ∑ i, r i * v i default = ∑ e, ∑ s, ((chain fun k => U k (default k) (s k)) *ᵥ r) e * v e s -/ simp
lemma IsSm.zero (U : Fin 0 → ι → ι → Matrix α α R) (r) : IsSm U r (o01 r) := fun v => by wick [o01, outs]; /-> ⊢ ∀ (a : α), r a * v default = ∑ s, ((chain fun k => U k (default k) (s k)) *ᵥ r) a * v s -/ simp

lemma IsMs.succ {M : Fin (n + 1) → ι → α → α → R} {S r g} (h : IsMs (fun k => msU (M k.succ) S) r g) :
    IsMs (fun k => msU (M k) S) r (skp g * (o21 (M 0) * skp (o12 S))) := fun v => by
  --> ⊢ (skp g * (o21 (M 0) * skp (o12 S)) * outp fun e => outs fun s => sc (v e s)) = outs fun t => sc (∑ e, ∑ s, ((chain fun k => (fun k => msU (M k) S) k (t k) (s k)) *ᵥ r) e * v e s)
  rw [mul_assoc, mul_assoc]; wick [o21, o12, outs, h _]
  --> ⊢ ∀ (a : ι), (outs fun t => sc (∑ x, ∑ x_1, ((chain fun k => msU (M k.succ) S (t k) (x_1 k)) *ᵥ r) x * ∑ i, ∑ i_1, M 0 a i i_1 * ∑ i_2, S i_1 x i_2 * v i (Fin.cons i_2 x_1))) = outs fun s => sc (∑ x, ∑ x_1, ((chain fun k => msU (M k) S (Fin.cons a s k) (x_1 k)) *ᵥ r) x * v x x_1)
  intro t; congr! 3
  --> t : ι;  x✝ : Fin n → ι
  --> ⊢ ∑ x, ∑ x_1, ((chain fun k => msU (M k.succ) S (x✝ k) (x_1 k)) *ᵥ r) x * ∑ i, ∑ i_1, M 0 t i i_1 * … = ∑ x, ∑ x_1, ((chain fun k => msU (M k) S (Fin.cons t x✝ k) (x_1 k)) *ᵥ r) x * v x x_1
  simp only [sum_cons_eq, chain_succ, ← mulVec_mulVec, Fin.cons_zero, Fin.cons_succ, of_mulVec, msU.eq_1 (M 0), of_apply]
  --> ⊢ … = ∑ x, ∑ x_1, ∑ x_2, (∑ x_3, (∑ x_4, M 0 t x x_4 * S x_4 x_3 x_1) * ((chain fun k => msU (M k.succ) S (x✝ k) (x_2 k)) *ᵥ r) x_3) * v x (Fin.cons x_1 x_2)
  sums 2 3 1 0 0

lemma IsSm.succ {M : Fin (n + 1) → ι → α → α → R} {S r g} (h : IsSm (fun k => smU (M k.succ) S) r g) :
    IsSm (fun k => smU (M k) S) r (skp (o21 (M 0)) * (o12 S * skp g)) := fun v => by
  --> ⊢ (skp (o21 (M 0)) * (o12 S * skp g) * outs fun s => sc (v s)) = outp fun e => outs fun t => sc (∑ s, ((chain fun k => (fun k => smU (M k) S) k (t k) (s k)) *ᵥ r) e * v s)
  rw [mul_assoc, mul_assoc]; wick [o21, o12, outs, h _]
  --> ⊢ ∀ (a : α) (a_1 : ι), (outs fun a_2 => sc (∑ i, ∑ i_1, M 0 a_1 i i_1 * ∑ i_2, S a i i_2 * ∑ x, ((chain fun k => smU (M k.succ) S (a_2 k) (x k)) *ᵥ r) i_1 * v (Fin.cons i_2 x))) = outs fun s => sc (∑ x, ((chain fun k => smU (M k) S (Fin.cons a_1 s k) (x k)) *ᵥ r) a * v x)
  intro e t; congr! 3
  --> e : α;  t : ι;  x✝ : Fin n → ι
  --> ⊢ ∑ i, ∑ i_1, M 0 t i i_1 * ∑ i_2, S e i i_2 * ∑ x, ((chain fun k => smU (M k.succ) S (x✝ k) (x k)) *ᵥ r) i_1 * v (Fin.cons i_2 x) = ∑ x, ((chain fun k => smU (M k) S (Fin.cons t x✝ k) (x k)) *ᵥ r) e * v x
  simp only [sum_cons_eq, chain_succ, ← mulVec_mulVec, Fin.cons_zero, Fin.cons_succ, of_mulVec, smU.eq_1 (M 0), of_apply]
  --> ⊢ … = ∑ x, ∑ x_1, (∑ x_2, (∑ x_3, S e x_3 x * M 0 t x_3 x_2) * ((chain fun k => smU (M k.succ) S (x✝ k) (x_1 k)) *ᵥ r) x_2) * v (Fin.cons x x_1)
  sums 2 2 1 0

end RF
end
end

section -- R.Fact

/-! Written by gen/write.py. -/
namespace RF
lemma flat_iff (a b : ℕ) (p : ℕ → ℕ → Prop) : (∀ i < a, ∀ j < b, p i j) ↔ ∀ t < a * b, p (t / b) (t % b) :=
  (by simp [Fin.forall_iff] : _ ↔ ∀ x : Fin a × Fin b, p x.1 x.2).trans (finProdFinEquiv.forall_congr_left.trans Fin.forall_iff)

-- Left out here: 55 repetitive declarations (f_square, f_times, f_braid, …, f_final).
lemma f_side (F : Facts) : ((Numerics.«side») = (1 : ℕ)) := by
  have h := F.2.2.2.2.2.2.2.2.2.2.2.2.2.2.2.2.2.2.2.2.2.2.2.2.2.2.2.2.2.2.2.2.2.2.2.2.2.2.2.2.2.2.2.2.2.2.2.2.2.2.2.2.2.2.2.2.2.2.2.2.2.2.2.1; simp -failIfUnchanged only [flat_iff] at h ⊢; /-> h : Numerics.side = 1 -/ exact h
def f_mPP (F : Facts) (i a j b) := (f_square F i a j b).1
def f_mPt (F : Facts) (i a j b) := (f_square F i a j b).2.1
def f_mTt (F : Facts) (i a j b) := (f_square F i a j b).2.2.1
def f_mTP (F : Facts) (i a j b) := (f_square F i a j b).2.2.2.1
def f_mTF (F : Facts) (i a j b) := (f_square F i a j b).2.2.2.2.1
def f_mTJ (F : Facts) (i a j b) := (f_square F i a j b).2.2.2.2.2.1
def f_mTG (F : Facts) (i a j b) := (f_square F i a j b).2.2.2.2.2.2.1
def f_mJt (F : Facts) (i a j b) := (f_square F i a j b).2.2.2.2.2.2.2.1

-- Left out here: 33 repetitive declarations (f_mJP, f_mFF, f_mFJ, …, f_mT).
def f_lucky (F : Facts) := F.2.2.2.2.2.2.2.2.2.2.2.2.2.2.2.2.2.2.2.2.2.2.2.2.2.2.2.2.2.2.2.2.2.2.2.2.2.2.2.2.2.2.2.2.2.2.2.2.2.2.2.2.2.2.2.2.2.2.2.2.2.2.2.2.1
def t_super {d} (F : Passes d) := F.2.2.1
def t_job {d} (F : Passes d) := F.2.2.2.1
def t_bet {d} (F : Passes d) := F.2.2.2.2.1

end RF
end

section -- R.Legs


/-! Each gate is a real tensor together with a tropical one, its least cost as a function of the spins on its legs. -/
noncomputable section
namespace RF
set_option maxHeartbeats 400000
set_option autoImplicit false
open Finset Numerics Strands

abbrev MM := Op ℝ × Op Tr
abbrev D (c : ℕ) := Fin (dim c)
def kk (c : ℕ) (x y : Bool) : ℤ := if x = y then 0 else c + 1
def Fuse (a b c : ℕ) : MM := (o21 fun (z : D c) (x : D a) (y : D b) => fuse a b z x y, o21 fun z x y => tr (kk a z x + kk b z y))
def Fork (a b c : ℕ) : MM := (o12 fun (x : D a) (y : D b) (z : D c) => fork a b x y z, o12 fun x y z => tr (kk a z x + kk b z y))
def Pt (c p : ℕ) : MM := (o01 fun x : D c => point c p x, o01 fun x : Bool => tr (if x then c + 1 - p else p))
def Src (c : ℕ) (s : Bool) : MM := (o01 fun x : D c => point c ((c + 1) * s.toNat) x, o01 fun x => tr (kk c s x))
def Lid (c : ℕ) (s : Bool) : MM := (o10 fun x : D c => lid c s.toNat x, o10 fun x => tr (kk c s x))
def Br (n : ℕ) : MM := (o22 fun x y z w : D 0 => gam n x y z w, o22 fun x y z w => ∑ i, ∑ j,
  tr (kk 0 x i + kk 0 z i + kk 0 y j + kk 0 w j + if i.toNat = n then 0 else kk 1 i j))
def Wire : MM := (o11 fun x y : D 0 => eye x y, o11 fun x y => tr (kk 0 x y))
def Nm (k : ℤ) : MM := (sc 1, sc (tr k))
def Clamp (s : Bool) (a b c : ℕ) : MM := (o11 fun (y : D b) (z : D c) => clamp s.toNat a b y z, o11 fun y z => tr (kk a s z + kk b y z))
def Iota (s : Bool) : MM := (o11 fun (t : Fin 34) (z : D 9) => iota s.toNat t z, o11 fun t z => tr (kk 11 s t + kk 9 t z))
def ML (s : Bool) (t : Fin 34) (e f : D 4) : ℝ := Mt s.toNat t e f
def SL (e f : D 4) (t : Fin 34) : ℝ := St e f t
def MT (s t e f : Bool) : Tr := tr (kk 11 s t + kk 4 t e + kk 4 t f)
def ST (e f t : Bool) : Tr := tr (kk 4 e t + kk 4 f t)
def Mg (s : Bool) : MM := (o21 (ML s), o21 (MT s))
def Sg : MM := (o12 SL, o12 ST)
def Ice (s : Bool) : MM := (o01 fun t : Fin 34 => ice s.toNat t, o01 fun t => if t = s then 1 else 0)
def shutT (s z m n t : Bool) : ℤ := kk 4 m t + kk 4 n t + if z then kk 7 s t else 0
def Shut (s z m n : Bool) : MM := (o10 fun t : Fin 34 => shutter z.toNat m.toNat n.toNat t, o10 fun t => tr (shutT s z m n t))
def up : MM →* MM := skp.prodMap skp

lemma up_mk (a b) : up (a, b) = (skp a, skp b) := rfl
lemma eye_eq {n} (i j : Fin n) : eye i j = if i = j then 1 else 0 := by simp [eye, Fin.val_inj]
lemma toNat_not (s : Bool) : (!s).toNat = 1 - s.toNat := by cases s <;> rfl

open Lean.Parser.Tactic in
macro "gates" l:(location)? : tactic => `(tactic| wick [Fuse, Fork, Pt, Src, Lid, Br, Wire, Nm, Clamp, Iota, Mg, Sg, ML, SL, MT, ST, Ice, Shut, shutT,
  o01, o10, o11, o21, o12, o22, up_mk, Prod.mk_mul_mk, Prod.mk.injEq, toNat_not, Nat.zero_add, Nat.one_mul, Nat.reduceAdd,
  Fintype.sum_bool, tr_mul, tr_add, tr_inj] $[$l]?)
macro "fact" h:ident t:term : tactic => `(tactic| (have $h := $t; simp only [Finset.sum_range, Nat.forall_lt_iff_fin, forall_and] at $h:ident))
macro "local_gate" : term => `(fun ⟨_, _⟩ => by gates; simp only [sc_comm, implies_true, and_self])
macro "gate" t:term : tactic => `(tactic| (gates; refine ⟨$t, ?_⟩; clear * -; first | decide +revert +kernel | (simp only [kk]; grind (splits := 99))))

instance [F : Fact Facts] : Strands MM :=
  have F := F.out
  { sh := up, num := Nm, wire := Wire, src := Src 0, snk := Lid 0, br s := Br s.toNat
    sh_num k := Prod.ext (Cuntz.sc _ _) (Cuntz.sc _ _)
    num_loc k := local_gate, wire_loc := local_gate, src_loc s := local_gate, snk_loc s := local_gate, br_loc s := local_gate
    snk_wire s := by gate by simp [eye_eq]
    br_wire s := by constructor <;> gate by simp [eye_eq]
    snk_src s t := ⟨kk 0 s t, by fact h f_lid F _ s.toNat_lt _ t.toNat_lt; /-> h : ∑ i, lid 0 s.toNat ↑i * point 0 t.toNat ↑i = 1  ⊢ Lid 0 s * Src 0 t = Nm (kk 0 s t) -/ gate h⟩
    br_br s := by
      --> ⊢ Br s.toNat * Br s.toNat = Br s.toNat ∧ Br s.toNat * Br (!s).toNat = Br (!s).toNat * Br s.toNat
      fact h fun s t : Bool => f_times F _ s.toNat_lt _ t.toNat_lt
      --> h : (∀ (x x_1 : Bool) (k k_1 k_2 k_3 : Fin (dim 0)), ∑ i, ∑ i_1, gam x.toNat ↑k ↑k_1 ↑i ↑i_1 * gam x_1.toNat ↑i ↑i_1 ↑k_2 ↑k_3 = gam (if x.toNat = x_1.toNat then x.toNat else 2) ↑k ↑k_1 ↑k_2 ↑k_3) ∧ ∀ (x x : Bool) (k k_1 k_2 k_3 : Fin (dim 0)), gam 2 ↑k ↑k_1 ↑k_2 ↑k_3 = ∑ i, fork 0 0 ↑k ↑k_1 ↑i * fuse 0 0 ↑i ↑k_2 ↑k_3
      constructor
      --> ⊢ Br s.toNat * Br s.toNat = Br s.toNat
      · gate by simpa using h.1 s s
      --> ⊢ Br s.toNat * Br (!s).toNat = Br (!s).toNat * Br s.toNat
      · gate by simp only [← toNat_not, h.1]; /-> ⊢ ∀ (a a_1 a_2 a_3 : D 0), gam (if s.toNat = (!s).toNat then s.toNat else 2) ↑a ↑a_1 ↑a_2 ↑a_3 = gam (if (!s).toNat = s.toNat then (!s).toNat else 2) ↑a ↑a_1 ↑a_2 ↑a_3 -/ cases s <;> simp
    braid s := by fact h f_braid F _ s.toNat_lt; /-> ⊢ up (Br s.toNat) * (Br s.toNat * up (Br s.toNat)) = Br s.toNat * (up (Br s.toNat) * Br s.toNat) ∧ up (Br s.toNat) * Br (!s).toNat = Br (!s).toNat * up (Br s.toNat) -/ exact ⟨by gate by simpa only [mul_sum] using h.1, by gate h.2⟩
    pull s := by fact h f_pull F _ s.toNat_lt; /-> h : ∀ (k k_1 k_2 k_3 k_4 : Fin (dim 0)), ∑ i, ∑ i_1, lid 0 s.toNat ↑i * (gam s.toNat ↑k ↑i ↑k_2 ↑i_1 * gam s.toNat ↑i_1 ↑k_1 ↑k_3 ↑k_4) = ∑ i, ∑ i_1, gam s.toNat ↑k ↑k_1 ↑i ↑k_4 * (lid 0 s.toNat ↑i_1 * gam s.toNat ↑i ↑i_1 ↑k_2 ↑k_3)  ⊢ up (Lid 0 s) * (Br s.toNat * up (Br s.toNat)) = Br s.toNat * (up (Lid 0 s) * Br s.toNat) -/ gate by simpa only [mul_sum] using h
    snk_br s := by fact h f_unit F _ s.toNat_lt; /-> ⊢ Lid 0 s * Br s.toNat = Wire * Lid 0 s ∧ up (Lid 0 s) * Br (!s).toNat = Wire * up (Lid 0 s) ∧ Lid 0 s * Br (!s).toNat = up (Lid 0 s) * Br s.toNat -/ exact ⟨by gate h.1, by gate h.2.1, by gate h.2.2.1⟩
    br_src s := by fact h f_unit F _ s.toNat_lt; exact ⟨by gate h.2.2.2.1, by gate h.2.2.2.2.1, by gate h.2.2.2.2.2⟩ }

variable [F : Fact Facts] {a b : Leg MM} {l : List (Leg MM)} {g Y : MM}

lemma sh_up : (sh : MM →* MM) = up := rfl
lemma fuse_loc (a b c) : ∀ X, Fuse a b c * up (up X) = up X * Fuse a b c := local_gate
lemma mg_loc (s) : ∀ X, Mg s * up (up X) = up X * Mg s := local_gate
lemma ice_loc (s) : ∀ X, Ice s * X = up X * Ice s := local_gate

def XX : ℕ → Leg MM
  | 0 => ⟨1, 1, by simp [Local]⟩
  | c + 1 => Leg.join ⟨1, 1, by simp [Local]⟩ (XX c) _ (fuse_loc 0 c (c + 1))
def siteLeg (z s : Bool) : Leg MM := if z then ⟨0, Ice s, ice_loc s⟩ else (XX 4).join (XX 4) _ (mg_loc s)

lemma Rz.unjoin {h} (k : Rz [a, b] l (Y * g)) : Rz [a.join b g h] l Y := by simpa [Rz, Leg.join, mul_assoc] using k
lemma Rz.rejoin {h} : Rz [] [a.join b g h] Y → ∃ Z, Rz [] [a, b] Z ∧ Y = g * Z
  | ⟨X, k, e⟩ => ⟨_, ⟨X, k, mul_one _⟩, by simpa [Leg.join, mul_assoc] using e⟩

lemma rz_fuse0 (c) : Rz [XX 0, XX c] [XX (c + 1)] (Fuse 0 c (c + 1)) := .join _

lemma rz_fork00 : Rz [XX (0 + 1)] [XX 0, XX 0] (Fork 0 0 (0 + 1)) := by
  refine .unjoin ⟨_, (Net.b false).mul (.b true), ?_⟩
  --> ⊢ Fork 0 0 (0 + 1) * Fuse 0 0 (0 + 1) * merge [{ n := 1, m := 1, loc := ⋯ }, XX 0] = merge [XX 0, XX 0] * (br false * br true)
  suffices Fork 0 0 1 * Fuse 0 0 1 = Br 0 * Br 1 by simpa [XX, br]
  fact h f_times F.out 0 two_pos 1 one_lt_two
  --> h : (∀ (k k_1 k_2 k_3 : Fin (dim 0)), ∑ i, ∑ i_1, gam 0 ↑k ↑k_1 ↑i ↑i_1 * gam 1 ↑i ↑i_1 ↑k_2 ↑k_3 = gam (if 0 = 1 then 0 else 2) ↑k ↑k_1 ↑k_2 ↑k_3) ∧ ∀ (k k_1 k_2 k_3 : Fin (dim 0)), gam 2 ↑k ↑k_1 ↑k_2 ↑k_3 = ∑ i, fork 0 0 ↑k ↑k_1 ↑i * fuse 0 0 ↑i ↑k_2 ↑k_3
  gate fun x y z w => ((h.1 x y z w).trans (h.2 x y z w)).symm

lemma rz_fork0 (c) (hc : c < 9) : Rz [XX (c + 1)] [XX 0, XX c] (Fork 0 c (c + 1)) := by
  induction c with
  --> hc : 0 < 9  ⊢ Rz [XX (0 + 1)] [XX 0, XX 0] (Fork 0 0 (0 + 1))
  | zero => exact rz_fork00
  | succ c ih =>
    --> ih : c < 9 → Rz [XX (c + 1)] [XX 0, XX c] (Fork 0 c (c + 1));  hc : c + 1 < 9
    --> ⊢ Rz [XX (c + 1 + 1)] [XX 0, XX (c + 1)] (Fork 0 (c + 1) (c + 1 + 1))
    refine .unjoin (((rz_fuse0 c).up.mul (((rz_fork00.mul (rz_fuse0 0)).pad (c := [XX c])).mul (ih (by omega)).up)).eq ?_)
    --> ⊢ Fork 0 (c + 1) (c + 1 + 1) * Fuse 0 (c + 1) (c + 1 + 1) = sh (Fuse 0 c (c + 1)) * (Fork 0 0 (0 + 1) * Fuse 0 0 (0 + 1) * sh (Fork 0 c (c + 1)))
    fact h f_times F.out 0 two_pos 1 one_lt_two
    --> h : (∀ (k k_1 k_2 k_3 : Fin (dim 0)), ∑ i, ∑ i_1, gam 0 ↑k ↑k_1 ↑i ↑i_1 * gam 1 ↑i ↑i_1 ↑k_2 ↑k_3 = gam (if 0 = 1 then 0 else 2) ↑k ↑k_1 ↑k_2 ↑k_3) ∧ ∀ (k k_1 k_2 k_3 : Fin (dim 0)), gam 2 ↑k ↑k_1 ↑k_2 ↑k_3 = ∑ i, fork 0 0 ↑k ↑k_1 ↑i * fuse 0 0 ↑i ↑k_2 ↑k_3
    fact k f_slide F.out c (by omega)
    --> k : ∀ (k : Fin (dim 0)) (k_1 : Fin (dim (c + 1))) (k_2 : Fin (dim 0)) (k_3 : Fin (dim (c + 1))), ∑ i, fork 0 (c + 1) ↑k ↑k_1 ↑i * fuse 0 (c + 1) ↑i ↑k_2 ↑k_3 = ∑ i, ∑ i_1, if fuse 0 c ↑k_1 ↑i ↑i_1 = 0 then 0 else fuse 0 c ↑k_1 ↑i ↑i_1 * ∑ i_2, gam 2 ↑k ↑i ↑k_2 ↑i_2 * fork 0 c ↑i_2 ↑i_1 ↑k_3
    rw [sh_up, show Fork 0 0 (0 + 1) * Fuse 0 0 (0 + 1) = Br 2 by symm; /-> ⊢ Br 2 = Fork 0 0 (0 + 1) * Fuse 0 0 (0 + 1) -/ gate h.2]
    --> ⊢ … = up (Fuse 0 c (c + 1)) * (Br 2 * up (Fork 0 c (c + 1)))
    gate fun x y z w => (k x y z w).trans (by congr! 2; /-> x : D 0;  y : D (c + 1);  z : D 0;  w : D (c + 1);  x✝¹ : Fin (dim 0);  a✝¹ : x✝¹ ∈ univ;  x✝ : Fin (dim c);  a✝ : x✝ ∈ univ  ⊢ (if fuse 0 c ↑y ↑x✝¹ ↑x✝ = 0 then 0 else fuse 0 c ↑y ↑x✝¹ ↑x✝ * ∑ i, gam 2 ↑x ↑x✝¹ ↑z ↑i * fork 0 c ↑i ↑x✝ ↑w) = fuse 0 c ↑y ↑x✝¹ ↑x✝ * ∑ i, gam 2 ↑x ↑x✝¹ ↑z ↑i * fork 0 c ↑i ↑x✝ ↑w -/ simp +contextual)

lemma rz_fuse (b a) (hb : b < 2) (ha : a ≤ 5 - b) : Rz [XX a, XX (b + 3)] [XX (a + (b + 3) + 1)] (Fuse a (b + 3) (a + (b + 3) + 1)) := by
  have w (c) : (XX c).n = c + 1 := by induction c <;> simp [XX, Leg.join, *]; /-> a✝ : (XX n✝).n = n✝ + 1  ⊢ 1 + (n✝ + 1) = n✝ + 1 + 1 -/ omega
  refine ⟨1, by convert Net.one using 1; simp [w]; omega, ?_⟩
  --> ⊢ Fuse a (b + 3) (a + (b + 3) + 1) * merge [XX a, XX (b + 3)] = merge [XX (a + (b + 3) + 1)] * 1
  have m (c) : (XX (c + 1)).m = Fuse 0 c (c + 1) * up (XX c).m := by simp [XX, Leg.join, sh_up]
  simp only [merge, map_one, one_mul, mul_one, sh_up]
  --> ⊢ Fuse a (b + 3) (a + (b + 3) + 1) * (up (XX (b + 3)).m * (XX a).m) = (XX (a + (b + 3) + 1)).m
  induction a with
  --> ha : 0 ≤ 5 - b
  --> ⊢ Fuse 0 (b + 3) (0 + (b + 3) + 1) * (up (XX (b + 3)).m * (XX 0).m) = (XX (0 + (b + 3) + 1)).m
  | zero => rw [zero_add, m (b + 3), XX.eq_1, mul_one]
  | succ a ih =>
    --> ih : a ≤ 5 - b → Fuse a (b + 3) (a + (b + 3) + 1) * (up (XX (b + 3)).m * (XX a).m) = (XX (a + (b + 3) + 1)).m
    --> ha : a + 1 ≤ 5 - b
    --> ⊢ Fuse (a + 1) (b + 3) (a + 1 + (b + 3) + 1) * (up (XX (b + 3)).m * (XX (a + 1)).m) = (XX (a + 1 + (b + 3) + 1)).m
    fact h f_assoc F.out b hb a ha
    --> h : ∀ (k : Fin (dim (a + (b + 3) + 1 + 1))) (k_1 : Fin (dim 0)) (k_2 : Fin (dim a)) (k_3 : Fin (dim (b + 3))), ∑ i, fuse (a + 1) (b + 3) ↑k ↑i ↑k_3 * fuse 0 a ↑i ↑k_1 ↑k_2 = ∑ i, fuse 0 (a + (b + 3) + 1) ↑k ↑k_1 ↑i * fuse a (b + 3) ↑i ↑k_2 ↑k_3
    rw [add_right_comm a 1, m a, m (_ + (b + 3) + 1), ← ih (by omega), ← mul_assoc (up _), ← fuse_loc]
    --> ⊢ Fuse (a + 1) (b + 3) (a + (b + 3) + 1 + 1) * (Fuse 0 a (a + 1) * up (up (XX (b + 3)).m) * up (XX a).m) = Fuse 0 (a + (b + 3) + 1) (a + (b + 3) + 1 + 1) * up (Fuse a (b + 3) (a + (b + 3) + 1) * (up (XX (b + 3)).m * (XX a).m))
    simp only [map_mul, ← mul_assoc]
    --> ⊢ … * Fuse 0 a (a + 1) * up (up (XX (b + 3)).m) * up (XX a).m = … * up (Fuse a (b + 3) (a + (b + 3) + 1)) * up (up (XX (b + 3)).m) * up (XX a).m
    refine congrArg (· * _ * _) ?_
    --> ⊢ Fuse (a + 1) (b + 3) (a + (b + 3) + 1 + 1) * Fuse 0 a (a + 1) = Fuse 0 (a + (b + 3) + 1) (a + (b + 3) + 1 + 1) * up (Fuse a (b + 3) (a + (b + 3) + 1))
    gate h

lemma rz_fork (b a) (hb : b < 2) (ha : a ≤ 5 - b) : Rz [XX (a + (b + 3) + 1)] [XX a, XX (b + 3)] (Fork a (b + 3) (a + (b + 3) + 1)) := by
  induction a with
  --> ha : 0 ≤ 5 - b  ⊢ Rz [XX (0 + (b + 3) + 1)] [XX 0, XX (b + 3)] (Fork 0 (b + 3) (0 + (b + 3) + 1))
  | zero => simpa using rz_fork0 (b + 3) (by omega)
  | succ a ih =>
    --> ih : a ≤ 5 - b → Rz [XX (a + (b + 3) + 1)] [XX a, XX (b + 3)] (Fork a (b + 3) (a + (b + 3) + 1))
    --> ha : a + 1 ≤ 5 - b
    --> ⊢ Rz [XX (a + 1 + (b + 3) + 1)] [XX (a + 1), XX (b + 3)] (Fork (a + 1) (b + 3) (a + 1 + (b + 3) + 1))
    rw [add_right_comm a 1]
    --> ⊢ Rz [XX (a + (b + 3) + 1 + 1)] [XX (a + 1), XX (b + 3)] (Fork (a + 1) (b + 3) (a + (b + 3) + 1 + 1))
    refine (((rz_fuse0 a).pad (c := [XX (b + 3)])).mul ((ih (by omega)).up.mul (rz_fork0 _ (by omega)))).eq ?_
    --> ⊢ Fork (a + 1) (b + 3) (a + (b + 3) + 1 + 1) = Fuse 0 a (a + 1) * (sh (Fork a (b + 3) (a + (b + 3) + 1)) * Fork 0 (a + (b + 3) + 1) (a + (b + 3) + 1 + 1))
    fact h f_fork F.out b hb a ha
    --> h : ∀ (k : Fin (dim (a + 1))) (k_1 : Fin (dim (b + 3))) (k_2 : Fin (dim (a + (b + 3) + 1 + 1))), fork (a + 1) (b + 3) ↑k ↑k_1 ↑k_2 = ∑ i, ∑ i_1, fuse 0 a ↑k ↑i ↑i_1 * fork3 a b ↑i ↑i_1 ↑k_1 ↑k_2
    simp only [fork3, min_eq_left (show a + (b + 3) + 1 ≤ 8 by omega), sum_range] at h
    --> h : ∀ (k : Fin (dim (a + 1))) (k_1 : Fin (dim (b + 3))) (k_2 : Fin (dim (a + (b + 3) + 1 + 1))), fork (a + 1) (b + 3) ↑k ↑k_1 ↑k_2 = ∑ x, ∑ x_1, fuse 0 a ↑k ↑x ↑x_1 * ∑ i, fork a (b + 3) ↑x_1 ↑k_1 ↑i * fork 0 (a + (b + 3) + 1) ↑x ↑i ↑k_2
    rw [sh_up]; /-> ⊢ … = Fuse 0 a (a + 1) * (up (Fork a (b + 3) (a + (b + 3) + 1)) * …) -/ gate h

lemma lid_fork (s a b c) : Lid a s * Fork a b c = Clamp s a b c := by gate by simp [clamp, sum_range]

lemma rz_ends (s c) (hc : c ≤ 5) : Rz [] [XX c] (Src c s) ∧ Rz [XX c] [] (Lid c s) := by
  have x : Rz [] [XX 0] (Src 0 s) := ⟨_, .source s, by simp [XX, src]⟩
  have y : Rz [XX 0] [] (Lid 0 s) := ⟨_, .k s, by simp [XX, snk]⟩
  induction c with
  --> hc : 0 ≤ 5  ⊢ Rz [] [XX 0] (Src 0 s) ∧ Rz [XX 0] [] (Lid 0 s)
  | zero => exact ⟨x, y⟩
  | succ c ih =>
    --> ih : c ≤ 5 → Rz [] [XX c] (Src c s) ∧ Rz [XX c] [] (Lid c s);  hc : c + 1 ≤ 5
    --> ⊢ Rz [] [XX (c + 1)] (Src (c + 1) s) ∧ Rz [XX (c + 1)] [] (Lid (c + 1) s)
    obtain ⟨a, b⟩ := ih (by omega)
    --> a : Rz [] [XX c] (Src c s);  b : Rz [XX c] [] (Lid c s)
    fact h f_thick F.out c hc _ s.toNat_lt
    --> h : (∀ (k : Fin (dim (c + 1))), point (c + 1) ((c + 1 + 1) * s.toNat) ↑k = ∑ i, ∑ i_1, fuse 0 c ↑k ↑i ↑i_1 * (point 0 s.toNat ↑i * point c ((c + 1) * s.toNat) ↑i_1)) ∧ ∀ (k : Fin (dim (c + 1))), lid (c + 1) s.toNat ↑k = ∑ i, lid c s.toNat ↑i * clamp s.toNat 0 c ↑i ↑k
    exact ⟨((rz_fuse0 c).mul ((x.pad (c := [XX c])).mul a)).eq (by gate h.1),
      (b.mul ((y.pad (c := [XX c])).mul (rz_fork0 c (by omega)))).eq (by rw [lid_fork]; /-> ⊢ Lid (c + 1) s = Lid c s * Clamp s 0 c (c + 1) -/ gate h.2)⟩

lemma mg_eq (s) : Mg s = Iota s * Fuse 4 4 9 := by fact h f_site F.out _ s.toNat_lt; gate fun t e f => h.1 e f t

lemma rz_sg (z s) : Rz [siteLeg z s] [XX 4, XX 4] Sg := by
  fact h f_site F.out _ s.toNat_lt
  cases z
  --> ⊢ Rz [siteLeg false s] [XX 4, XX 4] Sg
  · obtain ⟨x, y⟩ := rz_ends s 5 le_rfl
    --> x : Rz [] [XX 5] (Src 5 s);  y : Rz [XX 5] [] (Lid 5 s)
    refine .unjoin (h := mg_loc s) ((((rz_fork 1 4 one_lt_two le_rfl).mul (((rz_fuse 0 5 two_pos le_rfl).mul (x.pad (c := [XX 3]))).mul
      ((y.pad (c := [XX 3])).mul (rz_fork 0 5 two_pos le_rfl)))).mul (rz_fuse 1 4 one_lt_two le_rfl)).eq ?_)
    --> ⊢ Sg * Mg s = Fork 4 (1 + 3) (4 + (1 + 3) + 1) * (Fuse 5 (0 + 3) (5 + (0 + 3) + 1) * Src 5 s * (Lid 5 s * Fork 5 (0 + 3) (5 + (0 + 3) + 1))) * Fuse 4 (1 + 3) (4 + (1 + 3) + 1)
    rw [mg_eq, lid_fork, ← mul_assoc]
    --> ⊢ Sg * Iota s * Fuse 4 4 9 = Fork 4 (1 + 3) (4 + (1 + 3) + 1) * (… * Clamp s 5 (0 + 3) (5 + (0 + 3) + 1)) * Fuse 4 (1 + 3) (4 + (1 + 3) + 1)
    refine congrArg (· * _) ?_
    --> ⊢ Sg * Iota s = …
    gate by simpa only [field, lift, sum_range] using h.2.1
  --> ⊢ Rz [siteLeg true s] [XX 4, XX 4] Sg
  · obtain ⟨x, -⟩ := rz_ends s 4 (by simp)
    --> x : Rz [] [XX 4] (Src 4 s)
    have := ((x.pad (c := [XX 4])).mul x).eq (Y := Sg * Ice s) (by gates; /-> ⊢ (∀ (a a_1 : D 4), ∑ i, St ↑a ↑a_1 ↑i * ice s.toNat ↑i = point 4 (5 * s.toNat) ↑a * point 4 (5 * s.toNat) ↑a_1) ∧ ∀ (a a_1 : Bool), ((tr (kk 4 a true + kk 4 a_1 true) * if true = s then 1 else 0) + tr (kk 4 a false + kk 4 a_1 false) * if false = s then 1 else 0) = tr (kk 4 s a + kk 4 s a_1) -/ exact ⟨h.2.2.1, fun a b => by cases s <;> simp [kk, eq_comm]⟩)
    --> this : Rz [] ([XX 4] ++ [XX 4]) (Sg * Ice s)
    simpa [Rz, siteLeg] using this

lemma rz_mg (s) : Rz [XX 4, XX 4] [siteLeg false s] (Mg s) := .join (mg_loc s)

lemma rz_shut (s z m n) : Rz [siteLeg false s] [] (Shut s z m n) := by
  have k (m n) := (rz_ends n 4 (by simp)).2.mul ((rz_ends m 4 (by simp)).2.pad (c := [XX 4]))
  --> k : ∀ (m n : Bool), Rz ([XX 4] ++ [XX 4]) [] (Lid 4 n * Lid 4 m)
  cases z
  --> ⊢ Rz [siteLeg false s] [] (Shut s false m n)
  · fact h f_close F.out _ m.toNat_lt _ n.toNat_lt
    exact ((k m n).mul (rz_sg _ _)).eq (by rw [mul_assoc]; /-> ⊢ Shut s false m n = Lid 4 n * (Lid 4 m * Sg) -/ gate by simpa only [mul_sum, Bool.toNat_false] using h.1.1)
  --> ⊢ Rz [siteLeg false s] [] (Shut s true m n)
  · fact h f_site F.out _ s.toNat_lt
    have c : Rz [] [] (Nm (kk 4 m s + kk 4 n s)) := ⟨_, .n _, (mul_one _).trans (one_mul _).symm⟩
    exact .unjoin (h := mg_loc s) ((c.mul (k s s)).eq (by gate fun e f => (h.2.2.2 e f ⟨_, m.toNat_lt⟩ ⟨_, n.toNat_lt⟩).trans (one_mul _).symm))

lemma single (c) (hc : c ≤ 9) {Y} (h : Rz [] [XX c] Y) : ∃ p ≤ c + 1, ∃ k, Y = Pt c p * Nm k := by
  induction c generalizing Y with
  | zero =>
    --> hc : 0 ≤ 9;  h : Rz [] [XX 0] Y  ⊢ ∃ p ≤ 0 + 1, ∃ k, Y = Pt 0 p * Nm k
    obtain ⟨X, h, e⟩ := h
    --> X : MM;  h : Net (width []) (width [XX 0]) X;  e : Y * merge [] = merge [XX 0] * X
    obtain ⟨n, h⟩ := h.good ⟨0, .one⟩
    --> n : ℕ;  h : Good n (width [XX 0]) (X * 1)
    obtain rfl : Y = X * 1 := by simpa [XX] using e
    --> ⊢ ∃ p ≤ 0 + 1, ∃ k, X * 1 = Pt 0 p * Nm k
    suffices ∀ q X, Good n q X → (q = 0 → ∃ k, X = Nm k) ∧ (q = 1 → ∃ s k, X = Src 0 s * Nm k) by
      --> this : ∀ (q : ℕ) (X : MM), Good n q X → (q = 0 → ∃ k, X = Nm k) ∧ (q = 1 → ∃ s k, X = Src 0 s * Nm k)
      obtain ⟨s, k, e⟩ := (this _ _ h).2 rfl
      --> s : Bool;  k : ℤ;  e : X * 1 = Src 0 s * Nm k
      exact ⟨_, s.toNat_le, k, e.trans (congrArg (· * _) (by gate by simp))⟩
    clear h e
    --> h : Net (width []) (width [XX 0]) X
    have a (j k) : Nm j * Nm k = Nm (j + k) := by gates; /-> ⊢ 1 * 1 = 1 ∧ True -/ simp
    have b (s) : Wire * Src 0 s = Src 0 s := by gate by simp [eye_eq]
    intro q X h
    --> h✝ : Net (width []) (width [XX 0]) X✝;  q : ℕ;  h : Good n q X
    induction h with
    --> h : Net (width []) (width [XX 0]) X✝  ⊢ (0 = 0 → ∃ k, 1 = Nm k) ∧ (0 = 1 → ∃ s k, 1 = Src 0 s * Nm k)
    | one => exact ⟨fun _ => ⟨0, by simp [Nm, sc, tr_zero]; rfl⟩, by simp⟩
    | gen _ h ih =>
      --> h✝ : Net (width []) (width [XX 0]) X✝¹;  a✝ : Good n✝ q✝ X✝;  h : Gen q✝ r✝ g✝
      --> ih : (q✝ = 0 → ∃ k, X✝ = Nm k) ∧ (q✝ = 1 → ∃ s k, X✝ = Src 0 s * Nm k)
      --> ⊢ (r✝ = 0 → ∃ k, g✝ * X✝ = Nm k) ∧ (r✝ = 1 → ∃ s k, g✝ * X✝ = Src 0 s * Nm k)
      constructor <;> rintro rfl <;> rcases h with j | _ | s | _ | ⟨j⟩
      --> h : Net (width []) (width [XX 0]) X✝¹;  j : ℤ;  a✝ : Good n✝ 0 X✝
      --> ih : (0 = 0 → ∃ k, X✝ = Nm k) ∧ (0 = 1 → ∃ s k, X✝ = Src 0 s * Nm k)  ⊢ ∃ k, num j * X✝ = Nm k
      · obtain ⟨k, rfl⟩ := ih.1 rfl; /-> h : Net (width []) (width [XX 0]) X✝;  k : ℤ;  a✝ : Good n✝ 0 (Nm k);  ih : (0 = 0 → ∃ k_1, Nm k = Nm k_1) ∧ (0 = 1 → ∃ s k_1, Nm k = Src 0 s * Nm k_1)  ⊢ ∃ k_1, num j * Nm k = Nm k_1 -/ exact ⟨_, a j k⟩
      --> h : Net (width []) (width [XX 0]) X✝¹;  j : ℤ;  a✝ : Good n✝ 1 X✝
      --> ih : (1 = 0 → ∃ k, X✝ = Nm k) ∧ (1 = 1 → ∃ s k, X✝ = Src 0 s * Nm k)
      --> ⊢ ∃ s k, num j * X✝ = Src 0 s * Nm k
      · obtain ⟨s, k, rfl⟩ := ih.2 rfl; /-> h : Net (width []) (width [XX 0]) X✝;  s : Bool;  k : ℤ;  a✝ : Good n✝ 1 (Src 0 s * Nm k);  ih : (1 = 0 → ∃ k_1, Src 0 s * Nm k = Nm k_1) ∧ (1 = 1 → ∃ s_1 k_1, Src 0 s * Nm k = Src 0 s_1 * Nm k_1)  ⊢ ∃ s_1 k_1, num j * (Src 0 s * Nm k) = Src 0 s_1 * Nm k_1 -/ exact ⟨s, k + j, by rw [num_loc, mul_assoc, ← a]; /-> ⊢ Src 0 s * (Nm k * num j) = Src 0 s * (Nm k * Nm j) -/ rfl⟩
      --> h : Net (width []) (width [XX 0]) X✝¹;  a✝ : Good n✝ (0 + 1) X✝
      --> ih : (0 + 1 = 0 → ∃ k, X✝ = Nm k) ∧ (0 + 1 = 1 → ∃ s k, X✝ = Src 0 s * Nm k)
      --> ⊢ ∃ s k, wire * X✝ = Src 0 s * Nm k
      · obtain ⟨s, k, rfl⟩ := ih.2 rfl; /-> h : Net (width []) (width [XX 0]) X✝;  s : Bool;  k : ℤ;  a✝ : Good n✝ (0 + 1) (Src 0 s * Nm k);  ih : (0 + 1 = 0 → ∃ k_1, Src 0 s * Nm k = Nm k_1) ∧ (0 + 1 = 1 → ∃ s_1 k_1, Src 0 s * Nm k = Src 0 s_1 * Nm k_1)  ⊢ ∃ s_1 k_1, wire * (Src 0 s * Nm k) = Src 0 s_1 * Nm k_1 -/ exact ⟨s, k, by rw [← mul_assoc]; /-> ⊢ wire * Src 0 s * Nm k = Src 0 s * Nm k -/ exact congrArg (· * _) (b s)⟩
      --> h : Net (width []) (width [XX 0]) X✝¹;  s : Bool;  a✝ : Good n✝ 0 X✝
      --> ih : (0 = 0 → ∃ k, X✝ = Nm k) ∧ (0 = 1 → ∃ s k, X✝ = Src 0 s * Nm k)
      --> ⊢ ∃ s_1 k, src s * X✝ = Src 0 s_1 * Nm k
      · obtain ⟨k, rfl⟩ := ih.1 rfl; /-> h : Net (width []) (width [XX 0]) X✝;  k : ℤ;  a✝ : Good n✝ 0 (Nm k);  ih : (0 = 0 → ∃ k_1, Nm k = Nm k_1) ∧ (0 = 1 → ∃ s k_1, Nm k = Src 0 s * Nm k_1)  ⊢ ∃ s_1 k_1, src s * Nm k = Src 0 s_1 * Nm k_1 -/ exact ⟨s, k, rfl⟩
      --> h : Net (width []) (width [XX 0]) X✝¹;  a✝ : Good n✝ (p✝ + 1) X✝
      --> ih : (p✝ + 1 = 0 → ∃ k, X✝ = Nm k) ∧ (p✝ + 1 = 1 → ∃ s k, X✝ = Src 0 s * Nm k);  j : Gen p✝ 0 g✝
      --> ⊢ ∃ s k, sh g✝ * X✝ = Src 0 s * Nm k
      · rcases j with ⟨j⟩; obtain ⟨s, k, rfl⟩ := ih.2 rfl; /-> h : Net (width []) (width [XX 0]) X✝;  j : ℤ;  s : Bool;  k : ℤ;  a✝ : Good n✝ (0 + 1) (Src 0 s * Nm k);  ih : (0 + 1 = 0 → ∃ k_1, Src 0 s * Nm k = Nm k_1) ∧ (0 + 1 = 1 → ∃ s_1 k_1, Src 0 s * Nm k = Src 0 s_1 * Nm k_1)  ⊢ ∃ s_1 k_1, sh (num j) * (Src 0 s * Nm k) = Src 0 s_1 * Nm k_1 -/ exact ⟨s, k + j, by rw [sh_num, num_loc, mul_assoc, ← a]; rfl⟩
  | succ c ih =>
    --> ih : c ≤ 9 → ∀ {Y : MM}, Rz [] [XX c] Y → ∃ p ≤ c + 1, ∃ k, Y = Pt c p * Nm k;  hc : c + 1 ≤ 9
    --> h : Rz [] [XX (c + 1)] Y  ⊢ ∃ p ≤ c + 1 + 1, ∃ k, Y = Pt (c + 1) p * Nm k
    choose p hp k e using fun s => ih (by omega) ((((rz_ends s 0 (by simp)).2.pad (c := [XX c])).mul (rz_fork0 c hc)).mul h)
    --> p : Bool → ℕ;  hp : ∀ (s : Bool), p s ≤ c + 1;  k : Bool → ℤ
    --> e : ∀ (s : Bool), Lid 0 s * Fork 0 c (c + 1) * Y = Pt c (p s) * Nm (k s)
    simp only [lid_fork] at e
    --> e : ∀ (s : Bool), Clamp s 0 c (c + 1) * Y = Pt c (p s) * Nm (k s)
    obtain ⟨Z, -, hZ⟩ := h.rejoin
    --> Z : MM;  hZ : Y = Fuse 0 c (c + 1) * Z
    let U (s : Bool) : MM := (o11 fun (z : D (c + 1)) (y : D c) => undo c s.toNat y z, o11 fun z y => tr (kk (c + 1) z s + kk c y s))
    fact u f_undo F.out c hc
    --> u : (∀ (k k_1 : Fin (dim (c + 1))), ∑ i, undo c 1 ↑i ↑k * clamp 1 0 c ↑i ↑k_1 + ∑ i, undo c 0 ↑i ↑k * clamp 0 0 c ↑i ↑k_1 = eye ↑k ↑k_1) ∧ ∀ (k : Fin (dim (c + 1))) (k_1 : Fin (c + 3)), ∑ i, undo c 1 ↑i ↑k * point c (min (↑k_1 + 1 - 1) (c + 1)) ↑i + ∑ i, undo c 0 ↑i ↑k * point c (min (↑k_1 + 0 - 1) (c + 1)) ↑i = point (c + 1) ↑k_1 ↑k
    have i : (∑ s, U s * Clamp s 0 c (c + 1)) * Fuse 0 c (c + 1) = Fuse 0 c (c + 1) := by
      wick [U, Clamp, o11, Prod.mk_mul_mk, ← prod_mk_sum]
      --> ⊢ (outp fun a => inp fun a_1 => sc (∑ i, ∑ i_1, undo c i.toNat ↑i_1 ↑a * clamp i.toNat 0 c ↑i_1 ↑a_1), outp fun a => inp fun a_1 => sc (∑ i, ∑ i_1, tr (kk (c + 1) a i + kk c i_1 i) * tr (kk 0 i a_1 + kk c i_1 a_1))) * Fuse 0 c (c + 1) = Fuse 0 c (c + 1)
      gates
      exact ⟨by simp [u.1, eye_eq], by replace hc : c < 9 := hc; clear * - hc; decide +revert +kernel⟩
    have j : Y = ∑ s, U s * (Pt c (p s) * Nm (k s)) := by simp only [← e, hZ, ← mul_assoc, ← sum_mul, i]
    wick [U, Pt, Nm, o11, o01, Prod.mk_mul_mk, ← prod_mk_sum] at j
    --> j : Y = (outp fun a => sc (∑ i, ∑ i_1, undo c i.toNat ↑i_1 ↑a * (point c (p i) ↑i_1 * 1)), outp fun a => sc (∑ i, ∑ i_1, tr (kk (c + 1) a i + kk c i_1 i) * (tr (if i_1 = true then ↑c + 1 - ↑(p i) else ↑(p i)) * tr (k i))))
    have w (a i) : ∑ y, tr (kk (c + 1) a i + kk c y i) * (tr (if y then c + 1 - p i else p i) * tr (k i)) =
        tr (kk (c + 1) a i + (if i then c + 1 - p i else p i : ℤ) + k i) := by
      have := hp i; clear * - this; /-> this : p i ≤ c + 1 -/ cases i <;> simp [tr_mul, tr_add, tr_inj, kk.eq_1 c] <;> omega
    simp only [w] at j
    --> j : Y = (…, outp fun a => sc (∑ x, tr ((kk (c + 1) a x + if x = true then ↑c + 1 - ↑(p x) else ↑(p x)) + k x)))
    clear i hZ h ih U w
    subst j
    --> e : ∀ (s : Bool), Clamp s 0 c (c + 1) * (outp fun a => sc (∑ i, ∑ i_1, undo c i.toNat ↑i_1 ↑a * (point c (p i) ↑i_1 * 1)), outp fun a => sc (∑ x, tr ((kk (c + 1) a x + if x = true then ↑c + 1 - ↑(p x) else ↑(p x)) + k x))) = Pt c (p s) * Nm (k s)
    --> ⊢ ∃ p_1 ≤ c + 1 + 1, ∃ k_1, (outp fun a => sc (∑ i, ∑ i_1, undo c i.toNat ↑i_1 ↑a * (point c (p i) ↑i_1 * 1)), outp fun a => sc (∑ x, tr ((kk (c + 1) a x + if x = true then ↑c + 1 - ↑(p x) else ↑(p x)) + k x))) = Pt (c + 1) p_1 * Nm k_1
    gates at e ⊢
    have e1 := (e false).2 false; have e2 := (e false).2 true; have e3 := (e true).2 false; have e4 := (e true).2 true
    have p1 := hp false; have p2 := hp true
    --> p1 : p false ≤ c + 1;  p2 : p true ≤ c + 1  ⊢ (long)
    simp [kk] at e1 e2 e3 e4
    --> e1 : min (1 + (↑c + 1) + min (↑c + 1 - ↑(p true) + k true) (↑c + 1 + 1 + ↑(p false) + k false)) (min (↑c + 1 + 1 + (↑c + 1 - ↑(p true)) + k true) (↑(p false) + k false)) = ↑(p false) + k false
    --> e2 : min (1 + min (↑c + 1 - ↑(p true) + k true) (↑c + 1 + 1 + ↑(p false) + k false)) (↑c + 1 + min (↑c + 1 + 1 + (↑c + 1 - ↑(p true)) + k true) (↑(p false) + k false)) = ↑c + 1 - ↑(p false) + k false
    --> e3 : min (↑c + 1 + min (↑c + 1 - ↑(p true) + k true) (↑c + 1 + 1 + ↑(p false) + k false)) (1 + min (↑c + 1 + 1 + (↑c + 1 - ↑(p true)) + k true) (↑(p false) + k false)) = ↑(p true) + k true
    --> e4 : ↑c + 1 - ↑(p true) + k true ≤ ↑c + 1 + 1 + ↑(p false) + k false ∧ ↑c + 1 - ↑(p true) + k true ≤ 1 + (↑c + 1) + min (↑c + 1 + 1 + (↑c + 1 - ↑(p true)) + k true) (↑(p false) + k false)
    --> ⊢ (long)
    obtain ⟨q, q1, q2, q3⟩ : ∃ q < c + 3, p false = min (q + 0 - 1) (c + 1) ∧ p true = min (q + 1 - 1) (c + 1) :=
      ⟨if p true = 0 then 0 else p false + 1, by split_ifs <;> omega⟩
    refine ⟨q, by omega, p false + k false - q, fun z => by simpa [q2, q3] using u.2 z ⟨q, q1⟩, ?_⟩
    --> ⊢ ∀ (a : Bool), min ((kk (c + 1) a true + if True then ↑c + 1 - ↑(p true) else ↑(p true)) + k true) ((kk (c + 1) a false + if false = true then ↑c + 1 - ↑(p false) else ↑(p false)) + k false) = (if a = true then ↑(c + 1) + 1 - ↑q else ↑q) + (↑(p false) + k false - ↑q)
    clear e u; simp [kk]; /-> ⊢ ↑(p false) + k false ≤ ↑c + 1 + 1 + (↑c + 1 - ↑(p true)) + k true ∧ min (↑c + 1 - ↑(p true) + k true) (↑c + 1 + 1 + ↑(p false) + k false) = ↑c + 1 + 1 - ↑q + (↑(p false) + k false - ↑q) -/ omega

end RF
end
end

section -- R.Rows

/-! A row of sites, the step to the next row, and the marginal of one site. -/
noncomputable section
namespace RF
set_option maxHeartbeats 400000
set_option autoImplicit false
open Finset Numerics Strands Matrix Function

abbrev P := Fin 34
abbrev E := Fin 23
def Ts (t : P) : P := Fin.ofNat _ (tws t)
def Te (t : E) : E := Fin.ofNat _ (twe t)
def Td (t : D 4) : D 4 := ⟨twe t % 21, Nat.mod_lt _ (by simp)⟩
def srcL (s : Bool) (x : D 4) : ℝ := point 4 (5 * s.toNat) x
def lidL (s : Bool) (x : D 4) : ℝ := lid 4 s.toNat x
def endT (s x : Bool) : Tr := tr (kk 4 s x)

variable [F : Fact Facts] {n : ℕ} {z : Bool} {σ : Fin n → Bool} {v : (Fin n → P) → ℝ} {g : (Fin n → Bool) → Tr}

lemma Ts_val (t) : (Ts t).1 = tws t := Nat.mod_eq_of_lt ((f_mirror F.out).1 t t.2).1
lemma Te_val (t) : (Te t).1 = twe t := Nat.mod_eq_of_lt (by have := ((f_mirror F.out).2.1 t t.2).2; /-> this : if ↑t < 21 then twe ↑t < 21 else twe ↑t = ↑t  ⊢ twe ↑t < 23 -/ split_ifs at this <;> omega)
lemma D_lt (t : D 4) : t.1 < 23 := t.2.trans (by decide)
lemma Td_val (t) : (Td t).1 = twe t := Nat.mod_eq_of_lt (by simpa [show t.1 < 21 from t.2] using ((f_mirror F.out).2.1 t (D_lt t)).2)
lemma Ts_inv : Involutive Ts := fun t => Fin.ext (by simp only [Ts_val, ((f_mirror F.out).1 t t.2).2])
lemma Te_inv : Involutive Te := fun t => Fin.ext (by simp only [Te_val, ((f_mirror F.out).2.1 t t.2).1])
lemma Td_inv : Involutive Td := fun t => Fin.ext (by simp only [Td_val, ((f_mirror F.out).2.1 t (D_lt t)).1])

def legs (z : Bool) : {n : ℕ} → (Fin n → Bool) → List (Leg MM)
  | 0, _ => []
  | _ + 1, σ => siteLeg z (σ 0) :: legs z (Fin.tail σ)
def Rep1 (z : Bool) (σ : Fin n → Bool) (v : (Fin n → P) → ℝ) (g : (Fin n → Bool) → Tr) : Prop :=
  Rz [] (legs z σ) (outs fun s => sc (v s), outs fun s => sc (g s))
def Rep (z : Bool) (σ : Fin n → Bool) (v : (Fin n → P) → ℝ) (g : (Fin n → Bool) → Tr) : Prop := Rep1 z σ v g ∨ Rep1 z (mir id σ) (v ∘ mir Ts) (g ∘ mir id)

lemma Rep.mirror (h : Rep z σ v g) : Rep z (mir id σ) (v ∘ mir Ts) (g ∘ mir id) := by
  simpa only [Rep, comp_def, mir_mir Ts_inv _, mir_mir (T := id) (fun _ => rfl) _] using h.symm

lemma Rep.init (σ : Fin n → Bool) : Rep true σ (fun s => ∏ k, ice (σ k).toNat (s k)) fun s => ∏ k, if s k = σ k then 1 else 0 := by
  left
  --> ⊢ Rep1 true σ (fun s => ∏ k, ice (σ k).toNat ↑(s k)) fun s => ∏ k, if s k = σ k then 1 else 0
  induction n with
  --> σ : Fin 0 → Bool
  | zero => exact Rz.one.eq (by simp [outs, sc])
  | succ n ih =>
    --> ih : ∀ (σ : Fin n → Bool), Rep1 true σ (fun s => ∏ k, ice (σ k).toNat ↑(s k)) fun s => ∏ k, if s k = σ k then 1 else 0
    --> σ : Fin (n + 1) → Bool
    have : Rz [] [siteLeg true (σ 0)] (Ice (σ 0)) := ⟨1, .one, by simp [siteLeg]⟩
    exact (this.pad.mul (ih (Fin.tail σ))).eq (by gates; simp [outs, Fin.prod_univ_succ, Fin.tail]; /-> ⊢ (outp fun a => outs fun s => sc (if a = σ 0 then ∏ x, if s x = σ x.succ then 1 else 0 else 0)) = outp fun a => outs fun a_1 => sc (if a = σ 0 then ∏ k, if a_1 k = σ k.succ then 1 else 0 else 0) -/ congr!)

lemma Rep.step {n} {σ : Fin n → Bool} {v g} (h : Rep z σ v g) (τ : Fin n → Bool) (b a) :
    Rep false τ (rowMap (fun k => msU (ML (τ k)) SL) (srcL b) (lidL a) v) (rowMap (fun k => msU (MT (τ k)) ST) (endT b) (endT a) g) := by
  have e (s) := rz_ends s 4 (by simp)
  --> e : ∀ (s : Bool), Rz [] [XX 4] (Src 4 s) ∧ Rz [XX 4] [] (Lid 4 s)
  rcases h with h | h
  --> h : Rep1 z σ v g
  · obtain ⟨x, y, c, p, q⟩ : ∃ x y, Rz (XX 4 :: legs z σ) (legs false τ) (x, y) ∧
        IsMs (fun k => msU (ML (τ k)) SL) (lidL a) x ∧ IsMs (fun k => msU (MT (τ k)) ST) (endT a) y := by
      clear h v g
      induction n with
      --> σ τ : Fin 0 → Bool
      | zero => exact ⟨_, _, (e a).2, .zero _ _, .zero _ _⟩
      | succ n ih =>
        --> ih : ∀ {σ : Fin n → Bool} (τ : Fin n → Bool), ∃ x y, Rz (XX 4 :: legs z σ) (legs false τ) (x, y) ∧ IsMs (fun k => msU (ML (τ k)) SL) (lidL a) x ∧ IsMs (fun k => msU (MT (τ k)) ST) (endT a) y
        --> σ τ : Fin (n + 1) → Bool
        obtain ⟨x, y, c, p, q⟩ := @ih (Fin.tail σ) (Fin.tail τ)
        --> x : Op ℝ;  y : Op Tr;  c : Rz (XX 4 :: legs z (Fin.tail σ)) (legs false (Fin.tail τ)) (x, y)
        --> p : IsMs (fun k => msU (ML (Fin.tail τ k)) SL) (lidL a) x
        --> q : IsMs (fun k => msU (MT (Fin.tail τ k)) ST) (endT a) y
        exact ⟨_, _, c.up.mul ((rz_mg _).pad.mul (rz_sg _ _).pad.up), .succ (M := fun k => ML (τ k)) p, .succ (M := fun k => MT (τ k)) q⟩
    refine .inl ((c.mul ((e b).1.pad.mul h)).eq ?_)
    --> ⊢ (outs fun s => sc (rowMap (fun k => msU (ML (τ k)) SL) (srcL b) (lidL a) v s), outs fun s => sc (rowMap (fun k => msU (MT (τ k)) ST) (endT b) (endT a) g s)) = (x, y) * (Src 4 b * (outs fun s => sc (v s), outs fun s => sc (g s)))
    wick [Src, o01, Prod.mk_mul_mk, p _, q _, rowMap, dotProduct, srcL, endT]
    congr! 4 <;> sums 1 0
  --> h : Rep1 z (mir id σ) (v ∘ mir Ts) (g ∘ mir id)
  · obtain ⟨x, y, c, p, q⟩ : ∃ x y, Rz (legs z (mir id σ)) (XX 4 :: legs false (mir id τ)) (x, y) ∧
        IsSm (fun k => smU (ML (mir id τ k)) SL) (srcL b) x ∧ IsSm (fun k => smU (MT (mir id τ k)) ST) (endT b) y := by
      generalize mir id σ = s, mir id τ = t
      --> s t : Fin n → Bool
      --> ⊢ ∃ x y, Rz (legs z s) (XX 4 :: legs false t) (x, y) ∧ IsSm (fun k => smU (ML (t k)) SL) (srcL b) x ∧ IsSm (fun k => smU (MT (t k)) ST) (endT b) y
      clear h v g σ τ
      induction n with
      --> s t : Fin 0 → Bool
      | zero => exact ⟨_, _, (e b).1, .zero _ _, .zero _ _⟩
      | succ n ih =>
        --> ih : ∀ (s t : Fin n → Bool), ∃ x y, Rz (legs z s) (XX 4 :: legs false t) (x, y) ∧ IsSm (fun k => smU (ML (t k)) SL) (srcL b) x ∧ IsSm (fun k => smU (MT (t k)) ST) (endT b) y
        --> s t : Fin (n + 1) → Bool
        obtain ⟨x, y, c, p, q⟩ := ih (Fin.tail s) (Fin.tail t)
        --> x : Op ℝ;  y : Op Tr;  c : Rz (legs z (Fin.tail s)) (XX 4 :: legs false (Fin.tail t)) (x, y)
        --> p : IsSm (fun k => smU (ML (Fin.tail t k)) SL) (srcL b) x
        --> q : IsSm (fun k => smU (MT (Fin.tail t k)) ST) (endT b) y
        exact ⟨_, _, (rz_mg _).pad.up.mul ((rz_sg _ _).pad.mul c.up), .succ (M := fun k => ML (t k)) p, .succ (M := fun k => MT (t k)) q⟩
    refine .inr (((e a).2.pad.mul (c.mul h)).eq ?_)
    --> ⊢ (outs fun s => sc ((rowMap (fun k => msU (ML (τ k)) SL) (srcL b) (lidL a) v ∘ mir Ts) s), outs fun s => sc ((rowMap (fun k => msU (MT (τ k)) ST) (endT b) (endT a) g ∘ mir id) s)) = Lid 4 a * ((x, y) * (outs fun s => sc ((v ∘ mir Ts) s), outs fun s => sc ((g ∘ mir id) s)))
    wick [Lid, o10, Prod.mk_mul_mk, p _, q _, rowMap, comp_def]
    obtain ⟨-, -, m1, m2⟩ := f_mirror F.out
    --> m1 : ∀ e < 21, ∀ s < 2, point 4 (5 * s) (twe e) = point 4 (5 * s) e ∧ lid 4 s (twe e) = lid 4 s e
    --> m2 : ∀ t < 34, ∀ e < 23, ∀ f < 23, St (twe e) (twe f) (tws t) = St f e t ∧ ∀ s < 2, Mt s (tws t) (twe e) (twe f) = Mt s t f e
    --> ⊢ (long)
    congr! 4 with t t
    --> t : Fin n → P
    --> ⊢ ∑ x, srcL b ⬝ᵥ (chain fun k => msU (ML (τ k)) SL (mir Ts t k) (x k)) *ᵥ lidL a * v x = ∑ i, lid 4 a.toNat ↑i * ∑ x, ((chain fun k => smU (ML (mir id τ k)) SL (t k) (x k)) *ᵥ srcL b) i * v (mir Ts x)
    · rw [← (mir_mir Ts_inv).bijective.sum_comp]
      --> ⊢ ∑ i, srcL b ⬝ᵥ (chain fun k => msU (ML (τ k)) SL (mir Ts t k) (mir Ts i k)) *ᵥ lidL a * v (mir Ts i) = …
      conv_lhs => enter [2, s]; rw [← chain_mirror Td_inv (A := fun k => smU (ML (mir id τ k)) SL (t k) (s k))
        (fun k e f => by
          --> s : Fin n → P;  k : Fin n;  e f : D 4
          --> ⊢ smU (ML (mir id τ k.rev)) SL (t k.rev) (s k.rev) (Td f) (Td e) = msU (ML (τ k)) SL (mir Ts t k) (mir Ts s k) e f
          rw [← smU_mirror Td_inv (P := Ts) (fun t e f => by simp only [ML, Ts_val, Td_val, (m2 t t.2 e (D_lt e) f (D_lt f)).2 _ (τ k).toNat_lt])
            fun t e f => by simp only [SL, Ts_val, Td_val, m2 t t.2 e (D_lt e) f (D_lt f)]]
          --> ⊢ … = smU (ML (τ k)) SL (Ts (mir Ts t k)) (Ts (mir Ts s k)) (Td f) (Td e)
          simp [mir, Ts_inv _])
        (fun e => by simp only [srcL, Td_val, m1 e e.2 _ b.toNat_lt]) fun e => by simp only [lidL, Td_val, m1 e e.2 _ a.toNat_lt]]
      --> ⊢ ∑ s, lidL a ⬝ᵥ (chain fun k => smU (ML (mir id τ k)) SL (t k) (s k)) *ᵥ srcL b * v (mir Ts s) = …
      simp only [dotProduct, lidL]; /-> ⊢ ∑ s, (∑ i, lid 4 a.toNat ↑i * (… *ᵥ srcL b) i) * v (mir Ts s) = … -/ sums 1 0
    --> t : Fin n → Bool
    --> ⊢ ∑ x, endT b ⬝ᵥ (chain fun k => msU (MT (τ k)) ST (mir id t k) (x k)) *ᵥ endT a * g x = ∑ i, tr (kk 4 a i) * ∑ x, ((chain fun k => smU (MT (mir id τ k)) ST (t k) (x k)) *ᵥ endT b) i * g (mir id x)
    · rw [← (mir_mir (T := id) fun _ => rfl).bijective.sum_comp]
      --> ⊢ ∑ i, endT b ⬝ᵥ (chain fun k => msU (MT (τ k)) ST (mir id t k) (mir id i k)) *ᵥ endT a * g (mir id i) = …
      conv_lhs => enter [2, s]; rw [← chain_mirror (T := id) (fun _ => rfl) (A := fun k => smU (MT (mir id τ k)) ST (t k) (s k))
        (fun k e f => by simp only [mir, Fin.rev_rev, id, smU, msU, of_apply, MT, ST, tr_mul]; congr! 2; ring) (fun _ => rfl) fun _ => rfl]
      --> ⊢ ∑ s, endT a ⬝ᵥ (chain fun k => smU (MT (mir id τ k)) ST (t k) (s k)) *ᵥ endT b * g (mir id s) = …
      simp only [dotProduct, endT]; /-> ⊢ ∑ s, (∑ i, tr (kk 4 a i) * (… *ᵥ endT b) i) * g (mir id s) = … -/ sums 1 0

def closeAll {R α} [CommSemiring R] [Fintype α] [Encodable α] : {n : ℕ} → (Fin n → α → R) → Op R
  | 0, _ => 1
  | _ + 1, a => closeAll (Fin.tail a) * o10 (a 0)

omit F in
lemma closeAll_outs {R α} [CommSemiring R] [Fintype α] [Encodable α] (a : Fin n → α → R) (v : (Fin n → α) → R) :
    closeAll a * outs (fun s => sc (v s)) = sc (∑ s, (∏ k, a k (s k)) * v s) := by
  induction n with
  --> a : Fin 0 → α → R;  v : (Fin 0 → α) → R
  | zero => simp [closeAll, outs]
  --> ih : ∀ (a : Fin n → α → R) (v : (Fin n → α) → R), (closeAll a * outs fun s => sc (v s)) = sc (∑ s, (∏ k, a k (s k)) * v s)
  --> a : Fin (n + 1) → α → R;  v : (Fin (n + 1) → α) → R
  | succ n ih => rw [closeAll, mul_assoc]; wick [outs, o10, ih, sum_cons_eq, Fin.prod_univ_succ, Fin.cons_zero, Fin.cons_succ, Fin.tail]; /-> ⊢ ∑ s, (∏ k, a k.succ (s k)) * ∑ i, a 0 i * v (Fin.cons i s) = ∑ x, ∑ x_1, (a 0 x * ∏ x, a x.succ (x_1 x)) * v (Fin.cons x x_1) -/ sums 1 0

lemma rz_keep (a : Fin n → P → ℝ) (b : Fin n → Bool → Tr) (h : ∀ j, Rz [siteLeg false (σ j)] [] (o10 (a j), o10 (b j))) :
    Rz (legs false σ) [] (closeAll a, closeAll b) ∧ ∀ k, ∃ X, Rz (legs false σ) [siteLeg false (σ k)] X ∧
      ∀ x y, (o10 x, o10 y) * X = (closeAll (update a k x), closeAll (update b k y)) := by
  induction n with
  --> σ : Fin 0 → Bool;  a : Fin 0 → P → ℝ;  b : Fin 0 → Bool → Tr
  --> h : ∀ (j : Fin 0), Rz [siteLeg false (σ j)] [] (o10 (a j), o10 (b j))  ⊢ … ∧ ∀ (k : Fin 0), …
  | zero => exact ⟨.one, by simp⟩
  | succ n ih =>
    --> ih : ∀ {σ : Fin n → Bool} (a : Fin n → P → ℝ) (b : Fin n → Bool → Tr), (∀ (j : Fin n), Rz [siteLeg false (σ j)] [] (o10 (a j), o10 (b j))) → Rz (legs false σ) [] (closeAll a, closeAll b) ∧ ∀ (k : Fin n), ∃ X, Rz (legs false σ) [siteLeg false (σ k)] X ∧ ∀ (x : P → ℝ) (y : Bool → Tr), (o10 x, o10 y) * X = (closeAll (update a k x), closeAll (update b k y))
    --> σ : Fin (n + 1) → Bool;  a : Fin (n + 1) → P → ℝ;  b : Fin (n + 1) → Bool → Tr
    --> h : ∀ (j : Fin (n + 1)), Rz [siteLeg false (σ j)] [] (o10 (a j), o10 (b j))
    --> ⊢ … ∧ ∀ (k : Fin (n + 1)), …
    obtain ⟨p, q⟩ := @ih (Fin.tail σ) (Fin.tail a) (Fin.tail b) fun j => h j.succ
    --> p : Rz (legs false (Fin.tail σ)) [] (closeAll (Fin.tail a), closeAll (Fin.tail b))
    --> q : ∀ (k : Fin n), ∃ X, Rz (legs false (Fin.tail σ)) [siteLeg false (Fin.tail σ k)] X ∧ ∀ (x : P → ℝ) (y : Bool → Tr), (o10 x, o10 y) * X = (closeAll (update (Fin.tail a) k x), closeAll (update (Fin.tail b) k y))
    refine ⟨p.mul (h 0).pad, Fin.cases ⟨_, p.up, fun x y => ?_⟩ fun k => ?_⟩
    --> x : P → ℝ;  y : Bool → Tr
    --> ⊢ (o10 x, o10 y) * sh (closeAll (Fin.tail a), closeAll (Fin.tail b)) = (closeAll (update a 0 x), closeAll (update b 0 y))
    · wick [closeAll, o10, sh_up, up_mk, Prod.mk_mul_mk, Fin.tail_update_zero, update_self, sc_comm]
    --> k : Fin n
    --> ⊢ ∃ X, Rz (legs false σ) [siteLeg false (σ k.succ)] X ∧ ∀ (x : P → ℝ) (y : Bool → Tr), (o10 x, o10 y) * X = (closeAll (update a k.succ x), closeAll (update b k.succ y))
    · obtain ⟨X, c, e⟩ := q k
      --> X : MM;  c : Rz (legs false (Fin.tail σ)) [siteLeg false (Fin.tail σ k)] X
      --> e : ∀ (x : P → ℝ) (y : Bool → Tr), (o10 x, o10 y) * X = (closeAll (update (Fin.tail a) k x), closeAll (update (Fin.tail b) k y))
      exact ⟨_, c.mul (h 0).pad, fun x y => by simp [← mul_assoc, e, closeAll, k.succ_ne_zero.symm]⟩

def shutL (z m n : Bool) (t : P) : ℝ := shutter z.toNat m.toNat n.toNat t
def meterL (m n : Bool) (t : P) : ℝ := meter m.toNat n.toNat t

lemma Rep.close (h : Rep false σ v g) (z l r : Fin n → Bool) (k) : ∃ x y : ℤ,
    (∀ w, ∑ s, tr (∑ j, shutT (σ j) (update z k w j) (l j) (r j) (s j)) * g s = tr (x + w.toNat * y)) ∧
    ∑ s, (∏ j, if j = k then meterL (l j) (r j) (s j) else shutL (z j) (l j) (r j) (s j)) * v s = y := by
  wlog i : Rep1 false σ v g
  --> this : ∀ [F : Fact Facts] {n : ℕ} {σ : Fin n → Bool} {v : (Fin n → P) → ℝ} {g : (Fin n → Bool) → Tr}, Rep false σ v g → ∀ (z l r : Fin n → Bool) (k : Fin n), Rep1 false σ v g → ∃ x y, (∀ (w : Bool), ∑ s, tr (∑ j, shutT (σ j) (update z k w j) (l j) (r j) (s j)) * g s = tr (x + ↑w.toNat * y)) ∧ ∑ s, (∏ j, if j = k then meterL (l j) (r j) (s j) else shutL (z j) (l j) (r j) (s j)) * v s = ↑y
  --> i : ¬Rep1 false σ v g
  · obtain ⟨x, y, p, q⟩ := this h.mirror (mir id z) (mir id l) (mir id r) k.rev (h.resolve_left i)
    --> x y : ℤ
    --> p : ∀ (w : Bool), ∑ s, tr (∑ j, shutT (mir id σ j) (update (mir id z) k.rev w j) (mir id l j) (mir id r j) (s j)) * (g ∘ mir id) s = tr (x + ↑w.toNat * y)
    --> q : ∑ s, (∏ j, if j = k.rev then meterL (mir id l j) (mir id r j) (s j) else shutL (mir id z j) (mir id l j) (mir id r j) (s j)) * (v ∘ mir Ts) s = ↑y
    refine ⟨x, y, fun w => .trans ?_ (p w), .trans ?_ q⟩
    --> w : Bool
    --> ⊢ … = ∑ s, tr (∑ j, shutT (mir id σ j) (update (mir id z) k.rev w j) (mir id l j) (mir id r j) (s j)) * (g ∘ mir id) s
    · rw [← (mir_mir (T := id) fun _ => rfl).bijective.sum_comp]
      --> ⊢ ∑ i, tr (∑ j, shutT (σ j) (update z k w j) (l j) (r j) (mir id i j)) * g (mir id i) = …
      exact sum_congr rfl fun s _ => congrArg (tr · * _) (Fintype.sum_equiv Fin.revPerm _ _ (by simp [mir, update_apply]))
    --> ⊢ … = ∑ s, (∏ j, if j = k.rev then meterL (mir id l j) (mir id r j) (s j) else shutL (mir id z j) (mir id l j) (mir id r j) (s j)) * (v ∘ mir Ts) s
    · rw [← (mir_mir Ts_inv).bijective.sum_comp]
      --> ⊢ ∑ i, (∏ j, if j = k then meterL (l j) (r j) (mir Ts i j) else shutL (z j) (l j) (r j) (mir Ts i j)) * v (mir Ts i) = …
      refine sum_congr rfl fun s _ => congrArg (· * _) (Fintype.prod_equiv Fin.revPerm _ _ fun j => ?_)
      --> s : Fin n → P;  x✝ : s ∈ univ;  j : Fin n
      --> ⊢ (if j = k then meterL (l j) (r j) (mir Ts s j) else shutL (z j) (l j) (r j) (mir Ts s j)) = if Fin.revPerm j = k.rev then meterL (mir id l (Fin.revPerm j)) (mir id r (Fin.revPerm j)) (s (Fin.revPerm j)) else shutL (mir id z (Fin.revPerm j)) (mir id l (Fin.revPerm j)) (mir id r (Fin.revPerm j)) (s (Fin.revPerm j))
      obtain ⟨-, a, b⟩ := (f_close F.out _ (l j).toNat_lt _ (r j).toNat_lt).1 _ (s j.rev).2
      --> a : meter (l j).toNat (r j).toNat (tws ↑(s j.rev)) = meter (l j).toNat (r j).toNat ↑(s j.rev)
      --> b : ∀ z < 2, shutter z (l j).toNat (r j).toNat (tws ↑(s j.rev)) = shutter z (l j).toNat (r j).toNat ↑(s j.rev)
      simp [mir, meterL, shutL, Ts_val, a, b _ (z j).toNat_lt]
  --> σ✝ : Fin n✝ → Bool;  v✝ : (Fin n✝ → P) → ℝ;  g✝ : (Fin n✝ → Bool) → Tr;  i : Rep1 false σ v g
  obtain ⟨X, c, e⟩ := (rz_keep _ _ fun j => rz_shut (σ j) (z j) (l j) (r j)).2 k
  --> X : MM;  c : Rz (legs false σ) [siteLeg false (σ k)] X
  --> e : ∀ (x : P → ℝ) (y : Bool → Tr), (o10 x, o10 y) * X = (closeAll (update (fun j t => shutter (z j).toNat (l j).toNat (r j).toNat ↑t) k x), closeAll (update (fun j t => tr (shutT (σ j) (z j) (l j) (r j) t)) k y))
  obtain ⟨Z, a, b⟩ := (c.mul i).rejoin (h := mg_loc _)
  --> Z : MM;  a : Rz [] [XX 4, XX 4] Z
  --> b : X * (outs fun s => sc (v s), outs fun s => sc (g s)) = Mg (σ k) * Z
  obtain ⟨p, hp, u, d⟩ := single 9 le_rfl ((rz_fuse 1 4 one_lt_two le_rfl).mul a)
  --> p : ℕ;  hp : p ≤ 9 + 1;  u : ℤ;  d : Fuse 4 (1 + 3) (4 + (1 + 3) + 1) * Z = Pt 9 p * Nm u
  rw [mg_eq, mul_assoc, d] at b
  --> b : X * (outs fun s => sc (v s), outs fun s => sc (g s)) = Iota (σ k) * (Pt 9 p * Nm u)
  have f (x : P → ℝ) (y : Bool → ℤ) := congrArg ((o10 x, o10 fun t => tr (y t)) * ·) b
  --> f : ∀ (x : P → ℝ) (y : Bool → ℤ), (o10 x, o10 fun t => tr (y t)) * (X * (outs fun s => sc (v s), outs fun s => sc (g s))) = (o10 x, o10 fun t => tr (y t)) * (Iota (σ k) * (Pt 9 p * Nm u))
  simp only [← mul_assoc _ X, e, Prod.mk_mul_mk, closeAll_outs] at f
  --> f : ∀ (x : P → ℝ) (y : Bool → ℤ), (sc (∑ s, (∏ k_1, update (fun j t => shutter (z j).toNat (l j).toNat (r j).toNat ↑t) k x k_1 (s k_1)) * v s), sc (∑ s, (∏ k_1, update (fun j t => tr (shutT (σ j) (z j) (l j) (r j) t)) k (fun t => tr (y t)) k_1 (s k_1)) * g s)) = …
  wick [Iota, Pt, Nm, o10, o01, o11, Prod.mk_mul_mk, Prod.mk.injEq, Fintype.sum_bool, tr_mul, tr_add] at f
  clear * - f hp
  suffices ∃ x : Bool → ℤ, (∀ w, ∑ s, tr (∑ j, shutT (σ j) (update z k w j) (l j) (r j) (s j)) * g s = tr (x w)) ∧ _ = ((x true - x false : ℤ) : ℝ) from
    this.elim fun x h => ⟨x false, _, fun w => by rw [h.1]; cases w <;> simp, h.2⟩
  --> ⊢ ∃ x, (∀ (w : Bool), … = tr (x w)) ∧ … = ↑(x true - x false)
  refine ⟨_, fun w => .trans ?_ (f 0 (shutT (σ k) w (l k) (r k))).2, .trans (.trans ?_ (f (meterL (l k) (r k)) 0).1) ?_⟩
  --> w : Bool
  --> ⊢ … = ∑ s, (∏ k_1, update (fun j t => tr (shutT (σ j) (z j) (l j) (r j) t)) k (fun t => tr (shutT (σ k) w (l k) (r k) t)) k_1 (s k_1)) * g s
  · simp only [← tr_prod]; congr! 3 with s _ j; /-> s : Fin n → Bool;  a✝¹ : s ∈ univ;  j : Fin n;  a✝ : j ∈ univ  ⊢ tr (shutT (σ j) (update z k w j) (l j) (r j) (s j)) = update … k … j (s j) -/ by_cases e : j = k <;> simp [e]
  --> ⊢ … = ∑ s, (∏ k_1, update (fun j t => shutter (z j).toNat (l j).toNat (r j).toNat ↑t) k (meterL (l k) (r k)) k_1 (s k_1)) * v s
  · congr! 3 with s _ j; /-> s : Fin n → P;  a✝¹ : s ∈ univ;  j : Fin n;  a✝ : j ∈ univ  ⊢ (if j = k then meterL (l j) (r j) (s j) else shutL (z j) (l j) (r j) (s j)) = update … k (meterL (l k) (r k)) j (s j) -/ by_cases e : j = k <;> simp [e, shutL]
  · fact h (f_close F.out _ (l k).toNat_lt _ (r k).toNat_lt).2 _ (σ k).toNat_lt p (by omega)
    --> h : ∑ i, ∑ i_1, meter (l k).toNat (r k).toNat ↑i * (iota (σ k).toNat ↑i ↑i_1 * point 9 p ↑i_1) = ↑(if (l k).toNat = (σ k).toNat ∨ (r k).toNat = (σ k).toNat then 0 else 2 * if (σ k).toNat = 0 then p - 6 else 4 - p)
    --> ⊢ (long)
    simp only [meterL, Finset.mul_sum, mul_one, h, ← add_assoc, min_add_add_right, add_sub_add_right_eq_sub]
    clear * - hp
    --> v : (Fin n✝ → P) → ℝ;  g : (Fin n✝ → Bool) → Tr  ⊢ (long)
    norm_cast
    cases σ k <;> cases l k <;> cases r k <;> decide +revert +kernel

def link (x y : Fin (n + 1) → Bool) : ℤ := ∑ k, kk 4 (x k) (y k.rev) + ∑ k : Fin n, kk 4 (x k.succ) (y k.rev.succ)

omit F in
lemma trop_row (τ t s : Fin n → Bool) (b a) : endT b ⬝ᵥ chain (fun k => msU (MT (τ k)) ST (t k) (s k)) *ᵥ endT a =
    tr (∑ k, kk 11 (τ k) (t k) + link (Fin.cons b s) (mir id (Fin.snoc t a))) := by
  simp only [link, mir, id, Fin.rev_succ, Fin.rev_rev, Fin.snoc_castSucc, Fin.cons_succ]
  --> ⊢ … = tr (∑ k, kk 11 (τ k) (t k) + (∑ x, kk 4 (Fin.cons b s x) (Fin.snoc t a x) + ∑ x, kk 4 (s x) (t x)))
  induction n generalizing b with
  --> τ t s : Fin 0 → Bool
  | zero => simp [dotProduct, endT, tr_mul, tr_add, tr_inj]; /-> ⊢ min (kk 4 b true + kk 4 a true) (kk 4 b false + kk 4 a false) = kk 4 b (Fin.snoc t a 0) -/ decide +revert
  | succ n ih =>
    --> ih : ∀ (τ t s : Fin n → Bool) (b : Bool), endT b ⬝ᵥ (chain fun k => msU (MT (τ k)) ST (t k) (s k)) *ᵥ endT a = tr (∑ k, kk 11 (τ k) (t k) + (∑ x, kk 4 (Fin.cons b s x) (Fin.snoc t a x) + ∑ x, kk 4 (s x) (t x)))
    --> τ t s : Fin (n + 1) → Bool
    have this (b τ t s) : endT b ᵥ* msU (MT τ) ST t s = tr (kk 11 τ t + kk 4 b t + kk 4 s t) • endT s := by
      ext e; simp [vecMul, dotProduct, endT, msU, MT, ST, tr_mul, tr_add, tr_inj]; clear * -; /-> e : Bool  ⊢ min (kk 4 b true + min (kk 11 τ t + kk 4 t true + kk 4 t true + (kk 4 true s + kk 4 e s)) (kk 11 τ t + kk 4 t true + kk 4 t false + (kk 4 false s + kk 4 e s))) (kk 4 b false + min (kk 11 τ t + kk 4 t false + kk 4 t true + (kk 4 true s + kk 4 e s)) (kk 11 τ t + kk 4 t false + kk 4 t false + (kk 4 false s + kk 4 e s))) = kk 11 τ t + kk 4 b t + kk 4 s t + kk 4 s e -/ decide +revert
    rw [chain_succ, ← mulVec_mulVec, dotProduct_mulVec, this, smul_dotProduct, ih, smul_eq_mul, tr_mul, tr_inj]
    --> ⊢ kk 11 (τ 0) (t 0) + kk 4 b (t 0) + kk 4 (s 0) (t 0) + (∑ k, kk 11 (τ k.succ) (t k.succ) + (∑ x, kk 4 (Fin.cons (s 0) (fun k => s k.succ) x) (Fin.snoc (fun k => t k.succ) a x) + ∑ x, kk 4 (s x.succ) (t x.succ))) = ∑ k, kk 11 (τ k) (t k) + …
    cases t using Fin.consCases
    --> ⊢ kk 11 (τ 0) (Fin.cons x₀✝ x✝ 0) + kk 4 b (Fin.cons x₀✝ x✝ 0) + kk 4 (s 0) (Fin.cons x₀✝ x✝ 0) + (∑ k, kk 11 (τ k.succ) (Fin.cons x₀✝ x✝ k.succ) + (∑ x, kk 4 … (Fin.snoc (fun k => Fin.cons x₀✝ x✝ k.succ) a x) + ∑ x, kk 4 (s x.succ) (Fin.cons x₀✝ x✝ x.succ))) = ∑ k, kk 11 (τ k) (Fin.cons x₀✝ x✝ k) + (∑ x, kk 4 (Fin.cons b s x) (Fin.snoc (Fin.cons x₀✝ x✝) a x) + ∑ x, kk 4 (s x) (Fin.cons x₀✝ x✝ x))
    simp only [← Fin.cons_snoc_eq_snoc_cons, Fin.sum_univ_succ, Fin.cons_zero, Fin.cons_succ]; /-> ⊢ kk 11 (τ 0) x₀✝ + kk 4 b x₀✝ + kk 4 (s 0) x₀✝ + (∑ x, kk 11 (τ x.succ) (x✝ x) + (kk 4 (s 0) (Fin.snoc (fun k => x✝ k) a 0) + ∑ x, kk 4 (s x.succ) (Fin.snoc (fun k => x✝ k) a x.succ) + ∑ x, kk 4 (s x.succ) (x✝ x))) = kk 11 (τ 0) x₀✝ + ∑ x, kk 11 (τ x.succ) (x✝ x) + (kk 4 b x₀✝ + (kk 4 (s 0) (Fin.snoc x✝ a 0) + ∑ i, kk 4 (s i.succ) (Fin.snoc x✝ a i.succ)) + (kk 4 (s 0) x₀✝ + ∑ x, kk 4 (s x.succ) (x✝ x))) -/ ring

def MF (s : Bool) (t : P) (e f : E) : ℝ := Mt s.toNat t e f
def SF (e f : E) (t : P) : ℝ := St e f t
def withWall (b : Bool) (v : (Fin n → P) → ℝ) (s : Fin (n + 1) → P) : ℝ := ice b.toNat (s 0) * v (Fin.tail s)

omit F in
lemma mir_cons {ι} (T : ι → ι) (a) (s : Fin n → ι) : mir T (Fin.cons a s) = Fin.snoc (mir T s) (T a) := by
  funext k; /-> k : Fin (n + 1)  ⊢ mir T (Fin.cons a s) k = Fin.snoc (mir T s) (T a) k -/ cases k using Fin.lastCases <;> simp [mir, Fin.rev_castSucc]

lemma wall_row {n} (v : (Fin n → P) → ℝ) (τ : Fin n → Bool) (b a) : withWall a (rowMap (fun k => msU (ML (τ k)) SL) (srcL b) (lidL a) v ∘ mir Ts) =
    rowMap (fun k => smU (MF (Fin.snoc (α := fun _ => Bool) τ a k)) SF) (Pi.single 22 1) (Pi.single 21 1) (withWall b v) ∘ mir Ts := by
  obtain ⟨w1, w2⟩ := f_wall F.out
  --> w1 : ∀ s < 2, ∀ t < 34, ∀ e < 23, Mt s t 22 e = 0 ∧ Mt s t e 22 = 0 ∧ St 21 e t = 0 ∧ St e 21 t = 0
  --> w2 : ∀ s < 2, ∀ e < 21, ∑ t ∈ range 34, St 22 e t * ice s t = point 4 (5 * s) e ∧ ∀ t < 34, Mt s t e 21 = ice s (tws t) * lid 4 s e
  have w (s : Bool) (t : P) (e : E) := w1 _ s.toNat_lt t t.2 e e.2
  --> w : ∀ (s : Bool) (t : P) (e : E), Mt s.toNat (↑t) 22 ↑e = 0 ∧ Mt s.toNat (↑t) (↑e) 22 = 0 ∧ St 21 ↑e ↑t = 0 ∧ St (↑e) 21 ↑t = 0
  have c (τ t s e f) : ∑ g, SF e g s * MF τ t g f = ∑ g : D 4, St e g s * Mt τ.toNat t g f := by
    rw [Fin.sum_univ_castSucc, Fin.sum_univ_castSucc]
    --> ⊢ ∑ i, SF e i.castSucc.castSucc s * MF τ t i.castSucc.castSucc f + SF e (Fin.last 21).castSucc s * MF τ t (Fin.last 21).castSucc f + SF e (Fin.last 22) s * MF τ t (Fin.last 22) f = …
    simp [SF, MF, w τ t f, w τ s e]; /-> ⊢ ∑ i, St ↑e ↑i ↑s * Mt τ.toNat ↑t ↑i ↑f = ∑ g, St ↑e ↑g ↑s * Mt τ.toNat ↑t ↑g ↑f -/ rfl
  have k (x y e) (t s : Fin n → P) : (chain (fun k => smU (MF (Fin.snoc (α := fun _ => Bool) τ a k)) SF (Fin.snoc (α := fun _ => P) t x k) (Fin.cons (α := fun _ => P) y s k)) *ᵥ Pi.single 21 1) e =
      ice a.toNat (Ts x) * ∑ g : D 4, St e g y * (chain (fun k => msU (ML (τ k)) SL (t k) (s k)) *ᵥ lidL a) g := by
    clear v
    induction n generalizing y e with
    --> τ : Fin 0 → Bool;  t s : Fin 0 → P
    | zero => simp [chain_succ, smU, c, fun g : D 4 => (w2 _ a.toNat_lt g g.2).2 x x.2, Ts_val, Fin.snoc_zero, lidL]; /-> ⊢ ∑ x_1, St ↑e ↑x_1 ↑y * (ice a.toNat (tws ↑x) * lid 4 a.toNat ↑x_1) = ice a.toNat (tws ↑x) * ∑ x, St ↑e ↑x ↑y * lid 4 a.toNat ↑x -/ sums 0
    | succ n ih =>
      --> ih : ∀ (τ : Fin n → Bool) (y : P) (e : E) (t s : Fin n → P), ((chain fun k => smU (MF (Fin.snoc τ a k)) SF (Fin.snoc t x k) (Fin.cons y s k)) *ᵥ Pi.single 21 1) e = ice a.toNat ↑(Ts x) * ∑ g, St ↑e ↑g ↑y * ((chain fun k => msU (ML (τ k)) SL (t k) (s k)) *ᵥ lidL a) g
      --> τ : Fin (n + 1) → Bool;  t s : Fin (n + 1) → P
      cases t using Fin.consCases; cases τ using Fin.consCases; cases s using Fin.consCases with | _ z s => ?_
      --> z : P;  s : Fin n → P
      --> ⊢ ((chain fun k => smU (MF (Fin.snoc (Fin.cons x₀✝ x✝) a k)) SF (Fin.snoc (Fin.cons x₀✝¹ x✝¹) x k) (Fin.cons y (Fin.cons z s) k)) *ᵥ Pi.single 21 1) e = ice a.toNat ↑(Ts x) * ∑ g, St ↑e ↑g ↑y * ((chain fun k => msU (ML (Fin.cons x₀✝ x✝ k)) SL (Fin.cons x₀✝¹ x✝¹ k) (Fin.cons z s k)) *ᵥ lidL a) g
      rw [chain_succ, chain_succ (fun k => msU _ _ _ _)]
      simp only [← Fin.cons_snoc_eq_snoc_cons, Fin.cons_zero, Fin.cons_succ, ← mulVec_mulVec, show ∀ (M S) (t s : P) (v : E → ℝ) e, (smU M S t s *ᵥ v) e = ∑ f, smU M S t s e f * v f by intros; /-> M✝ : P → E → E → ℝ;  S✝ : E → E → P → ℝ;  v✝ : E → ℝ  ⊢ (smU M✝ S✝ t✝ s✝ *ᵥ v✝) e✝ = ∑ f, smU M✝ S✝ t✝ s✝ e✝ f * v✝ f -/ rfl,
        show ∀ (M S) (t s : P) (v : D 4 → ℝ) e, (msU M S t s *ᵥ v) e = ∑ f, msU M S t s e f * v f by intros; rfl, ih]
      --> ⊢ ∑ x_1, smU (MF x₀✝) SF x₀✝¹ y e x_1 * (ice a.toNat ↑(Ts x) * ∑ g, St ↑x_1 ↑g ↑z * ((chain fun k => msU (ML (x✝ k)) SL (x✝¹ k) (s k)) *ᵥ lidL a) g) = ice a.toNat ↑(Ts x) * ∑ x, St ↑e ↑x ↑y * ∑ f, msU (ML x₀✝) SL x₀✝¹ z x f * ((chain fun k => msU (ML (x✝ k)) SL (x✝¹ k) (s k)) *ᵥ lidL a) f
      generalize chain _ *ᵥ lidL a = u
      --> u : D 4 → ℝ
      --> ⊢ ∑ x_1, smU (MF x₀✝) SF x₀✝¹ y e x_1 * (ice a.toNat ↑(Ts x) * ∑ g, St ↑x_1 ↑g ↑z * u g) = ice a.toNat ↑(Ts x) * ∑ x, St ↑e ↑x ↑y * ∑ f, msU (ML x₀✝) SL x₀✝¹ z x f * u f
      rw [Fin.sum_univ_castSucc, Fin.sum_univ_castSucc]
      --> ⊢ ∑ i, smU (MF x₀✝) SF x₀✝¹ y e i.castSucc.castSucc * (ice a.toNat ↑(Ts x) * ∑ g, St ↑i.castSucc.castSucc ↑g ↑z * u g) + smU (MF x₀✝) SF x₀✝¹ y e (Fin.last 21).castSucc * (ice a.toNat ↑(Ts x) * ∑ g, St ↑(Fin.last 21).castSucc ↑g ↑z * u g) + smU (MF x₀✝) SF x₀✝¹ y e (Fin.last 22) * (ice a.toNat ↑(Ts x) * ∑ g, St ↑(Fin.last 22) ↑g ↑z * u g) = …
      simp [smU, msU, c, fun (s : Bool) (t : P) (e : D 4) => w1 _ s.toNat_lt t t.2 e (D_lt e), fun e : D 4 => w1 0 two_pos z z.2 e (D_lt e), ML, SL]
      --> ⊢ ∑ x_1, (∑ x, St ↑e ↑x ↑y * Mt x₀✝.toNat ↑x₀✝¹ ↑x ↑x_1) * (ice a.toNat ↑(Ts x) * ∑ x, St ↑x_1 ↑x ↑z * u x) = ice a.toNat ↑(Ts x) * ∑ x, St ↑e ↑x ↑y * ∑ f, (∑ g, Mt x₀✝.toNat ↑x₀✝¹ ↑x ↑g * St ↑g ↑f ↑z) * u f
      change ∑ _ : D 4, _ = _
      sums 2 1 0
  ext t
  --> t : Fin (n + 1) → P  ⊢ withWall a … t = (… ∘ mir Ts) t
  cases t using Fin.consCases
  --> x₀✝ : P;  x✝ : Fin n → P  ⊢ withWall a … (Fin.cons x₀✝ x✝) = … (Fin.cons x₀✝ x✝)
  simp only [withWall, rowMap, comp_def, mir_cons, sum_cons_eq, single_one_dotProduct, k, Ts_inv _, Fin.cons_zero, Fin.tail_cons]
  --> ⊢ ice a.toNat ↑x₀✝ * ∑ x, srcL b ⬝ᵥ (chain fun k => msU (ML (τ k)) SL (mir Ts x✝ k) (x k)) *ᵥ lidL a * v x = ∑ x, ∑ x_1, (ice a.toNat ↑x₀✝ * ∑ g, St ↑22 ↑g ↑x * ((chain fun k => msU (ML (τ k)) SL (mir Ts x✝ k) (x_1 k)) *ᵥ lidL a) g) * (ice b.toNat ↑x * v x_1)
  simp only [dotProduct, srcL, ← fun g : D 4 => (w2 _ b.toNat_lt g g.2).1, sum_range, show (22 : E).1 = 22 from rfl]
  --> ⊢ ice a.toNat ↑x₀✝ * ∑ x, (∑ x_1, (∑ i, St 22 ↑x_1 ↑i * ice b.toNat ↑i) * (… *ᵥ lidL a) x_1) * v x = ∑ x, ∑ x_1, (ice a.toNat ↑x₀✝ * ∑ x_2, St 22 ↑x_2 ↑x * … x_2) * (ice b.toNat ↑x * v x_1)
  sums 2 0 0

end RF
end
end

section -- R.Gen

/-! Written by gen/mc.py. -/
noncomputable section
namespace RF
def ap (f : ℕ → ℕ → ℕ → ℕ → ℕ → ℕ → ℕ → ℕ → ℕ → ℕ → ℕ → ℕ → ℕ → ℕ → ℕ → ℕ → ℕ → ℕ → ℕ → ℕ → ℕ → ℕ → ℕ → ℕ → ℕ → ℕ → ℕ → ℕ → ℕ → ℕ → ℕ → ℕ → ℕ) (r : Fin 32 → ℕ) : ℕ := f (r 0) (r 1) (r 2) (r 3) (r 4) (r 5) (r 6) (r 7) (r 8) (r 9) (r 10) (r 11) (r 12) (r 13) (r 14) (r 15) (r 16) (r 17) (r 18) (r 19) (r 20) (r 21) (r 22) (r 23) (r 24) (r 25) (r 26) (r 27) (r 28) (r 29) (r 30) (r 31)
def run (k j : ℕ) (d : Chance.Draw) (s x : ℕ) : (Fin 32 → ℕ) → ℕ := if k = 0 then ap (Numerics.run0 j d s x) else if k = 1 then ap (Numerics.run1 j d s x) else if k = 2 then ap (Numerics.run2 j d s x) else if k = 3 then ap (Numerics.run3 j d s x) else if k = 4 then ap (Numerics.run4 j d s x) else if k = 5 then ap (Numerics.run5 j d s x) else if k = 6 then ap (Numerics.run6 j d s x) else if k = 7 then ap (Numerics.run7 j d s x) else if k = 8 then ap (Numerics.run8 j d s x) else if k = 9 then ap (Numerics.run9 j d s x) else 0
def pieces : List (List (List (ℕ × ℕ × ℕ × ℕ))) := [[[], [(0, 0, 5, 13)], [(0, 5, 2, 14), (0, 7, 1, 17)], [(0, 8, 3, 14)], [(0, 11, 2, 15)],… (a table of numbers)
def pcs (k u : ℕ) := (pieces.getD k []).getD u []
lemma pcs_eq : (pcs 0 (0 : Fin 32) = [] ∧ pcs 0 (1 : Fin 32) = [(0, 0, 5, 13)] ∧ pcs 0 (2 : Fin 32) = [(0, 5, 2, 14), (0, 7, 1, 17)] ∧ pcs 0 (3 : Fin 32) = [(0, 8, 3, 14)] ∧ pcs 0 (4 : Fin 32) = [(0, 11, 2, 15)] ∧ pcs 0 (5 : Fin 32) = [] ∧ pcs 0 (6 : Fin 32) = [] ∧ pcs 0 (7 : Fin 32) = [] ∧ pcs 0 (8 : Fin 32) = [] ∧ pcs 0 (9 : Fin 32) = [] ∧ pcs 0 (10 : Fin 32) = [] ∧ pcs 0 (11 : Fin 32) = [] ∧ pcs 0 (12 : Fin 32) = [] ∧ pcs 0 (13 : Fin 32) = [] ∧ pcs 0 (14 : Fin 32) = [] ∧ pcs 0 (15 : Fin 32) = [] ∧ pcs 0 (16 : Fin 32) = [] ∧ pcs 0 (17 : Fin 32) = [] ∧ pcs 0 (18 : Fin 32) = [] ∧ pcs 0 (19 : F … (11143 more characters)
lemma pow_eq : 2 ^ 0 = 1 ∧ 2 ^ 1 = 2 ∧ 2 ^ 2 = 4 ∧ 2 ^ 3 = 8 ∧ 2 ^ 4 = 16 ∧ 2 ^ 5 = 32 ∧ 2 ^ 6 = 64 ∧ 2 ^ 7 = 128 ∧ 2 ^ 8 = 256 ∧ 2 ^ 9 = 512 ∧ 2 ^ 10 = 1024 ∧ 2 ^ 11 = 2048 ∧ 2 ^ 12 = 4096 ∧ 2 ^ 13 = 8192 ∧ 2 ^ 14 = 16384 ∧ 2 ^ 15 = 32768 ∧ 2 ^ 16 = 65536 ∧ 2 ^ 17 = 131072 ∧ 2 ^ 18 = 262144 ∧ 2 ^ 19 = 524288 ∧ 2 ^ 20 = 1048576 ∧ 2 ^ 21 = 2097152 ∧ 2 ^ 22 = 4194304 ∧ 2 ^ 23 = 8388608 ∧ 2 ^ 24 = 16777216 ∧ 2 ^ 25 = 33554432 ∧ 2 ^ 26 = 67108864 ∧ 2 ^ 27 = 134217728 ∧ 2 ^ 28 = 268435456 ∧ 2 ^ 29 = 536870912 ∧ 2 ^ 30 = 1073741824 ∧ 2 ^ 31 = 2147483648 ∧ 2 ^ 32 = 4294967296 ∧ 2 ^ 33 = 8589934592 ∧ 2 ^ 34 = 17179869184 ∧ 2 ^ 35 = 34359738368 ∧ 2 ^ 36 = 68719476736 ∧ 2 ^ 37 = 137438953472 ∧ 2 ^ 38 = 274877906944 ∧ 2 ^ 39 = 549755813888 ∧ 2 ^ 40 = 1099511627776 ∧ 2 ^ 41 = 2199023255552 ∧ 2 ^ 42 = 4398046511104 ∧ 2 ^ 43 = 8796093022208 ∧ 2 ^ 44 = 17592186044416 ∧ 2 ^ 45 = 35184372088832 ∧ 2 ^ 46 = 70368744177664 ∧ 2 ^ 47 = 140737488355328 ∧ 2 ^ 48 = 281474976710656 ∧ 2 ^ 49 = 562949953421312 ∧ 2 ^ 50 = 1125899906842624 ∧ 2 ^ 51 = 2251799813685248 ∧ 2 ^ 52 = 4503599627370496 ∧ 2 ^ 53 = 9007199254740992 ∧ 2 ^ 54 = 18014398509481984 ∧ 2 ^ 55 = 36028797018963968 ∧ 2 ^ 56 = 72057594037927936 ∧ 2 ^ 57 = 144115188075855872 ∧ 2 ^ 58 = 288230376151711744 ∧ 2 ^ 59 = 576460752303423488 ∧ 2 ^ 60 = 1152921504606846976 ∧ 2 ^ 61 = 2305843009213693952 ∧ 2 ^ 62 = 4611686018427387904 ∧ 2 ^ 63 = 9223372036854775808 := by simp
macro "unfold_run" : tactic => `(tactic| first | rw [Numerics.run0] | rw [Numerics.run1] | rw [Numerics.run2] | rw [Numerics.run3] | rw [Numerics.run4] | rw [Numerics.run5] | rw [Numerics.run6] | rw [Numerics.run7] | rw [Numerics.run8] | rw [Numerics.run9])

end RF
end
end

section -- R.Ising

/-! Minimum cuts on a 4-regular graph. A broken bond costs 5, a free site has field ±12 and a pinned one ±20. -/
noncomputable section
namespace RF
open Finset Function

class Grid (V : Type) where
  nb : V → Fin 4 → V
  nb_nb : ∀ x j, nb (nb x j) j.rev = x
  nb_ne : ∀ x j, nb x j ≠ x
  nb_inj : ∀ x i j, nb x i = nb x j ↔ i = j
export Grid (nb nb_nb nb_ne nb_inj)

variable {V : Type} [Fintype V] [DecidableEq V] [Grid V]

def fld (c : ℤ) (s : Bool) : ℤ := if s then max 0 (-c) else max 0 c
def bd (a b : Bool) : ℤ := if a && !b then 5 else 0
def df (a b : Bool) : ℤ := if a = b then 0 else 5
def cutOf (σ : V → Bool) : ℤ := ∑ j, ∑ x, bd (σ x) (σ (nb x j))
def cost (c : V → ℤ) (σ : V → Bool) : ℤ := ∑ x, fld (c x) (σ x) + cutOf σ
def G (c : V → ℤ) : ℤ := univ.inf' univ_nonempty (cost c)
def pin (s : Bool) : ℤ := if s then 20 else -20
def free (s : Bool) : ℤ := if s then 12 else -12

lemma G_le (c : V → ℤ) (σ) : G c ≤ cost c σ := inf'_le _ (mem_univ _)

lemma cost_field (c : V → ℤ) (σ x a) :
    cost (update c x a) σ = cost c σ + fld a (σ x) - fld (c x) (σ x) := by
  have : ∑ y, (fld (update c x a y) (σ y) - fld (c y) (σ y)) = _ := Fintype.sum_eq_single x (by simp +contextual)
  --> this : ∑ y, (fld (update c x a y) (σ y) - fld (c y) (σ y)) = fld (update c x a x) (σ x) - fld (c x) (σ x)
  simp only [sum_sub_distrib, update_self] at this
  --> this : ∑ x_1, fld (update c x a x_1) (σ x_1) - ∑ x, fld (c x) (σ x) = fld a (σ x) - fld (c x) (σ x)
  unfold cost; /-> ⊢ ∑ x_1, fld (update c x a x_1) (σ x_1) + cutOf σ = ∑ x, fld (c x) (σ x) + cutOf σ + fld a (σ x) - fld (c x) (σ x) -/ omega

lemma cost_spin (c : V → ℤ) (σ x s) : cost c (update σ x s) = cost c σ + fld (c x) s - fld (c x) (σ x) +
    ∑ j, (df s (σ (nb x j)) - df (σ x) (σ (nb x j))) := by
  have h1 : ∑ y, (fld (c y) (update σ x s y) - fld (c y) (σ y)) = _ := Fintype.sum_eq_single x (by simp +contextual)
  --> h1 : ∑ y, (fld (c y) (update σ x s y) - fld (c y) (σ y)) = fld (c x) (update σ x s x) - fld (c x) (σ x)
  have h2 (j : Fin 4) : ∑ y, (bd (update σ x s y) (update σ x s (nb y j)) - bd (σ y) (σ (nb y j))) = _ :=
    Fintype.sum_eq_add x (nb x j.rev) (nb_ne _ _).symm fun y hy => by
      --> j : Fin 4;  y : V;  hy : y ≠ x ∧ y ≠ nb x j.rev
      --> ⊢ bd (update σ x s y) (update σ x s (nb y j)) - bd (σ y) (σ (nb y j)) = 0
      have : nb y j ≠ x := by rintro rfl; /-> h1 : ∑ y_1, (fld (c y_1) (update σ (nb y j) s y_1) - fld (c y_1) (σ y_1)) = fld (c (nb y j)) (update σ (nb y j) s (nb y j)) - fld (c (nb y j)) (σ (nb y j));  hy : y ≠ nb y j ∧ y ≠ nb (nb y j) j.rev  ⊢ False -/ simp [nb_nb] at hy
      simp [this, hy.1]
  --> h2 : ∀ (j : Fin 4), ∑ y, (bd (update σ x s y) (update σ x s (nb y j)) - bd (σ y) (σ (nb y j))) = bd (update σ x s x) (update σ x s (nb x j)) - bd (σ x) (σ (nb x j)) + (bd (update σ x s (nb x j.rev)) (update σ x s (nb (nb x j.rev) j)) - bd (σ (nb x j.rev)) (σ (nb (nb x j.rev) j)))
  have h3 (j : Fin 4) : nb (nb x j.rev) j = x := by simpa using nb_nb x j.rev
  have h4 : ∀ a b, df a b = bd a b + bd b a := by decide
  simp only [sum_sub_distrib, update_self, h3, update_of_ne (nb_ne _ _)] at h1 h2
  --> h1 : ∑ x_1, fld (c x_1) (update σ x s x_1) - ∑ x, fld (c x) (σ x) = fld (c x) s - fld (c x) (σ x)
  --> h2 : ∀ (j : Fin 4), ∑ x_1, bd (update σ x s x_1) (update σ x s (nb x_1 j)) - ∑ x, bd (σ x) (σ (nb x j)) = bd s (σ (nb x j)) - bd (σ x) (σ (nb x j)) + (bd (σ (nb x j.rev)) s - bd (σ (nb x j.rev)) (σ x))
  have h5 := Fintype.sum_congr _ _ h2
  --> h5 : ∑ a, (∑ x_1, bd (update σ x s x_1) (update σ x s (nb x_1 a)) - ∑ x, bd (σ x) (σ (nb x a))) = ∑ a, (bd s (σ (nb x a)) - bd (σ x) (σ (nb x a)) + (bd (σ (nb x a.rev)) s - bd (σ (nb x a.rev)) (σ x)))
  simp only [cost, cutOf, Fin.sum_univ_four, h4, Fin.reduceRev] at h5 ⊢
  omega

lemma exists_min (c : V → ℤ) : ∃ σ, cost c σ = G c ∧ ∀ x s, c x = pin s → σ x = s := by
  suffices ∀ T : Finset V, ∃ σ, cost c σ = G c ∧ ∀ x ∈ T, ∀ s, c x = pin s → σ x = s by simpa using this univ
  intro T
  --> T : Finset V
  induction T using Finset.induction with
  --> ⊢ ∃ σ, cost c σ = G c ∧ ∀ x ∈ ∅, ∀ (s : Bool), c x = pin s → σ x = s
  | empty => obtain ⟨σ, -, h⟩ := exists_mem_eq_inf' univ_nonempty (cost c); /-> σ : V → Bool;  h : univ.inf' ⋯ (cost c) = cost c σ -/ exact ⟨σ, h.symm, by simp⟩
  | insert x T hx ih =>
    --> x : V;  hx : x ∉ T;  ih : ∃ σ, cost c σ = G c ∧ ∀ x ∈ T, ∀ (s : Bool), c x = pin s → σ x = s
    --> ⊢ ∃ σ, cost c σ = G c ∧ ∀ x_1 ∈ insert x T, ∀ (s : Bool), c x_1 = pin s → σ x_1 = s
    obtain ⟨σ, h1, h2⟩ := ih
    --> σ : V → Bool;  h1 : cost c σ = G c;  h2 : ∀ x ∈ T, ∀ (s : Bool), c x = pin s → σ x = s
    by_cases h : ∃ s, c x = pin s
    --> h : ∃ s, c x = pin s
    · obtain ⟨s, h⟩ := h
      --> s : Bool;  h : c x = pin s
      refine ⟨update σ x s, le_antisymm ?_ (G_le _ _), by grind [pin]⟩
      --> ⊢ cost c (update σ x s) ≤ G c
      rw [cost_spin, h, Fin.sum_univ_four, h1, add_sub_assoc, add_assoc, add_le_iff_nonpos_right]
      --> ⊢ fld (pin s) s - fld (pin s) (σ x) + (df s (σ (nb x 0)) - df (σ x) (σ (nb x 0)) + (df s (σ (nb x 1)) - df (σ x) (σ (nb x 1))) + (df s (σ (nb x 2)) - df (σ x) (σ (nb x 2))) + (df s (σ (nb x 3)) - df (σ x) (σ (nb x 3)))) ≤ 0
      cases s <;> cases σ x <;> cases σ (nb x 0) <;> cases σ (nb x 1) <;> cases σ (nb x 2) <;> cases σ (nb x 3) <;> decide
    --> h : ¬∃ s, c x = pin s
    · exact ⟨σ, h1, by grind⟩

lemma G_swap {a b c d : V → ℤ} (α β σ τ : V → Bool)
    (h1 : ∀ x, fld (a x) (α x) + fld (b x) (β x) ≤ fld (c x) (σ x) + fld (d x) (τ x))
    (h2 : ∀ x j, bd (α x) (α (nb x j)) + bd (β x) (β (nb x j)) ≤ bd (σ x) (σ (nb x j)) + bd (τ x) (τ (nb x j))) :
    G a + G b ≤ cost c σ + cost d τ := by
  have h1 := sum_le_sum (s := univ) fun x _ => h1 x
  --> h1 : ∑ i, (fld (a i) (α i) + fld (b i) (β i)) ≤ ∑ i, (fld (c i) (σ i) + fld (d i) (τ i))
  have h2 := sum_le_sum (s := univ) fun j _ => sum_le_sum (s := univ) fun x _ => h2 x j
  --> h2 : ∑ i, ∑ i_1, (bd (α i_1) (α (nb i_1 i)) + bd (β i_1) (β (nb i_1 i))) ≤ ∑ i, ∑ i_1, (bd (σ i_1) (σ (nb i_1 i)) + bd (τ i_1) (τ (nb i_1 i)))
  have h3 := add_le_add (G_le a α) (G_le b β)
  --> h3 : G a + G b ≤ cost a α + cost b β
  simp only [sum_add_distrib, cost, cutOf] at *
  --> h3 : G a + G b ≤ ∑ x, fld (a x) (α x) + ∑ j, ∑ x, bd (α x) (α (nb x j)) + (∑ x, fld (b x) (β x) + ∑ j, ∑ x, bd (β x) (β (nb x j)))
  --> h1 : ∑ x, fld (a x) (α x) + ∑ x, fld (b x) (β x) ≤ ∑ x, fld (c x) (σ x) + ∑ x, fld (d x) (τ x)
  --> h2 : ∑ x, ∑ x_1, bd (α x_1) (α (nb x_1 x)) + ∑ x, ∑ x_1, bd (β x_1) (β (nb x_1 x)) ≤ ∑ x, ∑ x_1, bd (σ x_1) (σ (nb x_1 x)) + ∑ x, ∑ x_1, bd (τ x_1) (τ (nb x_1 x))
  --> ⊢ G a + G b ≤ ∑ x, fld (c x) (σ x) + ∑ j, ∑ x, bd (σ x) (σ (nb x j)) + (∑ x, fld (d x) (τ x) + ∑ j, ∑ x, bd (τ x) (τ (nb x j)))
  omega

lemma G_four (a b c d : V → ℤ) (h : ∀ x, a x ≤ b x ∧ (a x = c x ∧ b x = d x ∨ a x = d x ∧ b x = c x)) :
    G a + G b ≤ G c + G d := by
  obtain ⟨σ, h1, -⟩ := exists_min c
  --> σ : V → Bool;  h1 : cost c σ = G c
  obtain ⟨τ, h2, -⟩ := exists_min d
  --> τ : V → Bool;  h2 : cost d τ = G d
  rw [← h1, ← h2]
  --> ⊢ G a + G b ≤ cost c σ + cost d τ
  refine G_swap (fun x => σ x && τ x) (fun x => σ x || τ x) σ τ (fun x => ?_) fun x j => ?_
  --> x : V  ⊢ fld (a x) (σ x && τ x) + fld (b x) (σ x || τ x) ≤ fld (c x) (σ x) + fld (d x) (τ x)
  · have := h x
    --> this : a x ≤ b x ∧ (a x = c x ∧ b x = d x ∨ a x = d x ∧ b x = c x)
    cases σ x <;> cases τ x <;> simp [fld] <;> omega
  --> x : V;  j : Fin 4
  --> ⊢ bd (σ x && τ x) (σ (nb x j) && τ (nb x j)) + bd (σ x || τ x) (σ (nb x j) || τ (nb x j)) ≤ bd (σ x) (σ (nb x j)) + bd (τ x) (τ (nb x j))
  · cases σ x <;> cases τ x <;> cases σ (nb x j) <;> cases τ (nb x j) <;> decide

lemma G_markov (a b c d : V → ℤ) (I : V → Prop) (hi : ∀ x, I x → a x = c x ∧ b x = d x)
    (ho : ∀ x, ¬ I x → a x = d x ∧ b x = c x) (hl : ∀ x j, ¬ I x → I (nb x j) → ∃ s, c x = pin s ∧ d x = pin s) :
    G a + G b ≤ G c + G d := by
  classical
  obtain ⟨σ, h1, p1⟩ := exists_min c
  --> σ : V → Bool;  h1 : cost c σ = G c;  p1 : ∀ (x : V) (s : Bool), c x = pin s → σ x = s
  obtain ⟨τ, h2, p2⟩ := exists_min d
  --> τ : V → Bool;  h2 : cost d τ = G d;  p2 : ∀ (x : V) (s : Bool), d x = pin s → τ x = s
  rw [← h1, ← h2]
  --> ⊢ G a + G b ≤ cost c σ + cost d τ
  have e (x j) (h : ¬ I x) (k : I (nb x j)) : σ x = τ x := by
    obtain ⟨s, u, v⟩ := hl x j h k; /-> s : Bool;  u : c x = pin s;  v : d x = pin s -/ rw [p1 x s u, p2 x s v]
  refine G_swap (fun x => if I x then σ x else τ x) (fun x => if I x then τ x else σ x) σ τ (fun x => ?_) fun x j => ?_
  --> x : V
  --> ⊢ fld (a x) (if I x then σ x else τ x) + fld (b x) (if I x then τ x else σ x) ≤ fld (c x) (σ x) + fld (d x) (τ x)
  · by_cases h : I x <;> simp [h, hi, ho, add_comm]
  --> x : V;  j : Fin 4
  --> ⊢ bd (if I x then σ x else τ x) (if I (nb x j) then σ (nb x j) else τ (nb x j)) + bd (if I x then τ x else σ x) (if I (nb x j) then τ (nb x j) else σ (nb x j)) ≤ bd (σ x) (σ (nb x j)) + bd (τ x) (τ (nb x j))
  · have := e x j
    --> this : ¬I x → I (nb x j) → σ x = τ x
    have k := e (nb x j) j.rev
    --> k : ¬I (nb x j) → I (nb (nb x j) j.rev) → σ (nb x j) = τ (nb x j)
    rw [nb_nb] at k
    --> k : ¬I (nb x j) → I x → σ (nb x j) = τ (nb x j)
    by_cases h : I x <;> by_cases g : I (nb x j) <;> simp [h, g, this, k, add_comm]

lemma G_split (c : V → ℤ) (y s) :
    G c = min (G (update c y (pin s)) + fld (c y) s) (G (update c y (pin !s)) + fld (c y) !s) := by
  have z : ∀ s, fld (pin s) s = 0 := by decide
  have h (s) : G c ≤ G (update c y (pin s)) + fld (c y) s := by
    obtain ⟨σ, h1, h2⟩ := exists_min (update c y (pin s))
    --> σ : V → Bool;  h1 : cost (update c y (pin s)) σ = G (update c y (pin s))
    --> h2 : ∀ (x : V) (s_1 : Bool), update c y (pin s) x = pin s_1 → σ x = s_1
    simp [← h1, cost_field, h2 y s, z, G_le]
  obtain ⟨σ, h1, -⟩ := exists_min c
  --> σ : V → Bool;  h1 : cost c σ = G c
  have k := G_le (update c y (pin (σ y))) σ
  --> k : G (update c y (pin (σ y))) ≤ cost (update c y (pin (σ y))) σ
  rw [cost_field, z] at k
  --> k : G (update c y (pin (σ y))) ≤ cost c σ + 0 - fld (c y) (σ y)
  have := h s; have := h (!s)
  --> this✝ : G c ≤ G (update c y (pin s)) + fld (c y) s
  --> this : G c ≤ G (update c y (pin !s)) + fld (c y) !s
  rcases Bool.eq_or_eq_not (σ y) s with e | e <;> rw [e] at k <;> omega

def pen (s : Bool) (c : ℤ) : ℤ := if c = pin s then 10 else if c = free s then 2 else 0

lemma G_flip (c : V → ℤ) (x s) (hx : c x = pin s) :
    G c + ∑ j, pen s (c (nb x j)) ≤ G (update c x (pin !s)) + 20 := by
  have k (T : Finset (Fin 4)) (σ : V → Bool) (h : σ x = s) (hT : ∀ j ∈ T, c (nb x j) = free s ∧ σ (nb x j) = !s) :
      G c + ∑ _j ∈ T, 2 ≤ cost c σ := by
    induction T using Finset.induction generalizing σ with
    --> hT : ∀ j ∈ ∅, c (nb x j) = free s ∧ σ (nb x j) = !s  ⊢ G c + ∑ _j ∈ ∅, 2 ≤ cost c σ
    | empty => simpa using G_le c σ
    | insert j T hj ih =>
      --> j : Fin 4;  hj : j ∉ T
      --> ih : ∀ (σ : V → Bool), σ x = s → (∀ j ∈ T, c (nb x j) = free s ∧ σ (nb x j) = !s) → G c + ∑ _j ∈ T, 2 ≤ cost c σ
      --> hT : ∀ j_1 ∈ insert j T, c (nb x j_1) = free s ∧ σ (nb x j_1) = !s
      --> ⊢ G c + ∑ _j ∈ insert j T, 2 ≤ cost c σ
      have h1 := ih (update σ (nb x j) s) (by simp [(nb_ne x j).symm, h]) (by grind [nb_inj])
      --> h1 : G c + ∑ _j ∈ T, 2 ≤ cost c (update σ (nb x j) s)
      obtain ⟨h2, h3⟩ := hT j (by simp)
      --> h2 : c (nb x j) = free s;  h3 : σ (nb x j) = !s
      have h4 := single_le_sum (f := fun i => 5 - (df s (σ (nb (nb x j) i)) - df (!s) (σ (nb (nb x j) i))))
        (by grind [df]) (mem_univ j.rev)
      --> h4 : 5 - (df s (σ (nb (nb x j) j.rev)) - df (!s) (σ (nb (nb x j) j.rev))) ≤ ∑ x_1, (5 - (df s (σ (nb (nb x j) x_1)) - df (!s) (σ (nb (nb x j) x_1))))
      rw [cost_spin, h2, h3] at h1
      --> h1 : G c + ∑ _j ∈ T, 2 ≤ (cost c σ + fld (free s) s - fld (free s) !s) + ∑ j_1, (df s (σ (nb (nb x j) j_1)) - df (!s) (σ (nb (nb x j) j_1)))
      rw [sum_sub_distrib, nb_nb, h] at h4
      --> h4 : 5 - (df s s - df (!s) s) ≤ ∑ x, 5 - ∑ x_1, (df s (σ (nb (nb x j) x_1)) - df (!s) (σ (nb (nb x j) x_1)))
      rw [sum_insert hj]
      --> ⊢ G c + (2 + ∑ x ∈ T, 2) ≤ cost c σ
      have : fld (free s) s = 0 ∧ fld (free s) (!s) = 12 ∧ df s s - df (!s) s = -5 ∧ ∑ _i : Fin 4, (5 : ℤ) = 20 := by
        cases s <;> decide
      omega
  obtain ⟨σ, h1, h2⟩ := exists_min (update c x (pin !s))
  --> σ : V → Bool;  h1 : cost (update c x (pin !s)) σ = G (update c x (pin !s))
  --> h2 : ∀ (x_1 : V) (s_1 : Bool), update c x (pin !s) x_1 = pin s_1 → σ x_1 = s_1
  have h3 := k {j | c (nb x j) = free s ∧ σ (nb x j) = !s} (update σ x s) (by simp) (by simp [nb_ne])
  --> h3 : G c + ∑ _j with c (nb x _j) = free s ∧ σ (nb x _j) = !s, 2 ≤ cost c (update σ x s)
  rw [← h1, cost_field]
  --> ⊢ G c + ∑ j, pen s (c (nb x j)) ≤ cost c σ + fld (pin !s) (σ x) - fld (c x) (σ x) + 20
  rw [cost_spin, sum_filter] at h3
  --> h3 : (G c + ∑ a, if c (nb x a) = free s ∧ σ (nb x a) = !s then 2 else 0) ≤ cost c σ + fld (c x) s - fld (c x) (σ x) + ∑ j, (df s (σ (nb x j)) - df (σ x) (σ (nb x j)))
  rw [h2 x (!s) (by simp), hx] at *
  --> hx : pin s = pin s
  --> h3 : … ≤ (cost c σ + fld (pin s) s - fld (pin s) !s) + ∑ j, (df s (σ (nb x j)) - df (!s) (σ (nb x j)))
  --> ⊢ G c + ∑ j, pen s (c (nb x j)) ≤ ((cost c σ + fld (pin !s) !s) - fld (pin s) !s) + 20
  have h4 : ∑ j, pen s (c (nb x j)) ≤ ∑ j, ((if c (nb x j) = free s ∧ σ (nb x j) = !s then 2 else 0) + 5 -
      (df s (σ (nb x j)) - df (!s) (σ (nb x j)))) := sum_le_sum fun j _ => by
    --> j : Fin 4;  x✝ : j ∈ univ
    --> ⊢ pen s (c (nb x j)) ≤ (if c (nb x j) = free s ∧ σ (nb x j) = !s then 2 else 0) + 5 - (df s (σ (nb x j)) - df (!s) (σ (nb x j)))
    have := h2 (nb x j) s
    --> this : update c x (pin !s) (nb x j) = pin s → σ (nb x j) = s
    rw [update_of_ne (nb_ne _ _)] at this
    --> this : c (nb x j) = pin s → σ (nb x j) = s
    clear * - this
    grind [pen, df]
  rw [sum_sub_distrib, sum_add_distrib] at h4
  --> h4 : ∑ j, pen s (c (nb x j)) ≤ (∑ x_1, if c (nb x x_1) = free s ∧ σ (nb x x_1) = !s then 2 else 0) + ∑ x, 5 - ∑ x_1, (df s (σ (nb x x_1)) - df (!s) (σ (nb x x_1)))
  have : fld (pin s) s = 0 ∧ fld (pin !s) (!s) = 0 ∧ ∑ _i : Fin 4, (5 : ℤ) = 20 := by cases s <;> decide
  omega

lemma G_flip_eq (c : V → ℤ) (x s) (hx : c x = pin s) :
    G (update c x (pin !s)) + ∑ j, pen (!s) (c (nb x j)) ≤ G c + 20 := by
  simpa [nb_ne, ← hx] using G_flip (update c x (pin !s)) x (!s) (by simp)

lemma G_freeze (c : V → ℤ) (x s) (hx : c x = free s) :
    G c ≤ G (update c x (pin s)) ∧ G (update c x (pin s)) ≤ G c + 8 := by
  have h1 := G_split c x s
  --> h1 : G c = min (G (update c x (pin s)) + fld (c x) s) (G (update c x (pin !s)) + fld (c x) !s)
  have h2 := G_flip (update c x (pin s)) x s (by simp)
  --> h2 : G (update c x (pin s)) + ∑ j, pen s (update c x (pin s) (nb x j)) ≤ G (update (update c x (pin s)) x (pin !s)) + 20
  have h3 : 0 ≤ ∑ j, pen s (update c x (pin s) (nb x j)) := sum_nonneg fun j _ => by unfold pen; /-> j : Fin 4;  x✝ : j ∈ univ  ⊢ 0 ≤ if update c x (pin s) (nb x j) = pin s then 10 else if update c x (pin s) (nb x j) = free s then 2 else 0 -/ omega
  have : fld (free s) s = 0 ∧ fld (free s) (!s) = 12 := by cases s <;> decide
  rw [update_idem] at h2; rw [hx] at h1
  --> h1 : G c = min (G (update c x (pin s)) + fld (free s) s) (G (update c x (pin !s)) + fld (free s) !s)
  --> h2 : G (update c x (pin s)) + ∑ j, pen s (update c x (pin s) (nb x j)) ≤ G (update c x (pin !s)) + 20
  omega

lemma G_neg (c : V → ℤ) : G (fun x => -c x) = G c := by
  have k (c : V → ℤ) : G (fun x => -c x) ≤ G c := by
    obtain ⟨σ, h, -⟩ := exists_min c
    --> σ : V → Bool;  h : cost c σ = G c
    refine (G_le _ fun x => !σ x).trans_eq (.trans (congrArg₂ (· + ·) (sum_congr rfl fun x _ => ?_) ?_) h)
    --> x : V;  x✝ : x ∈ univ  ⊢ fld ((fun x => -c x) x) ((fun x => !σ x) x) = fld (c x) (σ x)
    · cases e : σ x <;> simp [fld, e]
    --> ⊢ (cutOf fun x => !σ x) = cutOf σ
    · refine Fintype.sum_equiv Fin.revPerm _ _ fun j => Fintype.sum_equiv
        ⟨(nb · j), (nb · j.rev), (nb_nb · j), fun x => by simpa using nb_nb x j.rev⟩ _ _ fun x => ?_
      --> j : Fin 4;  x : V
      --> ⊢ bd ((fun x => !σ x) x) ((fun x => !σ x) (nb x j)) = bd (σ ({ toFun := fun x => nb x j, invFun := fun x => nb x j.rev, left_inv := ⋯, right_inv := ⋯ } x)) (σ (nb ({ toFun := fun x => nb x j, invFun := fun x => nb x j.rev, left_inv := ⋯, right_inv := ⋯ } x) (Fin.revPerm j)))
      simp [bd, nb_nb, and_comm]
  exact (k c).antisymm (by simpa using k fun x => -c x)

lemma G_equiv (c : V → ℤ) (e : V ≃ V) (he : ∀ x j, e (nb x j) = nb (e x) j) : G (fun x => c (e x)) = G c := by
  have k (σ : V → Bool) : cost (fun x => c (e x)) (fun x => σ (e x)) = cost c σ :=
    congrArg₂ (· + ·) (Fintype.sum_equiv e _ _ fun _ => rfl) (sum_congr rfl fun j _ => Fintype.sum_equiv e _ _ (by simp [he]))
  refine le_antisymm (le_inf' _ _ fun σ _ => k σ ▸ G_le _ _) (le_inf' _ _ fun σ _ => ?_)
  --> σ : V → Bool;  x✝ : σ ∈ univ  ⊢ G c ≤ cost (fun x => c (e x)) σ
  simpa [← k] using G_le c fun x => σ (e.symm x)

open Classical in
/-- The least cost when the sites in `p` are frozen to the sign of their field. -/
def frozen (h : V → Bool) (p : V → Prop) : ℤ := G fun x => if p x then pin (h x) else free (h x)

/-- What is saved by freeing `x`. -/
def marg (h : V → Bool) (p : V → Prop) (x : V) : ℤ := frozen h (fun y => p y ∨ y = x) - frozen h p

lemma marg_mem (h : V → Bool) (p x) : 0 ≤ marg h p x ∧ marg h p x ≤ 8 := by
  classical
  by_cases e : p x
  --> e : p x
  · simp [marg, show (fun y => p y ∨ y = x) = p by grind]
  --> e : ¬p x
  · have := G_freeze (fun x => if p x then pin (h x) else free (h x)) x (h x) (by simp [e])
    --> this : (G fun x => if p x then pin (h x) else free (h x)) ≤ G (update (fun x => if p x then pin (h x) else free (h x)) x (pin (h x))) ∧ G (update (fun x => if p x then pin (h x) else free (h x)) x (pin (h x))) ≤ (G fun x => if p x then pin (h x) else free (h x)) + 8
    have k : frozen h (fun y => p y ∨ y = x) = G (update (fun x => if p x then pin (h x) else free (h x)) x (pin (h x))) :=
      congrArg G (by grind)
    rw [marg, k, frozen]; /-> ⊢ (0 ≤ G (update (fun x => if p x then pin (h x) else free (h x)) x (pin (h x))) - G fun x => if p x then pin (h x) else free (h x)) ∧ (G (update (fun x => if p x then pin (h x) else free (h x)) x (pin (h x))) - G fun x => if p x then pin (h x) else free (h x)) ≤ 8 -/ omega

lemma marg_not (h : V → Bool) (p x) : marg (fun y => !h y) p x = marg h p x := by
  have k (p) : frozen (fun y => !h y) p = frozen h p := (G_neg _).symm.trans (congrArg G (by grind [pin, free]))
  simp [marg, k]

end RF
end
end

section -- R.Walk


/-! `walk` computes four marginals at once by a recursion over self-avoiding paths. -/
noncomputable section
namespace RF
set_option maxHeartbeats 400000
open Finset Function Numerics

class Chart (V : Type) [Grid V] where
  loc : ℕ → ℕ → V
  U : V → ℕ
  I : V → ℕ
  inv : ∀ u < 32, ∀ i < 32, U (loc u i) = u ∧ I (loc u i) = i
  back : ∀ x, U x < 32 → I x < 32 ∧ loc (U x) (I x) = x
  adj : ∀ u i (j : Fin 4), 0 < u → 0 < i → nb (loc u i) j = loc (nu u j) (ni u i j)
open Chart (loc U I)

variable {V : Type} [Fintype V] [DecidableEq V] [Grid V] [Chart V]

def word (f : ℕ → Bool) : ℕ := ∑ i ∈ range 32, 2 ^ i * (f i).toNat

lemma bit_eq (x j) : bit x j = (x.testBit j).toNat := (Nat.toNat_testBit x j).symm
lemma bit_div (x a j) : bit (x / 2 ^ a) j = bit x (j + a) := by simp [bit_eq, Nat.testBit_div_two_pow]

lemma sum_bits (f : ℕ → Bool) (n) : ∑ i ∈ range n, 2 ^ i * (f i).toNat < 2 ^ n ∧
    ∀ j < n, (∑ i ∈ range n, 2 ^ i * (f i).toNat).testBit j = f j := by
  induction n with
  --> ⊢ ∑ i ∈ range 0, 2 ^ i * (f i).toNat < 2 ^ 0 ∧ ∀ j < 0, (∑ i ∈ range 0, 2 ^ i * (f i).toNat).testBit j = f j
  | zero => simp
  | succ n ih =>
    --> ih : ∑ i ∈ range n, 2 ^ i * (f i).toNat < 2 ^ n ∧ ∀ j < n, (∑ i ∈ range n, 2 ^ i * (f i).toNat).testBit j = f j
    --> ⊢ ∑ i ∈ range (n + 1), 2 ^ i * (f i).toNat < 2 ^ (n + 1) ∧ ∀ j < n + 1, (∑ i ∈ range (n + 1), 2 ^ i * (f i).toNat).testBit j = f j
    rw [sum_range_succ_comm]
    --> ⊢ 2 ^ n * (f n).toNat + ∑ x ∈ range n, 2 ^ x * (f x).toNat < 2 ^ (n + 1) ∧ ∀ j < n + 1, (2 ^ n * (f n).toNat + ∑ x ∈ range n, 2 ^ x * (f x).toNat).testBit j = f j
    refine ⟨by cases f n <;> simp <;> omega, fun j hj => ?_⟩
    --> j : ℕ;  hj : j < n + 1
    rw [Nat.testBit_two_pow_mul_add _ ih.1]
    --> ⊢ (if j < n then (∑ i ∈ range n, 2 ^ i * (f i).toNat).testBit j else (f n).toNat.testBit (j - n)) = f j
    split_ifs with h
    --> h : j < n  ⊢ (∑ i ∈ range n, 2 ^ i * (f i).toNat).testBit j = f j
    · exact ih.2 j h
    --> h : ¬j < n  ⊢ (f n).toNat.testBit (j - n) = f j
    · rw [show j = n by omega]; /-> ⊢ (f n).toNat.testBit (n - n) = f n -/ cases f n <;> simp

def rowW (h p : V → Bool) (u : ℕ) : ℕ := word (fun i => h (loc u i)) + 4294967296 * word fun i => p (loc u i)
def rows (h p : V → Bool) (u : ℕ) (m : Fin 32) : ℕ := rowW h p ((u + m) % 32)

lemma bit_rowW (h p : V → Bool) (u) {i} (hi : i < 32) :
    bit (rowW h p u) i = (h (loc u i)).toNat ∧ bit (rowW h p u) (32 + i) = (p (loc u i)).toNat := by
  rw [rowW, add_comm, show 4294967296 = 2 ^ 32 from rfl]
  --> ⊢ bit ((2 ^ 32 * word fun i => p (loc u i)) + word fun i => h (loc u i)) i = (h (loc u i)).toNat ∧ bit ((2 ^ 32 * word fun i => p (loc u i)) + word fun i => h (loc u i)) (32 + i) = (p (loc u i)).toNat
  simp only [bit_eq, word, Nat.testBit_two_pow_mul_add _ (sum_bits _ _).1]
  --> ⊢ (if i < 32 then (∑ i ∈ range 32, 2 ^ i * (h (loc u i)).toNat).testBit i else (∑ x ∈ range 32, 2 ^ x * (p (loc u x)).toNat).testBit (i - 32)).toNat = (h (loc u i)).toNat ∧ (if 32 + i < 32 then (∑ i ∈ range 32, 2 ^ i * (h (loc u i)).toNat).testBit (32 + i) else (∑ x ∈ range 32, 2 ^ x * (p (loc u x)).toNat).testBit (32 + i - 32)).toNat = (p (loc u i)).toNat
  simp [hi, (sum_bits _ _).2 i hi]

lemma loc_inj {u i v j} (hu : u < 32) (hi : i < 32) (hv : v < 32) (hj : j < 32) : (loc u i : V) = loc v j ↔ u = v ∧ i = j := by
  have := Chart.inv (V := V) u hu i hi; have := Chart.inv (V := V) v hv j hj; /-> this✝ : U (loc u i) = u ∧ I (loc u i) = i;  this : U (loc v j) = v ∧ I (loc v j) = j -/ grind

lemma word_update (h : V → Bool) (s) {u i v} (hu : u < 32) (hi : i < 32) (hv : v < 32) :
    word (fun j => update h (loc u i) s (loc v j)) + (if v = u then 2 ^ i * (h (loc u i)).toNat else 0) =
    word (fun j => h (loc v j)) + if v = u then 2 ^ i * s.toNat else 0 := by
  simp only [word, ← add_sum_erase _ _ (mem_range.2 hi)]
  --> ⊢ (2 ^ i * (update h (loc u i) s (loc v i)).toNat + ∑ x ∈ (range 32).erase i, 2 ^ x * (update h (loc u i) s (loc v x)).toNat + …) = 2 ^ i * (h (loc v i)).toNat + ∑ x ∈ (range 32).erase i, 2 ^ x * (h (loc v x)).toNat + …
  rw [sum_congr rfl fun j hj => by rw [update_of_ne (by have := @loc_inj V _ _ _ _ v j u i; /-> j : ℕ;  hj : j ∈ (range 32).erase i;  this : v < 32 → j < 32 → u < 32 → i < 32 → (loc v j = loc u i ↔ v = u ∧ j = i)  ⊢ loc v j ≠ loc u i -/ grind)]]
  --> ⊢ (… + ∑ j ∈ (range 32).erase i, 2 ^ j * (h (loc v j)).toNat + …) = …
  by_cases e : v = u
  --> e : v = u
  · simp [e]; /-> ⊢ 2 ^ i * s.toNat + ∑ x ∈ (range 32).erase i, 2 ^ x * (h (loc u x)).toNat + 2 ^ i * (h (loc u i)).toNat = 2 ^ i * (h (loc u i)).toNat + ∑ x ∈ (range 32).erase i, 2 ^ x * (h (loc u x)).toNat + 2 ^ i * s.toNat -/ omega
  --> e : ¬v = u
  · simp [e, loc_inj hv hi hu hi]

def look (x y : ℕ) : ℕ := x % 4 + y % 4 * 4 + x / 4294967296 % 4 * 16 + y / 4294967296 % 4 * 64

lemma bit_look (x y) (j : Fin 4) : bit (look x y) j = bit (if j.1 < 2 then x else y) (j % 2) ∧
    bit (look x y) (4 + j) = bit (if j.1 < 2 then x else y) (32 + j % 2) := by
  have : ∀ a < 4, ∀ b < 4, ∀ c < 4, ∀ d < 4, bit (a + b * 4 + c * 16 + d * 64) j = bit (if j.1 < 2 then a else b) (j % 2) ∧
    bit (a + b * 4 + c * 16 + d * 64) (4 + j) = bit (if j.1 < 2 then c else d) (j % 2) := by fin_cases j <;> decide +kernel
  simp (disch := omega) only [look, this]
  --> ⊢ bit (if ↑j < 2 then x % 4 else y % 4) (↑j % 2) = … ∧ bit (if ↑j < 2 then x / 4294967296 % 4 else y / 4294967296 % 4) (↑j % 2) = …
  clear this
  fin_cases j <;> simp [bit] <;> omega

lemma less_spec {b c} (hc : c < 625) : less (b * 625 + c) < 625 ∧ ∀ l < 4, lane (less (b * 625 + c)) l = lane b l - lane c l := by
  have e : less (b * 625 + c) = (lane b 0 - lane c 0) + (lane b 1 - lane c 1) * 5 + (lane b 2 - lane c 2) * 25 + (lane b 3 - lane c 3) * 125 := by
    have : (b * 625 + c) / 625 = b ∧ (b * 625 + c) / 5 = b * 125 + c / 5 ∧ (b * 625 + c) / 25 = b * 25 + c / 25 ∧
      (b * 625 + c) / 125 = b * 5 + c / 125 := by omega
    simp only [less, lane, ← Nat.div_div_eq_div_mul _ 625 5, ← Nat.div_div_eq_div_mul _ 625 25, ← Nat.div_div_eq_div_mul _ 625 125, this]
    --> ⊢ b % 5 - (b * 625 + c) % 5 + (b / 5 % 5 - (b * 125 + c / 5) % 5) * 5 + (b / 25 % 5 - (b * 25 + c / 25) % 5) * 25 + (b / 125 % 5 - (b * 5 + c / 125) % 5) * 125 = b / 5 ^ 0 % 5 - c / 5 ^ 0 % 5 + (b / 5 ^ 1 % 5 - c / 5 ^ 1 % 5) * 5 + (b / 5 ^ 2 % 5 - c / 5 ^ 2 % 5) * 25 + (b / 5 ^ 3 % 5 - c / 5 ^ 3 % 5) * 125
    simp [Nat.add_mod, Nat.mul_mod]
  have k (l) : lane b l - lane c l < 5 := by unfold lane; /-> ⊢ b / 5 ^ l % 5 - c / 5 ^ l % 5 < 5 -/ omega
  obtain ⟨f, hf⟩ : ∃ f : ℕ → ℕ, ∀ l, lane b l - lane c l = f l := ⟨_, fun _ => rfl⟩
  simp only [e, hf] at k ⊢
  --> k : ∀ (l : ℕ), f l < 5
  --> ⊢ f 0 + f 1 * 5 + f 2 * 25 + f 3 * 125 < 625 ∧ ∀ l < 4, lane (f 0 + f 1 * 5 + f 2 * 25 + f 3 * 125) l = f l
  have := k 0; have := k 1; have := k 2; have := k 3
  --> this✝² : f 0 < 5;  this✝¹ : f 1 < 5;  this✝ : f 2 < 5;  this : f 3 < 5
  clear e
  exact ⟨by omega, fun l hl => by unfold lane; /-> l : ℕ;  hl : l < 4  ⊢ (f 0 + f 1 * 5 + f 2 * 25 + f 3 * 125) / 5 ^ l % 5 = f l -/ interval_cases l <;> omega⟩

def Lv (x : V) : ℕ := if U x < 32 then lev (U x) (I x) else last + 2
def Known (k : ℕ) (x : V) : Prop := Lv x ≤ min k (last + 1) deriving Decidable
def Stuck (k l : ℕ) (s : Bool) (x : V) : Prop := wall + l % 2 ≤ U x ∧ (2 ≤ l ∨ s = true ∧ last + 1 < k) deriving Decidable
def cfg (k l : ℕ) (h p : V → Bool) (x : V) : ℤ :=
  if Known k x then if p x ∨ Stuck k l (h x) x then pin (h x) else free (h x) else pin (l < 2)
def seen (k : ℕ) (h p : V → Bool) (s : Bool) (y : V) : ℕ := if Known k y ∧ h y = s then 1 + 4 * (p y).toNat else 0
def load (k l : ℕ) (h p : V → Bool) (x : V) : ℕ :=
  ∑ j, (seen k h p (h x) (nb x j) + if ¬ Known k (nb x j) ∧ h x = decide (l < 2) then 5 else 0)
def gap (k l : ℕ) (h p : V → Bool) (x : V) : ℤ := G (update (cfg k l h p) x (pin !h x)) + 20 - G (cfg k l h p)
def Todo (k : ℕ) (h p : V → Bool) (x : V) (a : ℕ) : Prop := a < 65536 ∧ ∀ (j : Fin 4) (y : Bool),
  tally a (j + 4 * y.toNat) = if Known k (nb x j) ∧ p (nb x j) = false ∧ h (nb x j) = y then 1 else 0
def Spec (k : ℕ) (h p : V → Bool) (x : V) (b f : ℕ) : Prop :=
  f < 625 ∧ ∀ l < 4, 2 * lane f l = max 0 (2 * lane b l + 2 * load k l h p x - gap k l h p x)
def Inner (k u i : ℕ) : Prop := k < last + 3 ∧ 0 < u ∧ u < 31 ∧ 0 < i ∧ i < 31
def inf (k u i : ℕ) (s : Bool) : ℕ := info ((k * 2048 + u * 64 + i * 2 + u % 2) * 2 + s.toNat)

variable {k l u i a b : ℕ} {h p : V → Bool} {x : V}

lemma inf_spec (F : Facts) (q : Inner k u i) (s) : inf k u i s / 4294967296 = 2 ^ (i + u % 2 - 1) ∧
    inf k u i s / 65536 % 65536 = k * 2048 + u * 64 + i * 2 + u % 2 ∧
    inf k u i s % 1024 = masks k u i s.toNat * 4 + s.toNat * 2 := by
  obtain ⟨q0, q1, q2, q3, q4⟩ := q
  --> q0 : k < last + 3;  q1 : 0 < u;  q2 : u < 31;  q3 : 0 < i;  q4 : i < 31
  have hs := s.toNat_lt
  --> hs : s.toNat < 2
  have := F.1 k q0 u q2 i q4 _ hs
  --> this : u = 0 ∨ i = 0 ∨ masks k u i s.toNat < 256 ∧ ∀ j < 4, (bit (masks k u i s.toNat) j = if lev (nu u j) (ni u i j) ≤ min k (last + 1) then 0 else 1) ∧ bit (masks k u i s.toNat) (4 + j) = if masks k u i s.toNat % 16 ≠ 0 ∧ s.toNat + j / 2 = 1 ∨ wall + j % 2 ≤ u ∧ (2 ≤ j ∨ s.toNat = 1 ∧ last + 1 < k) then 1 else 0
  have e (n) (h : n = (k * 2048 + u * 64 + i * 2 + u % 2) * 2 + s.toNat) : (n / 2 % 64 - 1) / 2 = i + u % 2 - 1 ∧
    n / 4096 = k ∧ n / 128 % 32 = u ∧ n / 4 % 32 = i ∧ n % 2 = s.toNat := by
    rw [show n / 2 % 64 = i * 2 + u % 2 by lia, show n / 128 = k * 32 + u by lia, show n / 4 = k * 1024 + u * 32 + i by lia]
    --> ⊢ (i * 2 + u % 2 - 1) / 2 = i + u % 2 - 1 ∧ n / 4096 = k ∧ (k * 32 + u) % 32 = u ∧ (k * 1024 + u * 32 + i) % 32 = i ∧ n % 2 = s.toNat
    exact ⟨by clear * - q3; lia, by omega⟩
  simp only [inf, info, e _ rfl, last] at q0 ⊢
  --> q0 : k < 9 + 3  ⊢ (long)
  omega

lemma act_spec (F : Facts) (q : Inner k u i) (h p : V → Bool) (hx : loc u i = x) (e : Bool) {t}
    (he : e → ∃ j, seen k h p (h x) (nb x j) = 5) (ht : t = act ((inf k u i (h x) % 1024 + e.toNat) * 256 +
      look (rowW h p (u + 1) / (inf k u i (h x) / 4294967296)) (rowW h p (u - 1) / (inf k u i (h x) / 4294967296)))) :
    Todo k h p x (t / 1024) ∧ t % 1024 < 625 ∧ ∀ l < 4,
      (lane (t % 1024) l : ℤ) = if Stuck k l (h x) x then 4 else min 4 (load k l h p x - 5 * e.toNat : ℤ) := by
  obtain ⟨i1, -, i2⟩ := inf_spec F q (h x)
  --> i1 : inf k u i (h x) / 4294967296 = 2 ^ (i + u % 2 - 1)
  --> i2 : inf k u i (h x) % 1024 = masks k u i (h x).toNat * 4 + (h x).toNat * 2
  obtain ⟨q0, q1, q2, q3, q4⟩ := q
  --> q0 : k < last + 3;  q1 : 0 < u;  q2 : u < 31;  q3 : 0 < i;  q4 : i < 31
  obtain ⟨m1, m2⟩ := ((F.1 k q0 u q2 i q4 _ (h x).toNat_lt).resolve_left q1.ne').resolve_left q3.ne'
  --> m1 : masks k u i (h x).toNat < 256
  --> m2 : ∀ j < 4, (bit (masks k u i (h x).toNat) j = if lev (nu u j) (ni u i j) ≤ min k (last + 1) then 0 else 1) ∧ bit (masks k u i (h x).toNat) (4 + j) = if masks k u i (h x).toNat % 16 ≠ 0 ∧ (h x).toNat + j / 2 = 1 ∨ wall + j % 2 ≤ u ∧ (2 ≤ j ∨ (h x).toNat = 1 ∧ last + 1 < k) then 1 else 0
  rw [i1, i2] at ht
  --> ht : t = act ((masks k u i (h x).toNat * 4 + (h x).toNat * 2 + e.toNat) * 256 + look (rowW h p (u + 1) / 2 ^ (i + u % 2 - 1)) (rowW h p (u - 1) / 2 ^ (i + u % 2 - 1)))
  generalize masks k u i _ = m at *
  --> m : ℕ;  ht : t = act ((m * 4 + (h x).toNat * 2 + e.toNat) * 256 + …)
  --> i2 : inf k u i (h x) % 1024 = m * 4 + (h x).toNat * 2;  m1 : m < 256
  --> m2 : ∀ j < 4, (bit m j = …) ∧ bit m (4 + j) = if m % 16 ≠ 0 ∧ (h x).toNat + j / 2 = 1 ∨ … then 1 else 0
  generalize hc : look _ _ = c at ht
  --> c : ℕ
  --> hc : look (rowW h p (u + 1) / 2 ^ (i + u % 2 - 1)) (rowW h p (u - 1) / 2 ^ (i + u % 2 - 1)) = c
  --> ht : t = act ((m * 4 + (h x).toNat * 2 + e.toNat) * 256 + c)
  obtain ⟨a1, a2, a3⟩ := F.2.1 m m1 _ (h x).toNat_lt _ e.toNat_lt c (by unfold look at hc; /-> hc : rowW h p (u + 1) / 2 ^ (i + u % 2 - 1) % 4 + rowW h p (u - 1) / 2 ^ (i + u % 2 - 1) % 4 * 4 + rowW h p (u + 1) / 2 ^ (i + u % 2 - 1) / 4294967296 % 4 * 16 + rowW h p (u - 1) / 2 ^ (i + u % 2 - 1) / 4294967296 % 4 * 64 = c  ⊢ c < 256 -/ omega)
  --> a1 : action m (h x).toNat e.toNat c / 1024 < 65536;  a2 : action m (h x).toNat e.toNat c % 1024 < 625
  --> a3 : ∀ l < 4, (∀ y < 2, tally (action m (h x).toNat e.toNat c / 1024) (l + 4 * y) = if bit m l = 0 ∧ bit c (4 + l) = 0 ∧ bit c l = y then 1 else 0) ∧ lane (action m (h x).toNat e.toNat c % 1024) l = if bit m (4 + l) = 1 then 4 else min 4 ((∑ j ∈ range 4, if bit m j = 0 ∧ bit c j = (h x).toNat then 1 + 4 * bit c (4 + j) else 0) - 5 * e.toNat)
  rw [action, ← ht] at a1 a2 a3
  --> a1 : t / 1024 < 65536;  a2 : t % 1024 < 625
  --> a3 : ∀ l < 4, (∀ y < 2, tally (t / 1024) (l + 4 * y) = …) ∧ lane (t % 1024) l = …
  have n (j : Fin 4) : (bit m j = 0 ↔ Known k (nb x j)) ∧ bit c j = (h (nb x j)).toNat ∧ bit c (4 + j) = (p (nb x j)).toNat := by
    have r : nu u j < 32 ∧ ni u i j < 32 := by unfold nu ni; /-> ⊢ u + 1 - ↑j / 2 * 2 < 32 ∧ i + u % 2 + ↑j % 2 - 1 < 32 -/ omega
    simp only [← hx, Chart.adj u i j q1 q3, (m2 j j.2).1, Known, Lv, Chart.inv _ r.1 _ r.2, ← hc, bit_look,
      ← (bit_rowW h p _ r.2).1, ← (bit_rowW h p _ r.2).2]
    refine ⟨by simp [r.1], ?_⟩
    --> ⊢ bit (if ↑j < 2 then rowW h p (u + 1) / 2 ^ (i + u % 2 - 1) else rowW h p (u - 1) / 2 ^ (i + u % 2 - 1)) (↑j % 2) = bit (rowW h p (nu u ↑j)) (ni u i ↑j) ∧ bit (if ↑j < 2 then rowW h p (u + 1) / 2 ^ (i + u % 2 - 1) else rowW h p (u - 1) / 2 ^ (i + u % 2 - 1)) (32 + ↑j % 2) = bit (rowW h p (nu u ↑j)) (32 + ni u i ↑j)
    clear * - q1 q3
    split_ifs <;> simp only [bit_div, nu, ni] <;> constructor <;> exact congrArg₂ bit (congrArg _ (by omega)) (by omega)
  have tn : ∀ a b : Bool, a.toNat = b.toNat ↔ a = b := by decide
  clear ht hc i1 i2
  refine ⟨⟨a1, fun j y => by simp only [(a3 j j.2).1 _ y.toNat_lt, n, tn, Bool.toNat_eq_zero]⟩, a2, fun l hl => ?_⟩
  --> l : ℕ;  hl : l < 4
  have m3 : m % 16 = 0 ↔ ∀ j, Known k (nb x j) := by simp only [← (n _).1]; simp [Fin.forall_fin_succ, bit]; /-> ⊢ m % 16 = 0 ↔ m % 2 = 0 ∧ m / 2 % 2 = 0 ∧ m / 4 % 2 = 0 ∧ m / 8 % 2 = 0 -/ omega
  have m4 : (h x).toNat + l / 2 = 1 ↔ h x = decide (l < 2) := by cases h x <;> simp <;> omega
  have m5 : 5 * e.toNat ≤ ∑ j, seen k h p (h x) (nb x j) := by
    cases e
    --> he : false = true → ∃ j, seen k h p (h x) (nb x j) = 5
    --> a3 : ∀ l < 4, … ∧ lane (t % 1024) l = if bit m (4 + l) = 1 then 4 else min 4 (… - 5 * false.toNat)
    --> ⊢ 5 * false.toNat ≤ ∑ j, seen k h p (h x) (nb x j)
    · simp
    --> he : true = true → ∃ j, seen k h p (h x) (nb x j) = 5
    --> a3 : ∀ l < 4, … ∧ lane (t % 1024) l = if bit m (4 + l) = 1 then 4 else min 4 (… - 5 * true.toNat)
    --> ⊢ 5 * true.toNat ≤ ∑ j, seen k h p (h x) (nb x j)
    · obtain ⟨j, hj⟩ := he rfl
      --> j : Fin 4;  hj : seen k h p (h x) (nb x j) = 5
      exact hj.ge.trans (single_le_sum (f := fun j => seen k h p (h x) (nb x j)) (by simp) (mem_univ j))
  have m6 : U x = u := hx ▸ (Chart.inv u (by omega) i (by omega)).1
  simp only [(a3 l hl).2, (m2 l hl).2, sum_range, n, tn, ← seen.eq_1, load, sum_add_distrib, Ne, m3, m4, Stuck, m6, Bool.toNat_eq_one]
  --> ⊢ ↑(if (if (¬∀ (j : Fin 4), Known k (nb x j)) ∧ h x = decide (l < 2) ∨ wall + l % 2 ≤ u ∧ (2 ≤ l ∨ h x = true ∧ last + 1 < k) then 1 else 0) = 1 then 4 else min 4 (∑ x_1, seen k h p (h x) (nb x x_1) - 5 * e.toNat)) = if wall + l % 2 ≤ u ∧ (2 ≤ l ∨ h x = true ∧ last + 1 < k) then 4 else min 4 (↑(∑ x_1, seen k h p (h x) (nb x x_1) + ∑ x_1, if ¬Known k (nb x x_1) ∧ h x = decide (l < 2) then 5 else 0) - 5 * ↑e.toNat)
  generalize hz : (∑ j, if ¬ Known k (nb x j) ∧ h x = decide (l < 2) then 5 else 0) = z
  --> z : ℕ;  hz : (∑ j, if ¬Known k (nb x j) ∧ h x = decide (l < 2) then 5 else 0) = z
  --> ⊢ … = if … then 4 else min 4 (↑(∑ x_1, seen k h p (h x) (nb x x_1) + z) - 5 * ↑e.toNat)
  have m7 : ((¬ ∀ j, Known k (nb x j)) ∧ h x = decide (l < 2)) ↔ z ≠ 0 := by simp [← hz]
  have m8 : 5 ∣ z := hz ▸ dvd_sum fun _ _ => by split_ifs <;> simp
  simp only [m7]
  --> ⊢ ↑(if (if z ≠ 0 ∨ … then 1 else 0) = 1 then 4 else …) = …
  clear * - m5 m8
  grind

lemma cfg_pin (hx : Known k x) (hp : p x) : cfg k l h p x = pin (h x) := by simp only [cfg, hx, hp]; /-> ⊢ (if True then if True ∨ Stuck k l (h x) x then pin (h x) else free (h x) else pin (decide (l < 2))) = pin (h x) -/ simp

lemma seen_le (k l) (h p : V → Bool) (s y) :
    2 * ((seen k h p s y + if ¬ Known k y ∧ s = decide (l < 2) then 5 else 0 : ℕ) : ℤ) ∈
      Set.Icc (if Known k y ∧ p y = false then 0 else 10 - pen (!s) (cfg k l h p y)) (pen s (cfg k l h p y)) := by
  unfold seen cfg
  --> ⊢ 2 * ↑((if Known k y ∧ h y = s then 1 + 4 * (p y).toNat else 0) + …) ∈ Set.Icc (if Known k y ∧ p y = false then 0 else 10 - pen (!s) (if Known k y then if p y = true ∨ Stuck k l (h y) y then pin (h y) else free (h y) else pin (decide (l < 2)))) (pen s (if Known k y then if p y = true ∨ Stuck k l (h y) y then pin (h y) else free (h y) else pin (decide (l < 2))))
  generalize decide (l < 2) = e
  --> e : Bool
  --> ⊢ 2 * ↑(… + if ¬Known k y ∧ s = e then 5 else 0) ∈ Set.Icc (if Known k y ∧ p y = false then 0 else 10 - pen (!s) (if Known k y then … else pin e)) (pen s (if Known k y then … else pin e))
  by_cases a : Known k y <;> by_cases b : Stuck k l (h y) y <;> simp [a, b] <;>
    cases s <;> cases h y <;> cases p y <;> cases e <;> decide

lemma load_le (l) (hx : Known k x) (hp : p x) : 2 * load k l h p x ≤ gap k l h p x := by
  have h1 := G_flip (cfg k l h p) x _ (cfg_pin hx hp)
  --> h1 : G (cfg k l h p) + ∑ j, pen (h x) (cfg k l h p (nb x j)) ≤ G (update (cfg k l h p) x (pin !h x)) + 20
  have h2 := sum_le_sum (s := univ) fun j _ => (seen_le k l h p (h x) (nb x j)).2
  --> h2 : ∑ i, 2 * ↑(seen k h p (h x) (nb x i) + if ¬Known k (nb x i) ∧ h x = decide (l < 2) then 5 else 0) ≤ ∑ i, pen (h x) (cfg k l h p (nb x i))
  rw [← mul_sum, ← Nat.cast_sum, ← load] at h2
  --> h2 : 2 * ↑(load k l h p x) ≤ ∑ i, pen (h x) (cfg k l h p (nb x i))
  unfold gap; /-> ⊢ 2 * ↑(load k l h p x) ≤ G (update (cfg k l h p) x (pin !h x)) + 20 - G (cfg k l h p) -/ omega

lemma lane_le (b l) : lane b l ≤ 4 := by unfold lane; /-> ⊢ b / 5 ^ l % 5 ≤ 4 -/ omega

lemma spec_done (hx : Known k x) (hp : p x) (hb : b < 625) (ha : Todo k h p x a) (e : b * a = 0) : Spec k h p x b b := by
  refine ⟨hb, fun l _ => ?_⟩
  --> l : ℕ;  x✝ : l < 4
  --> ⊢ 2 * ↑(lane b l) = max 0 (2 * ↑(lane b l) + 2 * ↑(load k l h p x) - gap k l h p x)
  have := load_le (h := h) l hx hp
  --> this : 2 * ↑(load k l h p x) ≤ gap k l h p x
  rcases mul_eq_zero.1 e with rfl | rfl
  --> hb : 0 < 625;  e : 0 * a = 0
  --> ⊢ 2 * ↑(lane 0 l) = max 0 (2 * ↑(lane 0 l) + 2 * ↑(load k l h p x) - gap k l h p x)
  · simpa [lane]
  --> ha : Todo k h p x 0;  e : b * 0 = 0
  have h1 := G_flip_eq (cfg k l h p) x _ (cfg_pin hx hp)
  --> h1 : G (update (cfg k l h p) x (pin !h x)) + ∑ j, pen (!h x) (cfg k l h p (nb x j)) ≤ G (cfg k l h p) + 20
  have h2 := sum_le_sum (s := univ) fun j _ => (seen_le k l h p (h x) (nb x j)).1
  --> h2 : (∑ i, if Known k (nb x i) ∧ p (nb x i) = false then 0 else 10 - pen (!h x) (cfg k l h p (nb x i))) ≤ ∑ i, 2 * ↑(seen k h p (h x) (nb x i) + if ¬Known k (nb x i) ∧ h x = decide (l < 2) then 5 else 0)
  have h3 (j) : ¬ (Known k (nb x j) ∧ p (nb x j) = false) := fun e => by
    --> j : Fin 4;  e : Known k (nb x j) ∧ p (nb x j) = false  ⊢ False
    have := ha.2 j (h (nb x j))
    --> this : tally 0 (↑j + 4 * (h (nb x j)).toNat) = if Known k (nb x j) ∧ p (nb x j) = false ∧ h (nb x j) = h (nb x j) then 1 else 0
    rw [if_pos ⟨e.1, e.2, rfl⟩, tally] at this
    --> this : (∑ e ∈ range 4, if 0 / 16 ^ e ≠ 0 ∧ 0 / 16 ^ e % 8 = ↑j + 4 * (h (nb x j)).toNat then 1 else 0) = 1
    simp at this
  rw [← mul_sum, ← Nat.cast_sum, ← load] at h2
  --> h2 : … ≤ 2 * ↑(load k l h p x)
  simp only [h3] at h2
  --> h2 : (∑ x_1, if False then 0 else 10 - pen (!h x) (cfg k l h p (nb x x_1))) ≤ 2 * ↑(load k l h p x)
  simp at h2
  --> h2 : 40 ≤ 2 * ↑(load k l h p x) + ∑ x_1, pen (!h x) (cfg k l h p (nb x x_1))
  unfold gap at *; /-> this : 2 * ↑(load k l h p x) ≤ G (update (cfg k l h p) x (pin !h x)) + 20 - G (cfg k l h p)  ⊢ 2 * ↑(lane b l) = max 0 (… - (G (update (cfg k l h p) x (pin !h x)) + 20 - G (cfg k l h p))) -/ omega

lemma tally_step (h0 : a ≠ 0) (h1 : a < 65536) (m) : tally a m = tally (a / 16) m + if a % 8 = m then 1 else 0 := by
  rw [tally, tally, sum_range_succ', sum_range_succ _ 3]
  --> ⊢ ((∑ k ∈ range 3, if a / 16 ^ (k + 1) ≠ 0 ∧ a / 16 ^ (k + 1) % 8 = m then 1 else 0) + if a / 16 ^ 0 ≠ 0 ∧ a / 16 ^ 0 % 8 = m then 1 else 0) = ((∑ x ∈ range 3, if a / 16 / 16 ^ x ≠ 0 ∧ a / 16 / 16 ^ x % 8 = m then 1 else 0) + if a / 16 / 16 ^ 3 ≠ 0 ∧ a / 16 / 16 ^ 3 % 8 = m then 1 else 0) + if a % 8 = m then 1 else 0
  simp [Nat.div_div_eq_div_mul, pow_succ', h0, h1]

lemma spec_step {j y c f g r} (hx : Known k x) (hp : p x) (hy : nb x j = y) (ky : Known k y) (py : p y = false)
    (hc : ∀ l < 4, (h y = h x → lane c l ≤ lane b l) ∧ (lane c l : ℤ) = if Stuck k l (h y) y then 0 else
      max 0 ((if h y = h x then lane b l + 5 else 4 : ℤ) - load k l h (update p y true) y))
    (hf : Spec k h (update p y true) y c f) (hg : ∀ l < 4, lane g l = if h y = h x then lane f l else lane b l - lane f l)
    (hr : Spec k (update h y !h x) (update p y true) x g r) : Spec k h p x b r := by
  refine ⟨hr.1, fun l hl => ?_⟩
  --> l : ℕ;  hl : l < 4
  --> ⊢ 2 * ↑(lane r l) = max 0 (2 * ↑(lane b l) + 2 * ↑(load k l h p x) - gap k l h p x)
  have n : x ≠ y := hy ▸ (nb_ne x j).symm
  have px : update p y true x := by simp [n, hp]
  have e1 (t) : cfg k l (update h y t) (update p y true) = update (cfg k l h p) y (pin t) := by
    funext z; /-> z : V  ⊢ cfg k l (update h y t) (update p y true) z = update (cfg k l h p) y (pin t) z -/ by_cases e : z = y <;> simp [cfg, e, ky]
  have e2 (t) : load k l (update h y t) (update p y true) x + (if h y = h x then 1 else 0) =
      load k l h p x + if t = h x then 5 else 0 := by
    simp only [load, ← add_sum_erase _ _ (mem_univ j)]
    rw [add_right_comm, add_right_comm _ (Finset.sum _ _)]
    refine congrArg₂ _ (by simp [seen, hy, ky, py, n]; omega) (sum_congr rfl fun i hi => ?_)
    --> i : Fin 4;  hi : i ∈ univ.erase j
    --> ⊢ (seen k (update h y t) (update p y true) (update h y t x) (nb x i) + if ¬Known k (nb x i) ∧ update h y t x = decide (l < 2) then 5 else 0) = seen k h p (h x) (nb x i) + if ¬Known k (nb x i) ∧ h x = decide (l < 2) then 5 else 0
    have : nb x i ≠ y := by simpa [← hy, nb_inj] using hi
    simp only [seen, update_of_ne this, update_of_ne n]
  have e3 := e1 (h y)
  --> e3 : cfg k l (update h y (h y)) (update p y true) = update (cfg k l h p) y (pin (h y))
  rw [update_eq_self] at e3
  --> e3 : cfg k l h (update p y true) = update (cfg k l h p) y (pin (h y))
  have h1 := hr.2 l hl
  --> h1 : 2 * ↑(lane r l) = max 0 (2 * ↑(lane g l) + 2 * ↑(load k l (update h y !h x) (update p y true) x) - gap k l (update h y !h x) (update p y true) x)
  have h2 := hf.2 l hl
  --> h2 : 2 * ↑(lane f l) = max 0 (2 * ↑(lane c l) + 2 * ↑(load k l h (update p y true) y) - gap k l h (update p y true) y)
  have h3 (t) := load_le (h := update h y t) l hx px
  --> h3 : ∀ (t : Bool), 2 * ↑(load k l (update h y t) (update p y true) x) ≤ gap k l (update h y t) (update p y true) x
  have h4 := G_split (cfg k l h p) y (h x)
  --> h4 : G (cfg k l h p) = min (G (update (cfg k l h p) y (pin (h x))) + fld (cfg k l h p y) (h x)) (G (update (cfg k l h p) y (pin !h x)) + fld (cfg k l h p y) !h x)
  have h5 := G_split (update (cfg k l h p) x (pin !h x)) y (h x)
  --> h5 : G (update (cfg k l h p) x (pin !h x)) = min (G (update (update (cfg k l h p) x (pin !h x)) y (pin (h x))) + fld (update (cfg k l h p) x (pin !h x) y) (h x)) (G (update (update (cfg k l h p) x (pin !h x)) y (pin !h x)) + fld (update (cfg k l h p) x (pin !h x) y) !h x)
  have h7 := load_le (h := h) (p := update p y true) l ky (by simp)
  --> h7 : 2 * ↑(load k l h (update p y true) y) ≤ gap k l h (update p y true) y
  simp only [gap, e1, e3, update_of_ne n, update_of_ne n.symm, update_comm n] at h1 h2 h3 h5 h7 ⊢
  --> h1 : 2 * ↑(lane r l) = max 0 (… - (G (update (update (cfg k l h p) y (pin !h x)) x (pin !h x)) + 20 - G (update (cfg k l h p) y (pin !h x))))
  --> h2 : 2 * ↑(lane f l) = max 0 (… - (G (update (update (cfg k l h p) y (pin (h y))) y (pin !h y)) + 20 - G (update (cfg k l h p) y (pin (h y)))))
  --> h3 : ∀ (t : Bool), … ≤ G (update (update (cfg k l h p) y (pin t)) x (pin !h x)) + 20 - G (update (cfg k l h p) y (pin t))
  --> h5 : … = min (G (update (update (cfg k l h p) y (pin (h x))) x (pin !h x)) + fld (cfg k l h p y) (h x)) (G (update (update (cfg k l h p) y (pin !h x)) x (pin !h x)) + fld (cfg k l h p y) !h x)
  --> h7 : … ≤ G (update (update (cfg k l h p) y (pin (h y))) y (pin !h y)) + 20 - G (update (cfg k l h p) y (pin (h y)))
  --> ⊢ 2 * ↑(lane r l) = max 0 (… - (G (update (cfg k l h p) x (pin !h x)) + 20 - G (cfg k l h p)))
  have h8 := h3 (h x); have h9 := h3 (!h x); have e4 := e2 (h x); have e5 := e2 (!h x); have := lane_le b l
  --> h8 : 2 * ↑(load k l (update h y (h x)) (update p y true) x) ≤ G (update (update (cfg k l h p) y (pin (h x))) x (pin !h x)) + 20 - G (update (cfg k l h p) y (pin (h x)))
  --> h9 : 2 * ↑(load k l (update h y !h x) (update p y true) x) ≤ G (update (update (cfg k l h p) y (pin !h x)) x (pin !h x)) + 20 - G (update (cfg k l h p) y (pin !h x))
  --> e4 : (load k l (update h y (h x)) (update p y true) x + if h y = h x then 1 else 0) = load k l h p x + if h x = h x then 5 else 0
  --> e5 : (load k l (update h y !h x) (update p y true) x + if h y = h x then 1 else 0) = load k l h p x + if (!h x) = h x then 5 else 0
  --> this : lane b l ≤ 4
  specialize hc l hl; specialize hg l hl
  --> hg : lane g l = if h y = h x then lane f l else lane b l - lane f l
  --> hc : (h y = h x → lane c l ≤ lane b l) ∧ ↑(lane c l) = if Stuck k l (h y) y then 0 else max 0 ((if h y = h x then ↑(lane b l) + 5 else 4) - ↑(load k l h (update p y true) y))
  have z : ∀ s t, fld (free s) t = if s = t then 0 else 12 := by decide
  by_cases st : Stuck k l (h y) y
  --> st : Stuck k l (h y) y
  · have e : update (cfg k l h p) y (pin (h y)) = cfg k l h p := by simp only [update_eq_self_iff, cfg, ky, st]; /-> ⊢ pin (h y) = if True then if p y = true ∨ True then pin (h y) else free (h y) else pin (decide (l < 2)) -/ simp
    rw [if_pos st] at hc
    --> hc : (h y = h x → lane c l ≤ lane b l) ∧ ↑(lane c l) = 0
    clear h4 h5
    rcases Bool.eq_or_eq_not (h y) (h x) with s | s <;> rw [s] at e <;> simp [s, e] at h1 h2 h7 h8 h9 e4 e5 hg <;> omega
  --> st : ¬Stuck k l (h y) y
  · have e : cfg k l h p y = free (h y) := by simp only [cfg, ky, st]; /-> ⊢ (if True then if p y = true ∨ False then pin (h y) else free (h y) else pin (decide (l < 2))) = free (h y) -/ simp [py]
    rw [if_neg st] at hc
    --> hc : (h y = h x → lane c l ≤ lane b l) ∧ ↑(lane c l) = …
    clear st
    rcases Bool.eq_or_eq_not (h y) (h x) with s | s <;> simp [s, e, z] at h2 h4 h5 h7 e4 e5 hg hc <;> omega

def todo (p : V → Bool) : ℕ := #{z ∈ range 32 ×ˢ range 32 | p (loc z.1 z.2) = false}

lemma walk_eq (n b i a) (r : Fin 32 → ℕ) : ap (walk n b i a) r =
    let back := a / 2 % 2
    let same := (1 + i / 2 % 2 + a / 4 % 2) % 2
    let j := info ((i / 65536 % 65536 + a % 2 * 2 + 63 - back * 128) * 2 + a / 4 % 2)
    let t := act ((j % 1024 + same) * 256 +
      look ((r 2 * (1 - back) + r 0 * back) / (j / 4294967296)) ((r 0 * (1 - back) + r 30 * back) / (j / 4294967296)))
    let c := less ((b * same + 624 * (1 - same)) * 625 + t % 1024)
    let q := i / 4294967296 * (1 + a % 2)
    let w := r 1 * (1 - back) + r 31 * back + q * 4294967296
    let f := if c * (t / 1024) = 0 ∨ n = 0 then c else
      ap (walk (n - 1) c j (t / 1024)) (if back = 0 then update (fun m => r (m + 1)) 0 w else update (fun m => r (m + 31)) 0 w)
    let g := less (f * 625 * same + (b * 625 + f) * (1 - same))
    let v := w + q * (1 - i / 2 % 2) - q * (a / 4 % 2)
    if g * (a / 16) = 0 ∨ n = 0 then g else ap (walk (n - 1) g i (a / 16))
      (update (update r 1 (if back = 0 then v else r 1)) 31 (if back = 0 then r 31 else v)) := by
  rw [ap, walk]; simp only [apply_ite (ap _)]; simp only [ap, look, update_apply, Fin.reduceEq, Fin.reduceAdd, reduceIte]

lemma lane_top : ∀ l < 4, lane 624 l = 4 := by decide

lemma walk_spec (F : Facts) (n) (q : Inner k u i) (hx : loc u i = x) (kx : Known k x) (hp : p x) (hb : b < 625)
    (ha : Todo k h p x a) (hn : todo p ≤ n) (p0 : ∀ i < 32, p (loc 0 i)) :
    Spec k h p x b (if b * a = 0 then b else ap (walk n b (inf k u i (h x)) a) (rows h p u)) := by
  induction n using Nat.strong_induction_on generalizing u i x h p a b with | _ n ih => ?_
  --> ih : ∀ m < n, ∀ {u i a b : ℕ} {h p : V → Bool} {x : V}, Inner k u i → loc u i = x → Known k x → p x = true → b < 625 → Todo k h p x a → todo p ≤ m → (∀ i < 32, p (loc 0 i) = true) → Spec k h p x b (if b * a = 0 then b else ap (walk m b (inf k u i (h x)) a) (rows h p u))
  split_ifs with z
  --> z : b * a = 0  ⊢ Spec k h p x b b
  · exact spec_done kx hp hb ha z
  --> z : ¬b * a = 0  ⊢ Spec k h p x b (ap (walk n b (inf k u i (h x)) a) (rows h p u))
  obtain ⟨j, hj⟩ : ∃ j : Fin 4, j = a % 4 := ⟨⟨a % 4, by omega⟩, rfl⟩
  obtain ⟨s, hs⟩ : ∃ s : Bool, a / 4 % 2 = s.toNat := ⟨_, bit_eq a 2⟩
  have ts := tally_step (right_ne_zero_of_mul z) ha.1
  --> ts : ∀ (m : ℕ), tally a m = tally (a / 16) m + if a % 8 = m then 1 else 0
  have a8 : a % 8 = j + 4 * s.toNat := by lia
  obtain ⟨y, hy⟩ : ∃ y, nb x j = y := ⟨_, rfl⟩
  obtain ⟨⟨ky, py, rfl⟩, t0⟩ : (Known k y ∧ p y = false ∧ h y = s) ∧ tally (a / 16) (j + 4 * s.toNat) = 0 := by
    have := ha.2 j s
    --> this : tally a (↑j + 4 * s.toNat) = if Known k (nb x j) ∧ p (nb x j) = false ∧ h (nb x j) = s then 1 else 0
    rw [ts, if_pos a8, hy] at this
    --> this : tally (a / 16) (↑j + 4 * s.toNat) + 1 = if Known k y ∧ p y = false ∧ h y = s then 1 else 0
    split_ifs at this with e
    --> e : Known k y ∧ p y = false ∧ h y = s;  this : tally (a / 16) (↑j + 4 * s.toNat) + 1 = 1
    exact ⟨e, by omega⟩
  have ⟨q0, q1, q2, q3, q4⟩ := q
  --> q0 : k < last + 3;  q1 : 0 < u;  q2 : u < 31;  q3 : 0 < i;  q4 : i < 31
  obtain ⟨v, m, hv, hm, ly⟩ : ∃ v m, v = u + 1 - j / 2 * 2 ∧ m = i + u % 2 + j % 2 - 1 ∧ loc v m = y :=
    ⟨_, _, rfl, rfl, by rw [← hy, ← hx, Chart.adj u i j q1 q3]; /-> ⊢ loc (u + 1 - ↑j / 2 * 2) (i + u % 2 + ↑j % 2 - 1) = loc (nu u ↑j) (ni u i ↑j) -/ rfl⟩
  have v32 : v < 32 := by omega
  have m32 : m < 32 := by omega
  have q' : Inner k v m := by
    have := (F.2.2.1 v v32 m m32).1
    --> this : v < 31 ∧ 0 < m ∧ m < 31 ∨ last + 1 < lev v m
    simp only [Known, Lv, ← ly, Chart.inv v v32 m m32, v32, if_true] at ky
    --> ky : lev v m ≤ min k (last + 1)
    have v0 := (F.2.2.1 v v32 m m32).2.2.1
    --> v0 : if v < 2 ∨ v = 2 ∧ 16 < m then rank v m = 0 else 0 < rank v m ∧ root (rank v m - 1) = 32 * v + m
    have : v ≠ 0 := by rintro rfl; /-> hv : 0 = u + 1 - ↑j / 2 * 2;  ly : loc 0 m = y;  v32 : 0 < 32;  this : 0 < 31 ∧ 0 < m ∧ m < 31 ∨ last + 1 < lev 0 m;  ky : lev 0 m ≤ min k (last + 1);  v0 : if 0 < 2 ∨ 0 = 2 ∧ 16 < m then rank 0 m = 0 else 0 < rank 0 m ∧ root (rank 0 m - 1) = 32 * 0 + m  ⊢ False -/ simp [← ly, p0 m m32] at py
    clear v0; unfold Inner; /-> ⊢ k < last + 3 ∧ 0 < v ∧ v < 31 ∧ 0 < m ∧ m < 31 -/ omega
  have xy : x ≠ y := hy ▸ (nb_ne x j).symm
  have lt : todo (update p y true) < todo p := card_lt_card
    ⟨monotone_filter_right _ (by clear * -; grind), fun e => by simpa [ly, py, v32, m32] using @e (v, m)⟩
  have n0 : n ≠ 0 := by omega
  obtain ⟨i1, i2, i3⟩ := inf_spec F q (h x)
  --> i1 : inf k u i (h x) / 4294967296 = 2 ^ (i + u % 2 - 1)
  --> i2 : inf k u i (h x) / 65536 % 65536 = k * 2048 + u * 64 + i * 2 + u % 2
  --> i3 : inf k u i (h x) % 1024 = masks k u i (h x).toNat * 4 + (h x).toNat * 2
  have s1 := (h x).toNat_lt
  --> s1 : (h x).toNat < 2
  have i4 : inf k u i (h x) / 2 % 2 = (h x).toNat := by clear * - i3 s1; lia
  have rr (t w) (hw : w < 32) : rowW (update h y t) (update p y true) w =
      if w = v then rowW h p v + 2 ^ m * 4294967296 + 2 ^ m * t.toNat - 2 ^ m * (h y).toNat else rowW h p w := by
    have h1 := word_update h t v32 m32 hw
    --> h1 : ((word fun j => update h (loc v m) t (loc w j)) + if w = v then 2 ^ m * (h (loc v m)).toNat else 0) = (word fun j => h (loc w j)) + if w = v then 2 ^ m * t.toNat else 0
    have h2 := word_update p true v32 m32 hw
    --> h2 : ((word fun j => update p (loc v m) true (loc w j)) + if w = v then 2 ^ m * (p (loc v m)).toNat else 0) = (word fun j => p (loc w j)) + if w = v then 2 ^ m * true.toNat else 0
    clear * - h1 h2 ly py
    by_cases e : w = v <;> simp [e, ly, py, rowW] at h1 h2 ⊢ <;> omega
  have r2 := rr (h y)
  --> r2 : ∀ w < 32, rowW (update h y (h y)) (update p y true) w = if w = v then rowW h p v + 2 ^ m * 4294967296 + 2 ^ m * (h y).toNat - 2 ^ m * (h y).toNat else rowW h p w
  simp only [update_eq_self, Nat.add_sub_cancel] at r2
  --> r2 : ∀ w < 32, rowW h (update p y true) w = if w = v then rowW h p v + 2 ^ m * 4294967296 else rowW h p w
  have p1 : ∀ i < 32, update p y true (loc 0 i) := by clear * - p0; grind
  rw [walk_eq]
  extract_lets back same J t c Q w f g v'
  --> back same J t c Q w f g v' : ℕ
  --> ⊢ Spec k h p x b (if g * (a / 16) = 0 ∨ n = 0 then g else ap (walk (n - 1) g (inf k u i (h x)) (a / 16)) (update (update (rows h p u) 1 (if back = 0 then v' else rows h p u 1)) 31 (if back = 0 then rows h p u 31 else v')))
  have e0 : back = j / 2 := by clear * - hj; lia
  have e1 : same = (decide (h y = h x)).toNat := by simp only [same, i4, hs]; /-> ⊢ (1 + (h x).toNat + (h y).toNat) % 2 = (decide (h y = h x)).toNat -/ cases h x <;> cases h y <;> rfl
  have e2 : J = inf k v m (h y) := by simp only [J, i2, hs, e0]; refine congrArg info ?_; clear * - hv hm hj q1 q3; /-> ⊢ (k * 2048 + u * 64 + i * 2 + u % 2 + a % 2 * 2 + 63 - ↑j / 2 * 128) * 2 + (h y).toNat = (k * 2048 + v * 64 + m * 2 + v % 2) * 2 + (h y).toNat -/ lia
  have e3 : Q = 2 ^ m := by
    simp only [Q, i1, show m = i + u % 2 - 1 + a % 2 by clear * - hm hj q3; lia, pow_add]
    --> ⊢ 2 ^ (i + u % 2 - 1) * (1 + a % 2) = 2 ^ (i + u % 2 - 1) * 2 ^ (a % 2)
    rcases a.mod_two_eq_zero_or_one with e | e <;> simp [e]
  have e4 (A B : Fin 32) (C) (e : C = (u + if j.1 < 2 then A.1 else B) % 32) :
      rows h p u A * (1 - back) + rows h p u B * back = rowW h p C := by rw [e0, e]; clear * -; /-> ⊢ rows h p u A * (1 - ↑j / 2) + rows h p u B * (↑j / 2) = rowW h p ((u + if ↑j < 2 then ↑A else ↑B) % 32) -/ fin_cases j <;> simp [rows]
  have e5 : w = rowW h p v + 2 ^ m * 4294967296 := by simp only [w, e3, e4 1 31 v (by clear * - hv q1 q2; /-> ⊢ v = (u + if ↑j < 2 then ↑1 else ↑31) % 32 -/ lia)]
  obtain ⟨t1, t2, t3⟩ := act_spec F q' h (update p y true) ly (h y = h x) (t := t)
    (fun e => ⟨j.rev, by rw [← hy, nb_nb, hy]; /-> e : decide (h y = h x) = true  ⊢ seen k h (update p y true) (h y) x = 5 -/ simp [seen, kx, of_decide_eq_true e, xy, hp]⟩)
    (by rw [r2, r2, if_neg, if_neg, ← e4 2 0 (v + 1), ← e4 0 30 (v - 1), ← e2, ← e1] <;> clear * - hv q' q1 <;> unfold Inner at q' <;> lia)
  --> t1 : Todo k h (update p y true) y (t / 1024);  t2 : t % 1024 < 625
  --> t3 : ∀ l < 4, ↑(lane (t % 1024) l) = if Stuck k l (h y) y then 4 else min 4 (↑(load k l h (update p y true) y) - 5 * ↑(decide (h y = h x)).toNat)
  have hf : Spec k h (update p y true) y c f := by
    have := ih (n - 1) (by omega) q' ly ky (by simp) (b := c) (less_spec t2).1 t1 (by omega) p1
    --> this : Spec k h (update p y true) y c (if c * (t / 1024) = 0 then c else ap (walk (n - 1) c (inf k v m (h y)) (t / 1024)) (rows h (update p y true) v))
    simp only [f, n0, or_false]
    --> ⊢ Spec k h (update p y true) y c (if c * (t / 1024) = 0 then c else ap (walk (n - 1) c J (t / 1024)) (if back = 0 then update (fun m => rows h p u (m + 1)) 0 w else update (fun m => rows h p u (m + 31)) 0 w))
    generalize hR : (if back = 0 then _ else _ : Fin 32 → ℕ) = R
    --> R : Fin 32 → ℕ
    --> hR : (if back = 0 then update (fun m => rows h p u (m + 1)) 0 w else update (fun m => rows h p u (m + 31)) 0 w) = R
    --> ⊢ Spec k h (update p y true) y c (if c * (t / 1024) = 0 then c else ap (walk (n - 1) c J (t / 1024)) R)
    suffices e : R = rows h (update p y true) v by rw [e, e2]; /-> e : R = rows h (update p y true) v  ⊢ Spec k h (update p y true) y c (if c * (t / 1024) = 0 then c else ap (walk (n - 1) c (inf k v m (h y)) (t / 1024)) (rows h (update p y true) v)) -/ exact this
    subst hR; funext z
    --> z : Fin 32
    --> ⊢ (if back = 0 then update (fun m => rows h p u (m + 1)) 0 w else update (fun m => rows h p u (m + 31)) 0 w) z = rows h (update p y true) v z
    simp only [ite_apply, update_apply, rows, r2 ((v + z) % 32) (Nat.mod_lt _ (by simp)), e5, e0]
    --> ⊢ (if ↑j / 2 = 0 then if z = 0 then rowW h p v + 2 ^ m * 4294967296 else rowW h p ((u + ↑(z + 1)) % 32) else if z = 0 then rowW h p v + 2 ^ m * 4294967296 else rowW h p ((u + ↑(z + 31)) % 32)) = if (v + ↑z) % 32 = v then rowW h p v + 2 ^ m * 4294967296 else rowW h p ((v + ↑z) % 32)
    clear * - hv q1 q2
    split_ifs <;> first | with_reducible rfl | omega | exact congrArg (rowW h p) (by omega)
  have hg : g < 625 ∧ ∀ l < 4, lane g l = if h y = h x then lane f l else lane b l - lane f l := by
    by_cases e : h y = h x
    --> e : h y = h x
    · simpa [g, e1, e, lane] using @less_spec f 0
    --> e : ¬h y = h x
    · simpa [g, e1, e] using @less_spec b f hf.1
  refine spec_step kx hp hy ky py (fun l hl => ?_) hf hg.2 ?_
  --> l : ℕ;  hl : l < 4
  --> ⊢ (h y = h x → lane c l ≤ lane b l) ∧ ↑(lane c l) = if Stuck k l (h y) y then 0 else max 0 ((if h y = h x then ↑(lane b l) + 5 else 4) - ↑(load k l h (update p y true) y))
  · have h1 := t3 l hl; have h2 := lane_le b l
    --> h1 : ↑(lane (t % 1024) l) = if Stuck k l (h y) y then 4 else min 4 (↑(load k l h (update p y true) y) - 5 * ↑(decide (h y = h x)).toNat)
    --> h2 : lane b l ≤ 4
    rw [(less_spec t2).2 l hl, e1]
    --> ⊢ (h y = h x → lane (b * (decide (h y = h x)).toNat + 624 * (1 - (decide (h y = h x)).toNat)) l - lane (t % 1024) l ≤ lane b l) ∧ ↑(lane (b * (decide (h y = h x)).toNat + 624 * (1 - (decide (h y = h x)).toNat)) l - lane (t % 1024) l) = …
    clear_value t; clear * - h1 h2 hl
    split_ifs at h1 ⊢ <;> by_cases e : h y = h x <;> simp [e, lane_top l hl] at h1 ⊢ <;> first | contradiction | omega
  --> ⊢ Spec k (update h y !h x) (update p y true) x g …
  have := ih (n - 1) (by omega) q hx kx (h := update h y !h x) (p := update p y true) (a := a / 16) (by simp [xy, hp]) hg.1
    ⟨(Nat.div_le_self _ _).trans_lt ha.1, fun i s => by
      --> q : Inner k u i✝;  hx : loc u i✝ = x;  q3 : 0 < i✝;  q4 : i✝ < 31;  hm : m = i✝ + u % 2 + ↑j % 2 - 1
      --> i1 : inf k u i✝ (h x) / 4294967296 = 2 ^ (i✝ + u % 2 - 1)
      --> i2 : inf k u i✝ (h x) / 65536 % 65536 = k * 2048 + u * 64 + i✝ * 2 + u % 2
      --> i3 : inf k u i✝ (h x) % 1024 = masks k u i✝ (h x).toNat * 4 + (h x).toNat * 2
      --> i4 : inf k u i✝ (h x) / 2 % 2 = (h x).toNat;  i : Fin 4
      --> ⊢ tally (a / 16) (↑i + 4 * s.toNat) = if Known k (nb x i) ∧ update p y true (nb x i) = false ∧ update h y (!h x) (nb x i) = s then 1 else 0
      have h1 := ha.2 i s
      --> h1 : tally a (↑i + 4 * s.toNat) = if Known k (nb x i) ∧ p (nb x i) = false ∧ h (nb x i) = s then 1 else 0
      have h2 : nb x i = y ↔ i = j := by rw [← hy, nb_inj]
      rw [ts, a8] at h1
      --> h1 : (tally (a / 16) (↑i + 4 * s.toNat) + if ↑j + 4 * (h y).toNat = ↑i + 4 * s.toNat then 1 else 0) = …
      clear * - h1 h2 ky py
      grind⟩ (by omega) p1
  --> this : Spec k (update h y !h x) (update p y true) x g (if g * (a / 16) = 0 then g else ap (walk (n - 1) g (inf k u i (update h y (!h x) x)) (a / 16)) (rows (update h y !h x) (update p y true) u))
  simp only [n0, or_false]
  --> ⊢ Spec k (update h y !h x) (update p y true) x g (if g * (a / 16) = 0 then g else …)
  rw [update_of_ne xy] at this
  --> this : Spec k (update h y !h x) (update p y true) x g (if g * (a / 16) = 0 then g else ap (walk (n - 1) g (inf k u i (h x)) (a / 16)) …)
  rwa [show update _ (31 : Fin 32) _ = rows (update h y !h x) (update p y true) u from funext fun z => ?_]
  --> z : Fin 32  ⊢ update … 31 … z = rows (update h y !h x) (update p y true) u z
  simp only [update_apply, rows, rr _ ((u + z) % 32) (by omega), v', e5, e0, e3, i4, hs, show (!h x).toNat = 1 - (h x).toNat by cases h x <;> rfl]
  clear * - hv q1 q2
  split_ifs <;> first | with_reducible rfl | (exfalso; omega) | exact congrArg (rowW h p) (by omega)

lemma turn_spec (F : Facts) (q : Inner k u i) (hx : loc u i = x) (kx : Known k x) (hp : p x = false) (p0 : ∀ i < 32, p (loc 0 i)) {z f} (hz : z = 32 * u + i)
    (hf : f = ap (turn ((z / 32 + 30) % 32) k z) (rows h (update p x true) 2)) :
    f % 2 = (h x).toNat ∧ ∀ l < 4, 2 * lane (f / 2) l = G (cfg k l h (update p x true)) - G (cfg k l h p) := by
  have e (n u) (p : V → Bool) : ap (turn n k z) (rows h p u) = ap (turn 0 k z) (rows h p ((u + n) % 32)) := by
    induction n generalizing u with
    --> ⊢ ap (turn 0 k z) (rows h p u) = ap (turn 0 k z) (rows h p ((u + 0) % 32))
    | zero => exact congrArg _ (by funext m; /-> m : Fin 32  ⊢ rows h p u m = rows h p ((u + 0) % 32) m -/ simp [rows])
    | succ n ih =>
      --> ih : ∀ (u : ℕ), ap (turn n k z) (rows h p u) = ap (turn 0 k z) (rows h p ((u + n) % 32))
      --> ⊢ ap (turn (n + 1) k z) (rows h p u) = ap (turn 0 k z) (rows h p ((u + (n + 1)) % 32))
      rw [show u + (n + 1) = u + 1 + n by omega, ← ih, ap, turn]
      simp [ap, rows, add_assoc]
  have z1 : z / 32 = u ∧ (2 + (u + 30) % 32) % 32 = u ∧ (u + (0 : Fin 32)) % 32 = u ∧ (u + (1 : Fin 32)) % 32 = u + 1 ∧
    (u + (31 : Fin 32)) % 32 = u - 1 ∧ k * 4096 + z * 4 + u % 2 * 2 = (k * 2048 + u * 64 + i * 2 + u % 2) * 2 := by unfold Inner at q; /-> q : k < last + 3 ∧ 0 < u ∧ u < 31 ∧ 0 < i ∧ i < 31 -/ omega
  have z2 : info ((k * 2048 + u * 64 + i * 2 + u % 2) * 2) / 4294967296 * (2 - u % 2) = 2 ^ i := by
    have := (inf_spec F q false).1
    --> this : inf k u i false / 4294967296 = 2 ^ (i + u % 2 - 1)
    rw [inf, Bool.toNat_false, add_zero] at this
    --> this : info ((k * 2048 + u * 64 + i * 2 + u % 2) * 2) / 4294967296 = 2 ^ (i + u % 2 - 1)
    rw [this]
    --> ⊢ 2 ^ (i + u % 2 - 1) * (2 - u % 2) = 2 ^ i
    rcases u.mod_two_eq_zero_or_one with e | e <;> simp [e, pow_sub_one_mul q.2.2.2.1.ne']
  rw [e, ap, turn] at hf
  simp only [z1, z2] at hf
  rw [← ap.eq_1 (walk 2000 _ _ _) (rows h _ u), if_true] at hf
  simp only [rows, z1, ← bit.eq_1, (bit_rowW _ _ _ (q.2.2.2.2.trans (by simp))).1, ← inf.eq_1, ← look.eq_1, hx] at hf
  generalize ht : act _ = t at hf
  --> t : ℕ
  --> ht : act (inf k u i (h x) % 1024 * 256 + look (rowW h (update p x true) (u + 1) / (inf k u i (h x) / 4294967296)) (rowW h (update p x true) (u - 1) / (inf k u i (h x) / 4294967296))) = t
  --> hf : f = (if less (624 * 625 + t % 1024) * (t / 1024) = 0 then less (624 * 625 + t % 1024) else ap (walk 2000 (less (624 * 625 + t % 1024)) (inf k u i (h x)) (t / 1024)) (rows h (update p x true) u)) * 2 + (h x).toNat
  obtain ⟨t1, t2, t3⟩ := act_spec F q h (update p x true) hx false (t := t) (by simp) (by simp [ht])
  --> t1 : Todo k h (update p x true) x (t / 1024);  t2 : t % 1024 < 625
  --> t3 : ∀ l < 4, ↑(lane (t % 1024) l) = if Stuck k l (h x) x then 4 else min 4 (↑(load k l h (update p x true) x) - 5 * ↑false.toNat)
  have w := walk_spec F 2000 q hx kx (by simp) (less_spec (b := 624) t2).1 t1 ((card_filter_le _ _).trans (by simp))
    (by clear * - p0; /-> ⊢ ∀ i < 32, update p x true (loc 0 i) = true -/ grind)
  --> w : Spec k h (update p x true) x (less (624 * 625 + t % 1024)) (if less (624 * 625 + t % 1024) * (t / 1024) = 0 then less (624 * 625 + t % 1024) else ap (walk 2000 (less (624 * 625 + t % 1024)) (inf k u i (h x)) (t / 1024)) (rows h (update p x true) u))
  obtain ⟨g, w, hf⟩ : ∃ g, Spec k h (update p x true) x (less (624 * 625 + t % 1024)) g ∧ f = g * 2 + (h x).toNat := ⟨_, w, hf⟩
  have := (h x).toNat_lt
  --> this : (h x).toNat < 2
  clear z1 z2 ht e hz
  refine ⟨by omega, fun l hl => ?_⟩
  --> l : ℕ;  hl : l < 4
  have h1 := w.2 l hl
  --> h1 : 2 * ↑(lane g l) = max 0 (2 * ↑(lane (less (624 * 625 + t % 1024)) l) + 2 * ↑(load k l h (update p x true) x) - gap k l h (update p x true) x)
  have h2 := t3 l hl
  --> h2 : ↑(lane (t % 1024) l) = if Stuck k l (h x) x then 4 else min 4 (↑(load k l h (update p x true) x) - 5 * ↑false.toNat)
  have h3 := load_le (h := h) (p := update p x true) l kx (by simp)
  --> h3 : 2 * ↑(load k l h (update p x true) x) ≤ gap k l h (update p x true) x
  have h4 := G_split (cfg k l h p) x (h x)
  --> h4 : G (cfg k l h p) = min (G (update (cfg k l h p) x (pin (h x))) + fld (cfg k l h p x) (h x)) (G (update (cfg k l h p) x (pin !h x)) + fld (cfg k l h p x) !h x)
  have e : cfg k l h (update p x true) = update (cfg k l h p) x (pin (h x)) := by
    funext z; /-> z : V  ⊢ cfg k l h (update p x true) z = update (cfg k l h p) x (pin (h x)) z -/ by_cases e : z = x <;> simp [cfg, e, kx]
  simp only [(less_spec t2).2 l hl, lane_top l hl, gap, e, update_idem, show f / 2 = g by omega] at h1 h3 ⊢
  --> h1 : 2 * ↑(lane g l) = max 0 (2 * ↑(4 - lane (t % 1024) l) + … - (G (update (cfg k l h p) x (pin !h x)) + 20 - G (update (cfg k l h p) x (pin (h x)))))
  --> h3 : … ≤ G (update (cfg k l h p) x (pin !h x)) + 20 - G (update (cfg k l h p) x (pin (h x)))
  --> ⊢ 2 * ↑(lane g l) = G (update (cfg k l h p) x (pin (h x))) - G (cfg k l h p)
  split_ifs at h2 with st
  --> st : Stuck k l (h x) x;  h2 : ↑(lane (t % 1024) l) = 4
  · have e : update (cfg k l h p) x (pin (h x)) = cfg k l h p := by simp only [update_eq_self_iff, cfg, kx, st]; /-> ⊢ pin (h x) = if True then if p x = true ∨ True then pin (h x) else free (h x) else pin (decide (l < 2)) -/ simp
    rw [e]; /-> ⊢ 2 * ↑(lane g l) = G (cfg k l h p) - G (cfg k l h p) -/ omega
  --> st : ¬Stuck k l (h x) x
  --> h2 : ↑(lane (t % 1024) l) = min 4 (↑(load k l h (update p x true) x) - 5 * ↑false.toNat)
  · have e : cfg k l h p x = free (h x) := by simp only [cfg, kx, st]; /-> ⊢ (if True then if p x = true ∨ False then pin (h x) else free (h x) else pin (decide (l < 2))) = free (h x) -/ simp [hp]
    have z : ∀ s t, fld (free s) t = if s = t then 0 else 12 := by decide
    simp [e, z] at h2 h4; /-> h2 : ↑(lane (t % 1024) l) = min 4 ↑(load k l h (update p x true) x);  h4 : G (cfg k l h p) = min (G (update (cfg k l h p) x (pin (h x)))) (G (update (cfg k l h p) x (pin !h x)) + 12) -/ omega

end RF
end
end

section -- R.Prob

/-! A calculus of upper bounds on expectations. -/
noncomputable section
namespace RF
set_option maxHeartbeats 400000
open Finset Function MeasureTheory ProbabilityTheory Chance ENNReal BigOperators

/-- The positive part of `f` has outer expectation at most `b`. -/
def Ex (f : Draw → ℝ) (b : ℝ) : Prop :=
  0 ≤ b ∧ ∃ g : Draw → ℝ≥0∞, Measurable g ∧ (∀ d, .ofReal (f d) ≤ g d) ∧ ∫⁻ d, g d ∂law ≤ .ofReal b

lemma Ex.mono {f g a b} (h : Ex f a) (h1 : ∀ d, g d ≤ f d) (h2 : a ≤ b) : Ex g b := by
  obtain ⟨h0, k, hk, p, q⟩ := h
  exact ⟨h0.trans h2, k, hk, fun d => (ofReal_le_ofReal (h1 d)).trans (p d), q.trans (ofReal_le_ofReal h2)⟩

lemma Ex.le {f a b} (h : Ex f a) (h2 : a ≤ b) : Ex f b := h.mono (fun _ => le_rfl) h2

lemma Ex.const {a : ℝ} (h : 0 ≤ a) : Ex (fun _ => a) a := ⟨h, _, measurable_const, fun _ => le_rfl, by simp⟩

lemma Ex.markov {f b t} {P : Draw → Prop} (h : Ex f b) (ht : 0 < t) (hP : ∀ d, P d → t ≤ f d)
    (hp : (1 : ℝ) / 10 ^ 9 < law.real {d | P d}) : t < 10 ^ 9 * b := by
  obtain ⟨h0, g, hg, p, q⟩ := h
  --> h0 : 0 ≤ b;  g : Draw → ℝ≥0∞;  hg : Measurable g;  p : ∀ (d : Draw), ENNReal.ofReal (f d) ≤ g d
  --> q : ∫⁻ (d : Draw), g d ∂law ≤ ENNReal.ofReal b
  have : .ofReal t * law {d | P d} ≤ .ofReal b := le_trans (by
    --> ⊢ ENNReal.ofReal t * law {d | P d} ≤ ENNReal.ofReal t * law {x | ENNReal.ofReal t ≤ g x}
    gcongr 2; exact fun d hd => (ofReal_le_ofReal (hP d hd)).trans (p d)) ((mul_meas_ge_le_lintegral hg (.ofReal t)).trans q)
  have := toReal_le_of_le_ofReal h0 this
  --> this : (ENNReal.ofReal t * law {d | P d}).toReal ≤ b
  rw [toReal_mul, toReal_ofReal ht.le, ← measureReal_def] at this
  --> this : t * law.real {d | P d} ≤ b
  nlinarith

lemma Ex.prod {f : ℕ → Draw → ℝ} {b : ℕ → ℝ} (s : Finset ℕ) (h0 : ∀ i d, 0 ≤ f i d) (h : ∀ i ∈ s, Ex (f i) (b i)) :
    Ex (fun d => ∏ i ∈ s, f i (part d i)) (∏ i ∈ s, b i) := by
  have k (i) : ∃ g : Draw → ℝ≥0∞, Measurable g ∧ (i ∈ s → (∀ d, .ofReal (f i d) ≤ g d) ∧ ∫⁻ d, g d ∂law ≤ .ofReal (b i)) := by
    by_cases e : i ∈ s
    --> e : i ∈ s
    · simpa [e] using (h i e).2
    --> e : i ∉ s
    · exact ⟨0, measurable_const, by simp [e]⟩
  choose g hg p using k
  --> g : ℕ → Draw → ℝ≥0∞;  hg : ∀ (i : ℕ), Measurable (g i)
  --> p : ∀ i ∈ s, (∀ (d : Draw), ENNReal.ofReal (f i d) ≤ g i d) ∧ ∫⁻ (d : Draw), g i d ∂law ≤ ENNReal.ofReal (b i)
  have hm (i) := (hg i).comp (measurable_part i)
  --> hm : ∀ (i : ℕ), Measurable (g i ∘ fun x => part x i)
  refine ⟨prod_nonneg fun i e => (h i e).1, fun d => ∏ i ∈ s, g i (part d i), by fun_prop, fun d => ?_, ?_⟩
  --> d : Draw
  --> ⊢ ENNReal.ofReal ((fun d => ∏ i ∈ s, f i (part d i)) d) ≤ (fun d => ∏ i ∈ s, g i (part d i)) d
  · rw [ofReal_prod_of_nonneg fun _ _ => h0 _ _]
    --> ⊢ ∏ i ∈ s, ENNReal.ofReal (f i (part d i)) ≤ (fun d => ∏ i ∈ s, g i (part d i)) d
    exact prod_le_prod' fun i e => (p i e).1 _
  --> ⊢ ∫⁻ (d : Draw), (fun d => ∏ i ∈ s, g i (part d i)) d ∂law ≤ ENNReal.ofReal (∏ i ∈ s, b i)
  · rw [ofReal_prod_of_nonneg fun i e => (h i e).1]
    --> ⊢ ∫⁻ (d : Draw), (fun d => ∏ i ∈ s, g i (part d i)) d ∂law ≤ ∏ i ∈ s, ENNReal.ofReal (b i)
    exact (lintegral_prod_eq_prod_lintegral_of_indepFun s _ (indep_part.comp g hg) hm).trans_le
      (prod_le_prod' fun i e => ((law_part i).lintegral_comp (hg i)).trans_le (p i e).2)

/-- `d` with its part `i` replaced by `e`. -/
def graft (i : ℕ) (d e : Draw) : Draw
  | ([], j) => d ([], j)
  | (a :: l, j) => if a = i then e (l, j) else d (a :: l, j)

lemma measurable_bind {α β : Type} [Countable α] [MeasurableSpace α] [MeasurableSingletonClass α] [MeasurableSpace β]
    {X : Draw → α} {f : α → Draw → β} (i) (hX : Measurable X) (hf : ∀ a, Measurable (f a)) :
    Measurable fun d => f (X d) (part d i) :=
  (measurable_from_prod_countable_right (f := uncurry f) hf).comp (hX.prodMk (measurable_part i))

lemma Ex.bind {α : Type} [Countable α] [MeasurableSpace α] [MeasurableSingletonClass α] {X : Draw → α}
    {f : α → Draw → ℝ} {b : α → ℝ} {B} (i : ℕ) (hX : Measurable X) (hi : ∀ d e, X (graft i d e) = X d)
    (hf : ∀ a, Ex (f a) (b a)) (hb : Ex (fun d => b (X d)) B) : Ex (fun d => f (X d) (part d i)) B := by
  choose _ g hg p q using hf
  --> h✝ : ∀ (a : α), 0 ≤ b a;  g : α → Draw → ℝ≥0∞;  hg : ∀ (a : α), Measurable (g a)
  --> p : ∀ (a : α) (d : Draw), ENNReal.ofReal (f a d) ≤ g a d
  --> q : ∀ (a : α), ∫⁻ (d : Draw), g a d ∂law ≤ ENNReal.ofReal (b a)
  obtain ⟨h0, k, -, r, s⟩ := hb
  --> h0 : 0 ≤ B;  k : Draw → ℝ≥0∞;  r : ∀ (d : Draw), ENNReal.ofReal ((fun d => b (X d)) d) ≤ k d
  --> s : ∫⁻ (d : Draw), k d ∂law ≤ ENNReal.ofReal B
  have hm := measurable_bind i hX hg
  --> hm : Measurable fun d => g (X d) (part d i)
  refine ⟨h0, _, hm, fun d => p _ _, le_trans ?_ s⟩
  --> ⊢ ∫⁻ (d : Draw), g (X d) (part d i) ∂law ≤ ∫⁻ (d : Draw), k d ∂law
  let F : List ℕ × ℕ → List ℕ × ℕ := fun k => (if k.1.head? = some i then 1 :: k.1.tail else 0 :: k.1, k.2)
  have m1 : MeasurePreserving (fun (d : Draw) k => d (F k)) law law :=
    ⟨by fun_prop, Measure.map_infinitePi_infinitePi_of_inj (by rintro ⟨_ | _, _⟩ ⟨_ | _, _⟩ <;> simp [F] <;> grind)⟩
  have e1 (d : Draw) : (fun k => d (F k)) = graft i (part d 0) (part d 1) := by
    funext ⟨l, j⟩; cases l <;> simp [F, graft, part]; /-> j : ℕ;  tail✝ : List ℕ  ⊢ d (if head✝ = i then 1 :: tail✝ else 0 :: head✝ :: tail✝, j) = if head✝ = i then d (1 :: tail✝, j) else d (0 :: head✝ :: tail✝, j) -/ split_ifs <;> rfl
  have e2 (d e) : part (graft i d e) i = e := by funext k; /-> r : ∀ (d : Draw), ENNReal.ofReal ((fun d => b (X d)) d) ≤ k✝ d;  s : ∫⁻ (d : Draw), k✝ d ∂law ≤ ENNReal.ofReal B;  k : List ℕ × ℕ  ⊢ part (graft i d e) i k = e k -/ simp [part, graft]
  have m2 : MeasurePreserving (fun d => (part d 0, part d 1)) law (law.prod law) := ⟨by fun_prop, by
    --> ⊢ Measure.map (fun d => (part d 0, part d 1)) law = law.prod law
    rw [(indepFun_iff_map_prod_eq_prod_map_map (by fun_prop) (by fun_prop)).1 (indep_part.indepFun zero_ne_one)]
    --> ⊢ (Measure.map (fun d => part d 0) law).prod (Measure.map (fun d => part d 1) law) = law.prod law
    simp only [(law_part _).map_eq]⟩
  have m3 : Measurable fun d : Draw × Draw => g (X d.1) d.2 :=
    (measurable_from_prod_countable_right (f := uncurry g) hg).comp (hX.prodMap measurable_id)
  rw [← m1.lintegral_comp hm]
  --> ⊢ ∫⁻ (a : Draw), g (X fun k => a (F k)) (part (fun k => a (F k)) i) ∂law ≤ ∫⁻ (d : Draw), k d ∂law
  simp only [e1, e2, hi]
  --> ⊢ ∫⁻ (a : Draw), g (X (part a 0)) (part a 1) ∂law ≤ ∫⁻ (d : Draw), k d ∂law
  rw [m2.lintegral_comp m3, lintegral_prod _ m3.aemeasurable]
  --> ⊢ ∫⁻ (x : Draw), ∫⁻ (y : Draw), g (X (x, y).1) (x, y).2 ∂law ∂law ≤ ∫⁻ (d : Draw), k d ∂law
  exact lintegral_mono fun d => (q _).trans (r d)

variable {α β ι κ : Type} [Fintype α] [Fintype β] [Fintype ι] [Fintype κ] [DecidableEq ι] [DecidableEq κ]

/-- `g` maps the uniform distribution to the uniform distribution. -/
def Fair (g : α → β) : Prop := ∀ φ : β → ℝ, 𝔼 a, φ (g a) = 𝔼 b, φ b

lemma Fair.of_bij {g : α → β} (h : Bijective g) : Fair g := fun _ => Fintype.expect_bijective g h _ _ fun _ => rfl

lemma Fair.restrict [Nonempty α] {e : ι → κ} (he : Injective e) : Fair fun (z : κ → α) i => z (e i) := fun φ => by
  --> ⊢ 𝔼 a, φ ((fun z i => z (e i)) a) = 𝔼 b, φ b
  have : Involutive fun p : (κ → α) × (ι → α) => (extend e p.2 p.1, fun i => p.1 (e i)) := fun p => by
    --> p : (κ → α) × (ι → α)
    --> ⊢ (fun p => (Function.extend e p.2 p.1, fun i => p.1 (e i))) ((fun p => (Function.extend e p.2 p.1, fun i => p.1 (e i))) p) = p
    ext k
    --> k : κ  ⊢ (… …).1 k = p.1 k
    · by_cases h : ∃ i, e i = k
      --> h : ∃ i, e i = k
      · obtain ⟨i, rfl⟩ := h; /-> i : ι  ⊢ … (e i) = p.1 (e i) -/ simp [he]
      --> h : ¬∃ i, e i = k
      · simp only [extend_apply' _ _ _ h]
    --> k : ι  ⊢ (… …).2 k = p.2 k
    · simp [he]
  simpa only [← univ_product_univ, expect_product, Fintype.expect_const] using Fair.of_bij this.bijective (φ ·.2)

lemma expect_mix [Nonempty α] (p : ι → Prop) [DecidablePred p] (φ : (ι → α) → ℝ) :
    𝔼 a : ι → α, 𝔼 b : ι → α, φ (fun i => if p i then a i else b i) = 𝔼 a, φ a := by
  have : Involutive fun z : (ι → α) × (ι → α) => (fun i => if p i then z.1 i else z.2 i, fun i => if p i then z.2 i else z.1 i) :=
    fun z => by ext i <;> by_cases h : p i <;> simp [h]
  simpa only [← univ_product_univ, expect_product, Fintype.expect_const] using Fair.of_bij this.bijective (φ ·.1)

variable [MeasurableSpace α] [MeasurableSingletonClass α] [MeasurableSpace β]

def Unif (X : Draw → α) : Prop := Measurable X ∧ ∀ φ : α → ℝ, ∫ d, φ (X d) ∂law = 𝔼 a, φ a

lemma Unif.comp {X : Draw → α} {g : α → β} (h : Unif X) (hg : Fair g) : Unif fun d => g (X d) :=
  ⟨(measurable_of_finite g).comp h.1, fun φ => (h.2 fun a => φ (g a)).trans (hg φ)⟩

lemma Unif.ex {X : Draw → α} (h : Unif X) (φ : α → ℝ) (h0 : ∀ a, 0 ≤ φ a) : Ex (fun d => φ (X d)) (𝔼 a, φ a) := by
  refine ⟨expect_nonneg fun _ _ => h0 _, _, ((measurable_of_finite φ).comp h.1).ennreal_ofReal, fun _ => le_rfl, ?_⟩
  --> ⊢ ∫⁻ (d : Draw), ENNReal.ofReal ((φ ∘ X) d) ∂law ≤ ENNReal.ofReal (𝔼 a, φ a)
  rw [← h.2]
  --> ⊢ ∫⁻ (d : Draw), ENNReal.ofReal ((φ ∘ X) d) ∂law ≤ ENNReal.ofReal (∫ (d : Draw), φ (X d) ∂law)
  exact (ofReal_integral_eq_lintegral_ofReal (Integrable.of_finite.comp_measurable h.1) (.of_forall fun _ => h0 _)).ge

lemma unif_randint (N : ℕ) (hN : 0 < N) {e : ι → ℕ} (he : Injective e) :
    Unif fun d i => (⟨randint d (e i) N, randint_lt _ _ hN⟩ : Fin N) := by
  let f (u : ℝ) : Fin N := ⟨⌊N * u⌋₊ % N, Nat.mod_lt _ hN⟩
  have hf : Measurable f := … (left out)
  change Unif fun d i => f (uniform d (e i))
  refine ⟨by fun_prop, fun φ => ?_⟩
  --> φ : (ι → Fin N) → ℝ  ⊢ ∫ (d : Draw), φ ((fun d i => f (uniform d (e i))) d) ∂law = 𝔼 a, φ a
  have := (indep_uniform.precomp he).comp _ fun _ => hf
  --> this : iIndepFun (fun i => f ∘ fun d => uniform d (e i)) law
  rw [iIndepFun_iff_map_fun_eq_pi_map (by fun_prop)] at this
  --> this : Measure.map (fun ω i => (f ∘ fun d => uniform d (e i)) ω) law = Measure.pi fun i => Measure.map (f ∘ fun d => uniform d (e i)) law
  simp only [comp_def] at this
  --> this : Measure.map (fun ω i => f (uniform ω (e i))) law = Measure.pi fun i => Measure.map (fun x => f (uniform x (e i))) law
  rw [← integral_map (by fun_prop) (measurable_of_finite φ).aestronglyMeasurable, this, integral_fintype .of_finite,
    Fintype.expect_eq_sum_div_card, sum_div]
  --> ⊢ ∑ x, (Measure.pi fun i => Measure.map (fun x => f (uniform x (e i))) law).real {x} • φ x = ∑ i, φ i / ↑(Fintype.card (ι → Fin N))
  refine sum_congr rfl fun z _ => ?_
  --> z : ι → Fin N;  x✝ : z ∈ univ  ⊢ … {z} • φ z = φ z / ↑(Fintype.card (ι → Fin N))
  have k (i) : (law.map (fun d => f (uniform d (e i))) {z i}).toReal = 1 / N := by
    rw [Measure.map_apply (by fun_prop) (by simp), ← law_randint (e i) (z i).2]
    --> ⊢ (law ((fun d => f (uniform d (e i))) ⁻¹' {z i})).toReal = law.real {d | randint d (e i) N = ↑(z i)}
    congr 2; ext d; /-> d : Draw  ⊢ d ∈ (fun d => f (uniform d (e i))) ⁻¹' {z i} ↔ d ∈ {d | randint d (e i) N = ↑(z i)} -/ exact Fin.ext_iff
  simp [measureReal_def, k, inv_mul_eq_div]

def coin (d : Draw) (n : ℕ) : Bool := (randint d (n / 63) 9223372036854775808).testBit (n % 63)

lemma unif_bits {e : ι → ℕ} (he : Injective e) {n} (hn : 0 < n) :
    Unif fun d i => (randint d (e i / n) (2 ^ n)).testBit (e i % n) := by
  obtain ⟨W, hW⟩ := Finite.exists_le e
  --> W : ℕ;  hW : ∀ (i : ι), e i ≤ W
  have h1 : Fair fun (z : Fin (W + 1) → Fin (2 ^ n)) (p : Fin (W + 1) × Fin n) => (z p.1).1.testBit p.2 := by
    refine .of_bij ((Fintype.bijective_iff_injective_and_card _).2 ⟨fun a b h => funext fun w => Fin.ext ?_, by simp [pow_mul']⟩)
    --> a b : Fin (W + 1) → Fin (2 ^ n)
    --> h : (fun z p => (↑(z p.1)).testBit ↑p.2) a = (fun z p => (↑(z p.1)).testBit ↑p.2) b;  w : Fin (W + 1)
    --> ⊢ ↑(a w) = ↑(b w)
    refine Nat.eq_of_testBit_eq fun i => ?_
    --> i : ℕ  ⊢ (↑(a w)).testBit i = (↑(b w)).testBit i
    by_cases k : i < n
    --> k : i < n
    · exact congrFun h (w, ⟨i, k⟩)
    --> k : ¬i < n
    · simp only [Nat.testBit_lt_two_pow ((Fin.is_lt _).trans_le (Nat.pow_le_pow_right two_pos (not_lt.1 k)))]
  have h2 := (unif_randint (2 ^ n) (by simp) (Fin.val_injective (n := W + 1))).comp h1
  --> h2 : Unif fun d p => (↑((fun i => ⟨randint d (↑i) (2 ^ n), ⋯⟩) p.1)).testBit ↑p.2
  have h3 := h2.comp (Fair.restrict
    (e := fun i => (⟨e i / n, Nat.lt_succ_of_le ((Nat.div_le_self _ _).trans (hW i))⟩, ⟨e i % n, Nat.mod_lt _ hn⟩))
    fun a b h => he (by simp at h; /-> a b : ι;  h : e a / n = e b / n ∧ e a % n = e b % n  ⊢ e a = e b -/ exact Nat.ext_div_mod h.1 h.2))
  --> h3 : Unif fun d i => (fun p => (↑((fun i => ⟨randint d (↑i) (2 ^ n), ⋯⟩) p.1)).testBit ↑p.2) (⟨e i / n, ⋯⟩, ⟨e i % n, ⋯⟩)
  exact h3

lemma unif_coin {e : ι → ℕ} (he : Injective e) : Unif fun d i => coin d (e i) := unif_bits he (n := 63) (by simp)

lemma Ex.add {f a} {c : ℝ} (h : Ex f a) (hc : 0 ≤ c) : Ex (fun d => f d + c) (a + c) := by
  obtain ⟨h0, g, hg, p, q⟩ := h
  --> h0 : 0 ≤ a;  g : Draw → ℝ≥0∞;  hg : Measurable g;  p : ∀ (d : Draw), ENNReal.ofReal (f d) ≤ g d
  --> q : ∫⁻ (d : Draw), g d ∂law ≤ ENNReal.ofReal a
  refine ⟨by positivity, fun d => g d + .ofReal c, by fun_prop, fun d => ofReal_add_le.trans (by grw [p]), ?_⟩
  --> ⊢ ∫⁻ (d : Draw), (fun d => g d + ENNReal.ofReal c) d ∂law ≤ ENNReal.ofReal (a + c)
  simpa [lintegral_add_left hg, ofReal_add h0 hc]

end RF
end
end

section -- R.Split


/-! Betting on a splitting tree bounds the marginal in the plane minus those in two strips. -/
noncomputable section
namespace RF
set_option maxHeartbeats 400000
open Finset Function Numerics Chance BigOperators
open Chart (loc U I)

variable {V : Type} [Fintype V] [DecidableEq V] [Grid V] [Chart V] {k z : ℕ}

def Rk (x : V) : ℕ := if U x < 32 then Numerics.rank (U x) (I x) else 0
def pre (z : ℕ) (x : V) : Bool := Rk x ≤ z
def rt (z : ℕ) : V := loc (root z / 32) (root z % 32)
def GG (k l z : ℕ) (h : V → Bool) : ℤ := G (cfg k l h (pre z))
def mu (k l z : ℕ) (h : V → Bool) : ℤ := if h (rt z) then GG k l z h - GG k l (z + 1) h else GG k l (z + 1) h - GG k l z h
def YY (k z : ℕ) (h : V → Bool) : ℤ := mu k 0 z h - mu k 2 z h + (mu k 1 z h - mu k 3 z h)
def fin (z : ℕ) : ℕ := if z = 0 then last + 1 else last + 2
def mix (k : ℕ) (h g : V → Bool) (x : V) : Bool := if Lv x ≤ k then h x else g x
def Val (k z : ℕ) (h : V → Bool) : ℝ := 𝔼 g, (YY (fin z) z (mix k h g) / 2 : ℝ)

lemma cut_le (F : Facts) {j k} (h : j ≤ k) (hk : k ≤ 2 * last) : cut j + (k - j).min 1 ≤ cut k := by
  have := F.2.2.2.2.1.2.2.2 k (by omega) j
  --> this : j < k → cut j < cut k
  clear F; grind

lemma geo (F : Facts) (hk : k ≤ last) (x : V) : (Lv x ≤ last → U x < wall ∨ last = 0) ∧
    if Lv x ≤ k then Rk x ≤ cut (2 * k) else Rk x = 0 ∨ cut (2 * k) < Rk x := by
  by_cases e : U x < 32 <;> simp only [Lv, Rk, e, if_true, if_false]
  --> e : U x < 32
  --> ⊢ (lev (U x) (I x) ≤ last → U x < wall ∨ last = 0) ∧ if lev (U x) (I x) ≤ k then rank (U x) (I x) ≤ cut (2 * k) else rank (U x) (I x) = 0 ∨ cut (2 * k) < rank (U x) (I x)
  · obtain ⟨-, a, -, b, -⟩ := F.2.2.1 _ e _ (Chart.back x e).1
    --> a : 0 < U x ∧ U x < wall ∨ last < lev (U x) (I x) ∨ last = 0
    --> b : ∀ k < last + 1, if lev (U x) (I x) ≤ k then rank (U x) (I x) ≤ cut (2 * k) else rank (U x) (I x) = 0 ∨ cut (2 * k) < rank (U x) (I x)
    exact ⟨by omega, b k (by omega)⟩
  --> e : ¬U x < 32
  --> ⊢ (last + 2 ≤ last → U x < wall ∨ last = 0) ∧ if last + 2 ≤ k then 0 ≤ cut (2 * k) else True ∨ cut (2 * k) < 0
  · simp

lemma geo_nb (F : Facts) (hk : k < last) {x : V} (hx : Lv x ≤ k) (j) : Rk (nb x j) ≤ cut (2 * k + 1) ∧ Lv (nb x j) ≤ last + 1 ∧ U (nb x j) < wall := by
  have e : U x < 32 := by unfold Lv at hx; /-> hx : (if U x < 32 then lev (U x) (I x) else last + 2) ≤ k -/ split_ifs at hx <;> omega
  obtain ⟨i, l⟩ := Chart.back x e
  --> i : I x < 32;  l : loc (U x) (I x) = x
  obtain ⟨a, b, -, -, c⟩ := F.2.2.1 _ e _ i
  --> a : U x < 31 ∧ 0 < I x ∧ I x < 31 ∨ last + 1 < lev (U x) (I x)
  --> b : 0 < U x ∧ U x < wall ∨ last < lev (U x) (I x) ∨ last = 0
  --> c : ∀ k < last, ∀ j < 4, k < lev (U x) (I x) ∨ rank (nu (U x) j) (ni (U x) (I x) j) ≤ cut (2 * k + 1) ∧ lev (nu (U x) j) (ni (U x) (I x) j) ≤ last + 1
  rw [Lv, if_pos e] at hx
  --> hx : lev (U x) (I x) ≤ k
  have r : nu (U x) j < 32 ∧ ni (U x) (I x) j < 32 := by unfold nu ni; /-> ⊢ U x + 1 - ↑j / 2 * 2 < 32 ∧ I x + U x % 2 + ↑j % 2 - 1 < 32 -/ omega
  rw [← l, Chart.adj _ _ _ (by omega) (by omega)]
  --> ⊢ Rk (loc (nu (U x) ↑j) (ni (U x) (I x) ↑j)) ≤ cut (2 * k + 1) ∧ Lv (loc (nu (U x) ↑j) (ni (U x) (I x) ↑j)) ≤ last + 1 ∧ U (loc (nu (U x) ↑j) (ni (U x) (I x) ↑j)) < wall
  simp only [Lv, Rk, Chart.inv _ r.1 _ r.2, r.1, if_true]
  --> ⊢ rank (nu (U x) ↑j) (ni (U x) (I x) ↑j) ≤ cut (2 * k + 1) ∧ lev (nu (U x) ↑j) (ni (U x) (I x) ↑j) ≤ last + 1 ∧ nu (U x) ↑j < wall
  obtain ⟨-, a, b, d, -⟩ := F.2.2.1 _ r.1 _ r.2
  --> a : 0 < nu (U x) ↑j ∧ nu (U x) ↑j < wall ∨ last < lev (nu (U x) ↑j) (ni (U x) (I x) ↑j) ∨ last = 0
  --> b : if nu (U x) ↑j < 2 ∨ nu (U x) ↑j = 2 ∧ 16 < ni (U x) (I x) ↑j then rank (nu (U x) ↑j) (ni (U x) (I x) ↑j) = 0 else 0 < rank (nu (U x) ↑j) (ni (U x) (I x) ↑j) ∧ root (rank (nu (U x) ↑j) (ni (U x) (I x) ↑j) - 1) = 32 * nu (U x) ↑j + ni (U x) (I x) ↑j
  --> d : ∀ k < last + 1, if lev (nu (U x) ↑j) (ni (U x) (I x) ↑j) ≤ k then rank (nu (U x) ↑j) (ni (U x) (I x) ↑j) ≤ cut (2 * k) else rank (nu (U x) ↑j) (ni (U x) (I x) ↑j) = 0 ∨ cut (2 * k) < rank (nu (U x) ↑j) (ni (U x) (I x) ↑j)
  have := c k hk j j.2; have := d last (by omega); have := cut_le F (j := 2 * k + 1) (by omega) le_rfl
  --> this✝¹ : k < lev (U x) (I x) ∨ rank (nu (U x) ↑j) (ni (U x) (I x) ↑j) ≤ cut (2 * k + 1) ∧ lev (nu (U x) ↑j) (ni (U x) (I x) ↑j) ≤ last + 1
  --> this✝ : if lev (nu (U x) ↑j) (ni (U x) (I x) ↑j) ≤ last then rank (nu (U x) ↑j) (ni (U x) (I x) ↑j) ≤ cut (2 * last) else rank (nu (U x) ↑j) (ni (U x) (I x) ↑j) = 0 ∨ cut (2 * last) < rank (nu (U x) ↑j) (ni (U x) (I x) ↑j)
  --> this : cut (2 * k + 1) + (2 * last - (2 * k + 1)).min 1 ≤ cut (2 * last)
  have : last = 0 ∨ 2 < wall := by decide
  split_ifs at * <;> omega

lemma geo_rt (F : Facts) (hz : z < cut (2 * last)) (x : V) : Rk x = z + 1 ↔ x = rt z := by
  obtain ⟨a, b⟩ := F.2.2.2.1 z hz
  --> a : root z < 1024;  b : rank (root z / 32) (root z % 32) = z + 1
  constructor
  --> ⊢ Rk x = z + 1 → x = rt z
  · intro h
    --> h : Rk x = z + 1
    unfold Rk at h
    --> h : (if U x < 32 then rank (U x) (I x) else 0) = z + 1
    split_ifs at h with e
    --> e : U x < 32;  h : rank (U x) (I x) = z + 1
    obtain ⟨i, l⟩ := Chart.back x e
    --> i : I x < 32;  l : loc (U x) (I x) = x
    have := (F.2.2.1 _ e _ i).2.2.1
    --> this : if U x < 2 ∨ U x = 2 ∧ 16 < I x then rank (U x) (I x) = 0 else 0 < rank (U x) (I x) ∧ root (rank (U x) (I x) - 1) = 32 * U x + I x
    simp [h] at this
    --> this : (1 < U x ∧ (U x = 2 → I x ≤ 16)) ∧ root z = 32 * U x + I x
    exact l.symm.trans (congrArg₂ _ (by omega) (by omega))
  --> ⊢ x = rt z → Rk x = z + 1
  · rintro rfl
    --> ⊢ Rk (rt z) = z + 1
    have r : root z / 32 < 32 ∧ root z % 32 < 32 := by omega
    simp only [Rk, rt, Chart.inv _ r.1 _ r.2, r.1, b, if_true]

lemma rt_lv (F : Facts) (hk : k ≤ last) (hz : z < cut (2 * k)) : z < cut (2 * last) ∧ Lv (rt z : V) ≤ k := by
  have := cut_le F (j := 2 * k) (by omega) le_rfl
  --> this : cut (2 * k) + (2 * last - 2 * k).min 1 ≤ cut (2 * last)
  have := (geo_rt F (by omega) (rt z : V)).2 rfl
  --> this : Rk (rt z) = z + 1
  have := (geo F hk (rt z : V)).2
  --> this : if Lv (rt z) ≤ k then Rk (rt z) ≤ cut (2 * k) else Rk (rt z) = 0 ∨ cut (2 * k) < Rk (rt z)
  split_ifs at this <;> omega

lemma pre_succ (F : Facts) (hz : z < cut (2 * last)) : pre (z + 1) = update (pre z) (rt z : V) true := by
  funext x; have := geo_rt F hz x; clear F; /-> x : V;  this : Rk x = z + 1 ↔ x = rt z  ⊢ pre (z + 1) x = update (pre z) (rt z) true x -/ grind [pre]

lemma mu_mono (F : Facts) (hz : z < cut (2 * last)) (h0 : last ≠ 0) {k' l l'} {h g : V → Bool} (e : h (rt z) = g (rt z))
    (hk : Lv (rt z : V) ≤ min k k') (le : ∀ p x, (Lv x ≤ last → U x < wall) → cfg k l h p x ≤ cfg k' l' g p x) :
    mu k l z h ≤ mu k' l' z g := by
  have w (x : V) (h) := ((geo F le_rfl x).1 h).resolve_right h0
  --> w : ∀ (x : V), Lv x ≤ last → U x < wall
  have a := (rt_lv (V := V) F le_rfl hz).2
  --> a : Lv (rt z) ≤ last
  have b := w _ a
  --> b : U (rt z) < wall
  have c (k l) (h : V → Bool) (hk : Lv (rt z : V) ≤ k) : cfg k l h (pre z) (rt z) = free (h (rt z)) ∧
      cfg k l h (pre (z + 1)) = update (cfg k l h (pre z)) (rt z) (pin (h (rt z))) := by
    have : Known k (rt z : V) ∧ ∀ s, ¬ Stuck k l s (rt z : V) := ⟨by unfold Known; omega, fun s h => by have := h.1; /-> e : h✝¹ (rt z) = g (rt z);  le : ∀ (p : V → Bool) (x : V), (Lv x ≤ last → U x < wall) → cfg k✝ l✝ h✝¹ p x ≤ cfg k' l' g p x;  s : Bool;  h : Stuck k l s (rt z);  this : wall + l % 2 ≤ U (rt z)  ⊢ False -/ omega⟩
    refine ⟨by simp [cfg, this, pre, (geo_rt F hz _).2], funext fun x => ?_⟩
    --> x : V  ⊢ cfg k l h (pre (z + 1)) x = update (cfg k l h (pre z)) (rt z) (pin (h (rt z))) x
    by_cases e : x = rt z <;> simp [pre_succ F hz, cfg, e, this]
  obtain ⟨c1, c2⟩ := c k l h (by omega)
  --> c1 : cfg k l h (pre z) (rt z) = free (h (rt z))
  --> c2 : cfg k l h (pre (z + 1)) = update (cfg k l h (pre z)) (rt z) (pin (h (rt z)))
  obtain ⟨c3, c4⟩ := c k' l' g (by omega)
  --> c3 : cfg k' l' g (pre z) (rt z) = free (g (rt z))
  --> c4 : cfg k' l' g (pre (z + 1)) = update (cfg k' l' g (pre z)) (rt z) (pin (g (rt z)))
  replace le := fun x => le (pre z) x (w x)
  --> le : ∀ (x : V), cfg k l h (pre z) x ≤ cfg k' l' g (pre z) x
  simp only [mu, GG, c2, c4, e] at c1 ⊢
  --> c1 : cfg k l h (pre z) (rt z) = free (g (rt z))
  --> ⊢ (if g (rt z) = true then G (cfg k l h (pre z)) - G (update (cfg k l h (pre z)) (rt z) (pin (g (rt z)))) else G (update (cfg k l h (pre z)) (rt z) (pin (g (rt z)))) - G (cfg k l h (pre z))) ≤ if g (rt z) = true then G (cfg k' l' g (pre z)) - G (update (cfg k' l' g (pre z)) (rt z) (pin (g (rt z)))) else G (update (cfg k' l' g (pre z)) (rt z) (pin (g (rt z)))) - G (cfg k' l' g (pre z))
  generalize cfg k l h (pre z) = A, cfg k' l' g (pre z) = B, g (rt z) = s at *
  --> A B : V → ℤ;  s : Bool;  e : h (rt z) = s
  --> c2 : cfg k l h (pre (z + 1)) = update A (rt z) (pin (h (rt z)));  c3 : B (rt z) = free s
  --> c4 : cfg k' l' g (pre (z + 1)) = update B (rt z) (pin s);  le : ∀ (x : V), A x ≤ B x
  --> c1 : A (rt z) = free s
  --> ⊢ (if s = true then G A - G (update A (rt z) (pin s)) else G (update A (rt z) (pin s)) - G A) ≤ if s = true then G B - G (update B (rt z) (pin s)) else G (update B (rt z) (pin s)) - G B
  clear * - le c1 c3
  cases s
  --> c3 : B (rt z) = free false;  c1 : A (rt z) = free false
  --> ⊢ (if false = true then G A - G (update A (rt z) (pin false)) else G (update A (rt z) (pin false)) - G A) ≤ if false = true then G B - G (update B (rt z) (pin false)) else G (update B (rt z) (pin false)) - G B
  · have := G_four (update A (rt z) (pin false)) B A (update B (rt z) (pin false)) (by grind [pin, free]); simp; /-> this : G (update A (rt z) (pin false)) + G B ≤ G A + G (update B (rt z) (pin false))  ⊢ G (update A (rt z) (pin false)) ≤ G (update B (rt z) (pin false)) - G B + G A -/ omega
  --> c3 : B (rt z) = free true;  c1 : A (rt z) = free true
  --> ⊢ (if true = true then G A - G (update A (rt z) (pin true)) else G (update A (rt z) (pin true)) - G A) ≤ if true = true then G B - G (update B (rt z) (pin true)) else G (update B (rt z) (pin true)) - G B
  · have := G_four A (update B (rt z) (pin true)) B (update A (rt z) (pin true)) (by grind [pin, free]); simp; /-> this : G A + G (update B (rt z) (pin true)) ≤ G B + G (update A (rt z) (pin true))  ⊢ G A ≤ G B - G (update B (rt z) (pin true)) + G (update A (rt z) (pin true)) -/ omega

macro "cfg_tac" : tactic => `(tactic| (simp only [cfg, Known, Stuck, mix, pre, pin, free, fin, update_apply]; grind (splits := 40)))

lemma mu_layer (F : Facts) (hk : k < last) (hz : z < cut (2 * k)) {w} (hw : w < 2) (h : V → Bool) :
    mu (fin z) w z h - mu (fin z) (w + 2) z h ≤ ∑ y ∈ range (cut (2 * k + 1) - cut (2 * k)), ∑ s : Bool,
      (mu (last + 2) w (cut (2 * k) + y) (mix k (fun _ => s) h) - mu (last + 2) (w + 2) (cut (2 * k) + y) (mix k (fun _ => s) h)) := by
  obtain ⟨z1, z2⟩ := rt_lv (V := V) F hk.le hz
  --> z1 : z < cut (2 * last);  z2 : Lv (rt z) ≤ k
  have c1 := cut_le F (j := 2 * k + 1) (by omega) le_rfl
  --> c1 : cut (2 * k + 1) + (2 * last - (2 * k + 1)).min 1 ≤ cut (2 * last)
  have c2 := cut_le F (Nat.le_add_right (2 * k) 1) (by omega)
  --> c2 : cut (2 * k) + (2 * k + 1 - 2 * k).min 1 ≤ cut (2 * k + 1)
  have m1 : mu (fin z) w z h ≤ mu (last + 2) w z h := mu_mono F z1 (by omega) rfl (by unfold fin; split_ifs <;> omega) (by clear * - hw; /-> ⊢ ∀ (p : V → Bool) (x : V), (Lv x ≤ last → U x < wall) → cfg (fin z) w h p x ≤ cfg (last + 2) w h p x -/ cfg_tac)
  have m2 : mu (last + 2) (w + 2) z h ≤ mu (fin z) (w + 2) z h := mu_mono F z1 (by omega) rfl (by unfold fin; split_ifs <;> omega) (by clear * - hw; /-> ⊢ ∀ (p : V → Bool) (x : V), (Lv x ≤ last → U x < wall) → cfg (last + 2) (w + 2) h p x ≤ cfg (fin z) (w + 2) h p x -/ cfg_tac)
  let δ (z) (h : V → Bool) := GG (last + 2) w z h - GG (last + 2) (w + 2) z h
  have m3 (z) (hz : z < cut (2 * last)) (h : V → Bool) : mu (last + 2) w z h - mu (last + 2) (w + 2) z h = |δ (z + 1) h - δ z h| := by
    have : mu (last + 2) (w + 2) z h ≤ mu (last + 2) w z h :=
      mu_mono F hz (by omega) rfl (by have := rt_lv (V := V) F le_rfl hz; omega) (by clear * - hw; /-> ⊢ ∀ (p : V → Bool) (x : V), (Lv x ≤ last → U x < wall) → cfg (last + 2) (w + 2) h p x ≤ cfg (last + 2) w h p x -/ cfg_tac)
    simp only [δ]; clear * - this; /-> ⊢ … = |GG (last + 2) w (z + 1) h - GG (last + 2) (w + 2) (z + 1) h - (GG (last + 2) w z h - GG (last + 2) (w + 2) z h)| -/ grind [mu]
  have m4 (z) (hz : z ≤ cut (2 * k)) : δ (cut (2 * k)) (mix k (fun _ => true) h) ≤ δ z h ∧ δ z h ≤ δ (cut (2 * k)) (mix k (fun _ => false) h) := by
    constructor <;> rw [sub_le_sub_iff, add_comm] <;> refine G_four _ _ _ _ fun x => ?_ <;> have := geo F hk.le x <;>
      clear * - this hk hz hw <;> by_cases e : Lv x ≤ k <;> cfg_tac
  --> m4 : ∀ z ≤ cut (2 * k), δ (cut (2 * k)) (mix k (fun x => true) h) ≤ δ z h ∧ δ z h ≤ δ (cut (2 * k)) (mix k (fun x => false) h)
  have m5 : δ (cut (2 * k + 1)) (mix k (fun _ => false) h) ≤ δ (cut (2 * k + 1)) (mix k (fun _ => true) h) := by
    rw [sub_le_sub_iff, add_comm]
    --> ⊢ GG (last + 2) (w + 2) (cut (2 * k + 1)) (mix k (fun x => true) h) + GG (last + 2) w (cut (2 * k + 1)) (mix k (fun x => false) h) ≤ GG (last + 2) w (cut (2 * k + 1)) (mix k (fun x => true) h) + GG (last + 2) (w + 2) (cut (2 * k + 1)) (mix k (fun x => false) h)
    refine G_markov _ _ _ _ (Lv · ≤ k) (fun x e => ?_) (fun x e => ?_) fun x j e g => ⟨h x, ?_⟩
    --> x : V;  e : Lv x ≤ k
    --> ⊢ cfg (last + 2) (w + 2) (mix k (fun x => true) h) (pre (cut (2 * k + 1))) x = cfg (last + 2) w (mix k (fun x => true) h) (pre (cut (2 * k + 1))) x ∧ cfg (last + 2) w (mix k (fun x => false) h) (pre (cut (2 * k + 1))) x = cfg (last + 2) (w + 2) (mix k (fun x => false) h) (pre (cut (2 * k + 1))) x
    · have := geo F hk.le x; clear * - this hk hw e c2; /-> this : (Lv x ≤ last → U x < wall ∨ last = 0) ∧ if Lv x ≤ k then Rk x ≤ cut (2 * k) else Rk x = 0 ∨ cut (2 * k) < Rk x -/ cfg_tac
    --> x : V;  e : ¬Lv x ≤ k
    --> ⊢ cfg (last + 2) (w + 2) (mix k (fun x => true) h) (pre (cut (2 * k + 1))) x = cfg (last + 2) (w + 2) (mix k (fun x => false) h) (pre (cut (2 * k + 1))) x ∧ cfg (last + 2) w (mix k (fun x => false) h) (pre (cut (2 * k + 1))) x = cfg (last + 2) w (mix k (fun x => true) h) (pre (cut (2 * k + 1))) x
    · simp [cfg, mix, e]
    --> x : V;  j : Fin 4;  e : ¬Lv x ≤ k;  g : Lv (nb x j) ≤ k
    --> ⊢ cfg (last + 2) w (mix k (fun x => true) h) (pre (cut (2 * k + 1))) x = pin (h x) ∧ cfg (last + 2) (w + 2) (mix k (fun x => false) h) (pre (cut (2 * k + 1))) x = pin (h x)
    · have := geo_nb F hk g j.rev; rw [nb_nb] at this; clear * - this hw e; /-> this : Rk x ≤ cut (2 * k + 1) ∧ Lv x ≤ last + 1 ∧ U x < wall -/ cfg_tac
  --> m5 : δ (cut (2 * k + 1)) (mix k (fun x => false) h) ≤ δ (cut (2 * k + 1)) (mix k (fun x => true) h)
  have m6 (h : V → Bool) := abs_sum_le_sum_abs (fun y => δ (cut (2 * k) + (y + 1)) h - δ (cut (2 * k) + y) h) (range (cut (2 * k + 1) - cut (2 * k)))
  --> m6 : ∀ (h : V → Bool), |∑ i ∈ range (cut (2 * k + 1) - cut (2 * k)), (δ (cut (2 * k) + (i + 1)) h - δ (cut (2 * k) + i) h)| ≤ ∑ i ∈ range (cut (2 * k + 1) - cut (2 * k)), |δ (cut (2 * k) + (i + 1)) h - δ (cut (2 * k) + i) h|
  simp only [fun h => sum_range_sub fun y => δ (cut (2 * k) + y) h, abs_le] at m6
  --> m6 : ∀ (h : V → Bool), -… ≤ δ (cut (2 * k) + (cut (2 * k + 1) - cut (2 * k))) h - δ (cut (2 * k) + 0) h ∧ δ (cut (2 * k) + (cut (2 * k + 1) - cut (2 * k))) h - δ (cut (2 * k) + 0) h ≤ ∑ i ∈ range (cut (2 * k + 1) - cut (2 * k)), |δ (cut (2 * k) + (i + 1)) h - δ (cut (2 * k) + i) h|
  rw [sum_congr rfl fun y hy => sum_congr rfl fun s _ => m3 _ (by rw [mem_range] at hy; omega) _, sum_comm, Fintype.sum_bool]
  --> ⊢ … ≤ ∑ x ∈ …, |δ (cut (2 * k) + x + 1) (mix k (fun x => true) h) - δ (cut (2 * k) + x) (mix k (fun x => true) h)| + ∑ x ∈ range (cut (2 * k + 1) - cut (2 * k)), |δ (cut (2 * k) + x + 1) (mix k (fun x => false) h) - δ (cut (2 * k) + x) (mix k (fun x => false) h)|
  simp only [← add_assoc, add_zero, Nat.add_sub_cancel' (le_of_add_le_left c2)] at m6
  --> m6 : ∀ (h : V → Bool), -∑ x ∈ …, |δ (cut (2 * k) + x + 1) h - δ (cut (2 * k) + x) h| ≤ δ (cut (2 * k + 1)) h - δ (cut (2 * k)) h ∧ δ (cut (2 * k + 1)) h - δ (cut (2 * k)) h ≤ ∑ x ∈ …, |δ (cut (2 * k) + x + 1) h - δ (cut (2 * k) + x) h|
  have := m6 (mix k (fun _ => true) h); have := m6 (mix k (fun _ => false) h); have := m4 z hz.le; have := m4 (z + 1) hz
  --> this✝ : δ (cut (2 * k)) (mix k (fun x => true) h) ≤ δ z h ∧ δ z h ≤ δ (cut (2 * k)) (mix k (fun x => false) h)
  --> this : δ (cut (2 * k)) (mix k (fun x => true) h) ≤ δ (z + 1) h ∧ δ (z + 1) h ≤ δ (cut (2 * k)) (mix k (fun x => false) h)
  have := m3 z z1 h; have := abs_choice (δ (z + 1) h - δ z h)
  --> this✝ : mu (last + 2) w z h - mu (last + 2) (w + 2) z h = |δ (z + 1) h - δ z h|
  --> this : |δ (z + 1) h - δ z h| = δ (z + 1) h - δ z h ∨ |δ (z + 1) h - δ z h| = -(δ (z + 1) h - δ z h)
  omega

def board (k z : ℕ) (h : V → Bool) : Fin 32 → ℕ := rows (mix k h fun _ => false) (pre (z + 1)) 0
def eval (k x : ℕ) (q : Fin 32 → ℕ) : ℕ := ap (turn ((x / 32 + 30) % 32) k x) fun m => q (m + 2)

lemma eval_spec (F : Facts) (hz : z < cut (2 * last)) {n} (hn : n < last + 3) (e : min n (last + 1) = k) (hk : Lv (rt z : V) ≤ k)
    (h g : V → Bool) {l} (hl : l < 4) : mu n l z (mix k h g) =
      (if eval n (root z) (board k z h) % 2 = 0 then 2 else -2) * lane (eval n (root z) (board k z h) / 2) l := by
  obtain ⟨a, b⟩ := F.2.2.2.1 z hz
  --> a : root z < 1024;  b : rank (root z / 32) (root z % 32) = z + 1
  have r : root z / 32 < 32 ∧ root z % 32 < 32 := by omega
  have := turn_spec F (k := n) (h := mix k h fun _ => false) (p := pre z) (x := rt z) (f := eval n (root z) (board k z h)) (by
    --> ⊢ Inner n (root z / 32) (root z % 32)
    obtain ⟨c, -, d, -⟩ := F.2.2.1 _ r.1 _ r.2
    --> c : root z / 32 < 31 ∧ 0 < root z % 32 ∧ root z % 32 < 31 ∨ last + 1 < lev (root z / 32) (root z % 32)
    --> d : if root z / 32 < 2 ∨ root z / 32 = 2 ∧ 16 < root z % 32 then rank (root z / 32) (root z % 32) = 0 else 0 < rank (root z / 32) (root z % 32) ∧ root (rank (root z / 32) (root z % 32) - 1) = 32 * (root z / 32) + root z % 32
    simp only [Lv, rt, Chart.inv _ r.1 _ r.2, r.1, if_true] at hk
    --> hk : lev (root z / 32) (root z % 32) ≤ k
    unfold Inner; split_ifs at d <;> omega) (rt.eq_1 z).symm (hk.trans e.ge) (by simp [pre, (geo_rt F hz _).2])
    (fun i hi => by have := (F.2.2.1 0 (by simp) i hi).2.2.1; simp at this; /-> i : ℕ;  hi : i < 32;  this : rank 0 i = 0  ⊢ pre z (loc 0 i) = true -/ simp [pre, Rk, Chart.inv 0 (by simp) i hi, this])
    (Nat.div_add_mod _ _).symm (congrArg (ap _) (funext fun m => by simp [board, rows, pre_succ F hz, Fin.val_add, add_comm]))
  --> this : eval n (root z) (board k z h) % 2 = (mix k h (fun x => false) (rt z)).toNat ∧ ∀ l < 4, 2 * ↑(lane (eval n (root z) (board k z h) / 2) l) = G (cfg n l (mix k h fun x => false) (update (pre z) (rt z) true)) - G (cfg n l (mix k h fun x => false) (pre z))
  have c (p) : cfg n l (mix k h g) p = cfg n l (mix k h fun _ => false) p := by
    funext x; /-> x : V  ⊢ cfg n l (mix k h g) p x = cfg n l (mix k h fun x => false) p x -/ by_cases a : Lv x ≤ k <;> simp [cfg, Known, e, mix, a]
  --> c : ∀ (p : V → Bool), cfg n l (mix k h g) p = cfg n l (mix k h fun x => false) p
  have d := this.2 l hl
  --> d : 2 * ↑(lane (eval n (root z) (board k z h) / 2) l) = G (cfg n l (mix k h fun x => false) (update (pre z) (rt z) true)) - G (cfg n l (mix k h fun x => false) (pre z))
  simp only [mu, GG, c, pre_succ F hz, this.1, mix, hk, if_true]
  --> ⊢ (if h (rt z) = true then G (cfg n l (mix k h fun x => false) (pre z)) - G (cfg n l (mix k h fun x => false) (update (pre z) (rt z) true)) else G (cfg n l (mix k h fun x => false) (update (pre z) (rt z) true)) - G (cfg n l (mix k h fun x => false) (pre z))) = (if (h (rt z)).toNat = 0 then 2 else -2) * …
  clear * - d
  cases h (rt z) <;> simp <;> omega

lemma payoff_spec (F : Facts) (hz : z < cut (2 * last)) (h g : V → Bool) :
    (YY (fin z) z (mix (last + 1) h g) / 2 : ℝ) = 8 - payoff (eval (fin z) (root z) (board (last + 1) z h)) := by
  have := @eval_spec V _ _ _ _ (last + 1) z F hz (fin z) (by unfold fin; split_ifs <;> omega) (by unfold fin; split_ifs <;> omega) (Nat.le_succ_of_le (rt_lv F le_rfl hz).2) h g
  --> this : ∀ {l : ℕ}, l < 4 → mu (fin z) l z (mix (last + 1) h g) = (if eval (fin z) (root z) (board (last + 1) z h) % 2 = 0 then 2 else -2) * ↑(lane (eval (fin z) (root z) (board (last + 1) z h) / 2) l)
  generalize eval _ _ _ = f at *
  --> f : ℕ
  --> this : ∀ {l : ℕ}, l < 4 → mu (fin z) l z (mix (last + 1) h g) = (if f % 2 = 0 then 2 else -2) * ↑(lane (f / 2) l)
  --> ⊢ ↑(YY (fin z) z (mix (last + 1) h g)) / 2 = 8 - ↑(payoff f)
  rw [show YY (fin z) z (mix (last + 1) h g) = (8 - payoff f) * 2 from ?_]
  --> ⊢ ↑((8 - ↑(payoff f)) * 2) / 2 = 8 - ↑(payoff f)
  · simp
  --> ⊢ YY (fin z) z (mix (last + 1) h g) = (8 - ↑(payoff f)) * 2
  · simp (disch := omega) only [YY, this, payoff, lane, Nat.div_div_eq_div_mul, Nat.reducePow, Nat.reduceMul]
    --> ⊢ (if f % 2 = 0 then 2 else -2) * ↑(f / 2 % 5) - (if f % 2 = 0 then 2 else -2) * ↑(f / 50 % 5) + ((if f % 2 = 0 then 2 else -2) * ↑(f / 10 % 5) - (if f % 2 = 0 then 2 else -2) * ↑(f / 250 % 5)) = (8 - ↑(if f % 2 = 0 then 8 + (f / 50 % 5 + f / 250 % 5) - (f / 2 % 5 + f / 10 % 5) else 8 + (f / 2 % 5 + f / 10 % 5) - (f / 50 % 5 + f / 250 % 5))) * 2
    split_ifs <;> omega

def deposit (d : Draw) (r : ℕ) (l : List (ℕ × ℕ × ℕ × ℕ)) : ℕ :=
  l.foldl (fun r p => r + randint d p.1 9223372036854775808 / 2 ^ p.2.1 % 2 ^ p.2.2.1 * 2 ^ p.2.2.2) r
lemma deposit_step : (∀ d r, deposit d r [] = r) ∧ ∀ d r w a n c l,
    deposit d r ((w, a, n, c) :: l) = deposit d (r + randint d w 9223372036854775808 / 2 ^ a % 2 ^ n * 2 ^ c) l :=
  ⟨fun _ _ => rfl, fun _ _ _ _ _ _ _ => rfl⟩
def idxs (i : ℕ) (l : List (ℕ × ℕ × ℕ × ℕ)) : List ℕ :=
  l.flatMap fun p => if p.2.2.2 ≤ i ∧ i < p.2.2.2 + p.2.2.1 then [63 * p.1 + (p.2.1 + (i - p.2.2.2))] else []

lemma deposit_eq (d r l) (h : ∀ p ∈ l, p.2.1 + p.2.2.1 ≤ 63 ∧ p.2.2.2 + p.2.2.1 ≤ 32) :
    deposit d r l = r + ∑ i ∈ range 32, 2 ^ i * ((idxs i l).map fun n => (coin d n).toNat).sum := by
  induction l generalizing r with
  --> h : ∀ p ∈ [], p.2.1 + p.2.2.1 ≤ 63 ∧ p.2.2.2 + p.2.2.1 ≤ 32
  --> ⊢ deposit d r [] = r + ∑ i ∈ range 32, 2 ^ i * (List.map (fun n => (coin d n).toNat) (idxs i [])).sum
  | nil => simp [deposit, idxs]
  | cons p l ih =>
    --> p : ℕ × ℕ × ℕ × ℕ
    --> ih : ∀ (r : ℕ), (∀ p ∈ l, p.2.1 + p.2.2.1 ≤ 63 ∧ p.2.2.2 + p.2.2.1 ≤ 32) → deposit d r l = r + ∑ i ∈ range 32, 2 ^ i * (List.map (fun n => (coin d n).toNat) (idxs i l)).sum
    --> h : ∀ p_1 ∈ p :: l, p_1.2.1 + p_1.2.2.1 ≤ 63 ∧ p_1.2.2.2 + p_1.2.2.1 ≤ 32
    --> ⊢ deposit d r (p :: l) = r + ∑ i ∈ range 32, 2 ^ i * (List.map (fun n => (coin d n).toNat) (idxs i (p :: l))).sum
    obtain ⟨w, a, n, c⟩ := p
    --> w a n c : ℕ;  h : ∀ p ∈ (w, a, n, c) :: l, p.2.1 + p.2.2.1 ≤ 63 ∧ p.2.2.2 + p.2.2.1 ≤ 32
    --> ⊢ deposit d r ((w, a, n, c) :: l) = r + ∑ i ∈ range 32, 2 ^ i * (List.map (fun n => (coin d n).toNat) (idxs i ((w, a, n, c) :: l))).sum
    obtain ⟨h1, h2⟩ := List.forall_mem_cons.1 h
    --> h1 : (w, a, n, c).2.1 + (w, a, n, c).2.2.1 ≤ 63 ∧ (w, a, n, c).2.2.2 + (w, a, n, c).2.2.1 ≤ 32
    --> h2 : ∀ x ∈ l, x.2.1 + x.2.2.1 ≤ 63 ∧ x.2.2.2 + x.2.2.1 ≤ 32
    refine (ih _ h2).trans ?_
    --> ⊢ (fun r p => r + randint d p.1 9223372036854775808 / 2 ^ p.2.1 % 2 ^ p.2.2.1 * 2 ^ p.2.2.2) r (w, a, n, c) + ∑ i ∈ range 32, 2 ^ i * (List.map (fun n => (coin d n).toNat) (idxs i l)).sum = …
    simp only [idxs, List.flatMap_cons, List.map_append, List.sum_append, mul_add, sum_add_distrib, add_assoc, add_left_inj, add_right_inj] at h1 ⊢
    --> h1 : a + n ≤ 63 ∧ c + n ≤ 32
    --> ⊢ randint d w 9223372036854775808 / 2 ^ a % 2 ^ n * 2 ^ c = ∑ x ∈ range 32, 2 ^ x * (List.map (fun n => (coin d n).toNat) (if c ≤ x ∧ x < c + n then [63 * w + (a + (x - c))] else [])).sum
    have e (x n) : x % 2 ^ n = ∑ i ∈ range n, 2 ^ i * bit x i := by
      induction n <;> simp only [*, Nat.mod_pow_succ, sum_range_succ, bit]; /-> h : ∀ p ∈ (w, a, n, c) :: l, p.2.1 + p.2.2.1 ≤ 63 ∧ p.2.2.2 + p.2.2.1 ≤ 32;  h1 : a + n ≤ 63 ∧ c + n ≤ 32  ⊢ x % 2 ^ 0 = ∑ i ∈ range 0, 2 ^ i * (x / 2 ^ i % 2) -/ simp [Nat.mod_one]
    rw [← sum_subset (s₁ := Ico c (c + n)) (by clear * - h1; grind) (fun i _ hi => by rw [if_neg (by simpa using hi)]; /-> i : ℕ;  x✝ : i ∈ range 32;  hi : i ∉ Ico c (c + n)  ⊢ 2 ^ i * (List.map (fun n => (coin d n).toNat) []).sum = 0 -/ rfl),
      sum_Ico_eq_sum_range, e, sum_mul]
    --> ⊢ ∑ i ∈ range n, 2 ^ i * bit (randint d w 9223372036854775808 / 2 ^ a) i * 2 ^ c = ∑ k ∈ range (c + n - c), 2 ^ (c + k) * (List.map (fun n => (coin d n).toNat) (if c ≤ c + k ∧ c + k < c + n then [63 * w + (a + (c + k - c))] else [])).sum
    refine sum_congr (by simp) fun i hi => ?_
    --> i : ℕ;  hi : i ∈ range (c + n - c)
    --> ⊢ … = 2 ^ (c + i) * (List.map (fun n => (coin d n).toNat) (if c ≤ c + i ∧ c + i < c + n then [63 * w + (a + (c + i - c))] else [])).sum
    simp at hi
    --> hi : i < n
    rw [bit_div, bit_eq, add_comm i]
    --> ⊢ 2 ^ i * ((randint d w 9223372036854775808).testBit (a + i)).toNat * 2 ^ c = …
    simp [hi, coin, show (63 * w + (a + i)) / 63 = w by omega, show (a + i) % 63 = a + i by omega]; /-> ⊢ … = 2 ^ (c + i) * ((randint d w 9223372036854775808).testBit (a + i)).toNat -/ ring

def idx (k n : ℕ) : ℕ := (idxs (n % 32) (pcs k (n / 32))).headD 0

lemma pieces_ok : ∀ k ≤ last, (∀ u < 32, (∀ p ∈ pcs k u, p.2.1 + p.2.2.1 ≤ 63 ∧ p.2.2.2 + p.2.2.1 ≤ 32) ∧
    ∀ i < 32, idxs i (pcs k u) = if lev u i = k + 1 then [idx k (32 * u + i) % 2000] else []) := by decide +kernel
lemma pieces_sorted : ∀ k ≤ last,
    (((List.range 1024).filter fun n => lev (n / 32) (n % 32) = k + 1).map (idx k · % 2000)).IsChain (· < ·) := by decide +kernel

lemma reveal (hk : k ≤ last) : ∃ e : V → ℕ, Injective e ∧ ∀ d z h,
    (fun m => deposit d (board k z h m) (pcs k m)) = board (k + 1) z (mix k h fun x => coin d (e x)) := by
  refine ⟨fun x => if Lv x = k + 1 then idx k (32 * U x + I x) % 2000 else 2000 + Fintype.equivFin V x, fun x y e => ?_, fun d z h => ?_⟩
  --> x y : V
  --> e : (fun x => if Lv x = k + 1 then idx k (32 * U x + I x) % 2000 else 2000 + ↑((Fintype.equivFin V) x)) x = (fun x => if Lv x = k + 1 then idx k (32 * U x + I x) % 2000 else 2000 + ↑((Fintype.equivFin V) x)) y
  --> ⊢ x = y
  · have m (x : V) (h : Lv x = k + 1) : 32 * U x + I x ∈ (List.range 1024).filter (fun n => lev (n / 32) (n % 32) = k + 1) ∧
        loc ((32 * U x + I x) / 32) ((32 * U x + I x) % 32) = x := by
      have e : U x < 32 := by unfold Lv at h; /-> h : (if U x < 32 then lev (U x) (I x) else last + 2) = k + 1 -/ split_ifs at h <;> omega
      obtain ⟨i, l⟩ := Chart.back x e
      --> i : I x < 32;  l : loc (U x) (I x) = x
      have : (32 * U x + I x) / 32 = U x ∧ I x % 32 = I x ∧ 32 * U x + I x < 1024 := by omega
      simpa [Lv, e, this, l] using h
    dsimp only at e
    --> e : (if Lv x = k + 1 then idx k (32 * U x + I x) % 2000 else 2000 + ↑((Fintype.equivFin V) x)) = if Lv y = k + 1 then idx k (32 * U y + I y) % 2000 else 2000 + ↑((Fintype.equivFin V) y)
    split_ifs at e with a b
    --> a : Lv x = k + 1;  b : Lv y = k + 1
    --> e : idx k (32 * U x + I x) % 2000 = idx k (32 * U y + I y) % 2000
    · rw [← (m x a).2, List.inj_on_of_nodup_map (pieces_sorted k hk).pairwise.nodup (m x a).1 (m y b).1 e, (m y b).2]
    --> a : Lv x = k + 1;  b : ¬Lv y = k + 1
    --> e : idx k (32 * U x + I x) % 2000 = 2000 + ↑((Fintype.equivFin V) y)
    · omega
    --> a : ¬Lv x = k + 1;  h✝ : Lv y = k + 1
    --> e : 2000 + ↑((Fintype.equivFin V) x) = idx k (32 * U y + I y) % 2000
    · omega
    --> a : ¬Lv x = k + 1;  h✝ : ¬Lv y = k + 1
    --> e : 2000 + ↑((Fintype.equivFin V) x) = 2000 + ↑((Fintype.equivFin V) y)
    · simpa [Fin.val_inj] using e
  --> d : Draw;  z : ℕ;  h : V → Bool
  --> ⊢ … = board (k + 1) z (mix k h fun x => coin d ((fun x => if Lv x = k + 1 then idx k (32 * U x + I x) % 2000 else 2000 + ↑((Fintype.equivFin V) x)) x))
  · funext m
    --> m : Fin 32  ⊢ … = board (k + 1) z … m
    obtain ⟨a, b⟩ := pieces_ok k hk m m.2
    --> a : ∀ p ∈ pcs k ↑m, p.2.1 + p.2.2.1 ≤ 63 ∧ p.2.2.2 + p.2.2.1 ≤ 32
    --> b : ∀ i < 32, idxs i (pcs k ↑m) = if lev (↑m) i = k + 1 then [idx k (32 * ↑m + i) % 2000] else []
    simp only [deposit_eq _ _ _ a, board, rows, rowW, zero_add, Nat.mod_eq_of_lt m.2]
    rw [add_right_comm, add_left_inj, word, ← sum_add_distrib]
    --> ⊢ ∑ x ∈ range 32, (2 ^ x * (mix k h (fun x => false) (loc (↑m) x)).toNat + 2 ^ x * (List.map (fun n => (coin d n).toNat) (idxs x (pcs k ↑m))).sum) = word fun i => mix (k + 1) (mix k h fun x => coin d (if Lv x = k + 1 then idx k (32 * U x + I x) % 2000 else 2000 + ↑((Fintype.equivFin V) x))) (fun x => false) (loc (↑m) i)
    refine sum_congr rfl fun i hi => ?_
    --> i : ℕ;  hi : i ∈ range 32
    --> ⊢ 2 ^ i * (mix k h (fun x => false) (loc (↑m) i)).toNat + 2 ^ i * (List.map (fun n => (coin d n).toNat) (idxs i (pcs k ↑m))).sum = 2 ^ i * ((fun i => …) i).toNat
    rw [mem_range] at hi
    --> hi : i < 32
    simp only [b i hi, mix, Lv, Chart.inv _ m.2 _ hi, m.2, if_true]
    --> ⊢ 2 ^ i * (if lev (↑m) i ≤ k then h (loc (↑m) i) else false).toNat + 2 ^ i * (List.map (fun n => (coin d n).toNat) (if lev (↑m) i = k + 1 then [idx k (32 * ↑m + i) % 2000] else [])).sum = 2 ^ i * (if lev (↑m) i ≤ k + 1 then if lev (↑m) i ≤ k then h (loc (↑m) i) else coin d (if lev (↑m) i = k + 1 then idx k (32 * ↑m + i) % 2000 else 2000 + ↑((Fintype.equivFin V) (loc (↑m) i))) else false).toNat
    split_ifs <;> first | omega | simp

def kid (k t x : ℕ) (q : Fin 32 → ℕ) (d : Draw) : ℕ :=
  if k = last then t - stake k + 16 * payoff (eval (if x = 80 then last + 1 else last + 2) x q) else
  if eval (k + 1) x q / 2 % 5 = eval (k + 1) x q / 50 % 5 then t else run (k + 1) (kids k) d (t - stake k) x q
def bet (k s x : ℕ) (r : Fin 32 → ℕ) (d : Draw) : ℕ :=
  if s + fee k < stake k then s else kid k (s + fee k) x (fun m => deposit d (r m) (pcs k m)) (part d 1)

set_option maxHeartbeats 2000000 in
lemma run_eq (hk : k ≤ last) (j d s x r) :
    run k j d s x r = if j = 0 then bet k s x r d else run k (j - 1) (part d 0) (bet k s x r d) x r := by
  unfold last at hk
  --> hk : k ≤ 9
  interval_cases k <;>
  · simp only [run, ap, reduceIte, Nat.reduceEqDiff]
    unfold_run
    simp (config := {dsimp := false, implicitDefEqProofs := false}) only
      [bet, kid, last, run, eval, ap, reduceIte, Nat.reduceEqDiff, Nat.reduceAdd, Fin.reduceAdd, pcs_eq, deposit_step, pow_eq]

lemma val_tower (k z) (h : V → Bool) : 𝔼 g, Val (k + 1) z (mix k h g) = Val k z h := by
  rw [Val, ← expect_mix (Lv · ≤ k + 1) fun g => (YY (fin z) z (mix k h g) / 2 : ℝ)]
  --> ⊢ 𝔼 g, Val (k + 1) z (mix k h g) = 𝔼 a, 𝔼 b, ↑(YY (fin z) z (mix k h fun i => if Lv i ≤ k + 1 then a i else b i)) / 2
  unfold Val; congr! 5; funext x; unfold mix; /-> a✝¹ : i✝¹ ∈ univ;  a✝ : i✝ ∈ univ;  x : V  ⊢ (if Lv x ≤ k + 1 then if Lv x ≤ k then h x else i✝¹ x else i✝ x) = if Lv x ≤ k then h x else (fun i => if Lv i ≤ k + 1 then i✝¹ i else i✝ i) x -/ grind

variable (V) in
def Capped (k : ℕ) : Prop := ∀ z < cut (2 * k), ∀ h : V → Bool, Val k z h ≤ prior k

lemma run_spec (F : Facts) {k} (hk : k ≤ last) (hc : ∀ n, k < n → n ≤ last → Capped V n) (hz : z < cut (2 * last))
    (hz' : k < last → z < cut (2 * (k + 1))) (h : V → Bool) (j s) (hv : weight k * Val k z h ≤ fee k ∨ j = 0 ∧ stake k ≤ s) :
    Measurable (run k j · s (root z) (board k z h)) ∧
    Ex (run k j · s (root z) (board k z h)) (s + (j + 1) * (fee k - weight k * Val k z h)) := by
  have ⟨_, _, _, f0, f1, _, f2, f3, _⟩ := F
  --> left✝³ : ∀ k < last + 3, ∀ u < 31, ∀ i < 31, ∀ s < 2, u = 0 ∨ i = 0 ∨ masks k u i s < 256 ∧ ∀ j < 4, (bit (masks k u i s) j = if lev (nu u j) (ni u i j) ≤ min k (last + 1) then 0 else 1) ∧ bit (masks k u i s) (4 + j) = if masks k u i s % 16 ≠ 0 ∧ s + j / 2 = 1 ∨ wall + j % 2 ≤ u ∧ (2 ≤ j ∨ s = 1 ∧ last + 1 < k) then 1 else 0
  --> left✝² : ∀ m < 256, ∀ s < 2, ∀ e < 2, ∀ c < 256, action m s e c / 1024 < 65536 ∧ action m s e c % 1024 < 625 ∧ ∀ l < 4, (∀ y < 2, tally (action m s e c / 1024) (l + 4 * y) = if bit m l = 0 ∧ bit c (4 + l) = 0 ∧ bit c l = y then 1 else 0) ∧ lane (action m s e c % 1024) l = if bit m (4 + l) = 1 then 4 else min 4 ((∑ j ∈ range 4, if bit m j = 0 ∧ bit c j = s then 1 + 4 * bit c (4 + j) else 0) - 5 * e)
  --> f0 : ∀ z < cut (2 * last), root z < 1024 ∧ rank (root z / 32) (root z % 32) = z + 1
  --> f1 : root 0 = 80 ∧ cut 0 = 1 ∧ last < 14 ∧ ∀ k < 2 * last + 1, ∀ j < k, cut j < cut k
  --> left✝ : last < 13
  --> f2 : weight last = 16 ∧ stake last = 128 ∧ ∀ k < last, weight k = (kids k + 1) * weight (k + 1) ∧ stake k = (kids k + 1) * fee (k + 1)
  --> f3 : ∀ k < last + 1, (k = 0 ∨ ↑(weight k) * prior k ≤ ↑(fee k)) ∧ stake k ≤ purse k ∧ ↑(weight k) * cap k < ↑(purse k)
  have K (t) (ht : stake k ≤ t) (h : V → Bool) : Measurable (kid k t (root z) (board (k + 1) z h) ·) ∧
      Ex (kid k t (root z) (board (k + 1) z h) ·) (t - weight k * Val (k + 1) z h) := by
    rcases hk.eq_or_lt with e | e
    --> e : k = last
    · have : root z = 80 ↔ z = 0 := by have a := f0 z hz; have b := f0 0 (by omega); have c := f1.1; clear * - a b c; /-> a : root z < 1024 ∧ rank (root z / 32) (root z % 32) = z + 1;  b : root 0 < 1024 ∧ rank (root 0 / 32) (root 0 % 32) = 0 + 1;  c : root 0 = 80 -/ grind
      simp only [kid, e, if_true, this, ← fin.eq_1, Val, payoff_spec F hz, Fintype.expect_const, f2.1, f2.2.1] at ht ⊢
      --> ht : 128 ≤ t
      --> ⊢ (Measurable fun x => t - 128 + 16 * payoff (eval (fin z) (root z) (board (last + 1) z h))) ∧ Ex (fun x => ↑(t - 128 + 16 * payoff (eval (fin z) (root z) (board (last + 1) z h)))) (↑t - ↑16 * (8 - ↑(payoff (eval (fin z) (root z) (board (last + 1) z h)))))
      exact ⟨measurable_const, (Ex.const (Nat.cast_nonneg _)).le (by push_cast [ht]; /-> ⊢ ↑t - 128 + 16 * … ≤ ↑t - 16 * (8 - ↑(payoff (eval (fin z) (root z) (board (last + 1) z h)))) -/ linarith)⟩
    --> e : k < last
    have lv := (rt_lv (V := V) F e (hz' e)).2
    --> lv : Lv (rt z) ≤ k.succ
    simp only [kid, e.ne, if_false]
    --> ⊢ (Measurable fun x => if eval (k + 1) (root z) (board (k + 1) z h) / 2 % 5 = eval (k + 1) (root z) (board (k + 1) z h) / 50 % 5 then t else run (k + 1) (kids k) x (t - stake k) (root z) (board (k + 1) z h)) ∧ Ex (fun x => ↑(if eval (k + 1) (root z) (board (k + 1) z h) / 2 % 5 = eval (k + 1) (root z) (board (k + 1) z h) / 50 % 5 then t else run (k + 1) (kids k) x (t - stake k) (root z) (board (k + 1) z h))) …
    split_ifs with dead
    --> dead : eval (k + 1) (root z) (board (k + 1) z h) / 2 % 5 = eval (k + 1) (root z) (board (k + 1) z h) / 50 % 5
    --> ⊢ (Measurable fun x => t) ∧ Ex (fun x => ↑t) (↑t - ↑(weight k) * Val (k + 1) z h)
    · refine ⟨measurable_const, (Ex.const (Nat.cast_nonneg _)).le ?_⟩
      --> ⊢ ↑t ≤ ↑t - ↑(weight k) * Val (k + 1) z h
      suffices ∀ g, YY (fin z) z (mix (k + 1) h g) = 0 by simp [Val, this]
      intro g
      --> g : V → Bool
      have a : mu (k + 1) 0 z (mix (k + 1) h g) = mu (k + 1) 2 z (mix (k + 1) h g) := by
        simp (disch := omega) only [eval_spec F hz, lane, Nat.div_div_eq_div_mul, Nat.reducePow, Nat.reduceMul, dead]
      generalize mix (k + 1) h g = h at a
      --> hv : ↑(weight k) * Val k z h✝¹ ≤ ↑(fee k) ∨ j = 0 ∧ stake k ≤ s
      --> dead : eval (k + 1) (root z) (board (k + 1) z h✝) / 2 % 5 = eval (k + 1) (root z) (board (k + 1) z h✝) / 50 % 5
      --> a : mu (k + 1) 0 z h = mu (k + 1) 2 z h  ⊢ YY (fin z) z h = 0
      have b (l) : mu (fin z) l z h = mu (k + 1) 0 z h := le_antisymm
        (mu_mono F hz (by omega) rfl (by unfold fin; split_ifs <;> omega) (by clear * - e; /-> l : ℕ  ⊢ ∀ (p : V → Bool) (x : V), (Lv x ≤ last → U x < wall) → cfg (fin z) l h p x ≤ cfg (k + 1) 0 h p x -/ cfg_tac))
        (a.trans_le (mu_mono F hz (by omega) rfl (by unfold fin; split_ifs <;> omega) (by clear * - e; /-> l : ℕ  ⊢ ∀ (p : V → Bool) (x : V), (Lv x ≤ last → U x < wall) → cfg (k + 1) 2 h p x ≤ cfg (fin z) l h p x -/ cfg_tac)))
      simp [YY, b]
    --> dead : ¬eval (k + 1) (root z) (board (k + 1) z h) / 2 % 5 = eval (k + 1) (root z) (board (k + 1) z h) / 50 % 5
    --> ⊢ (Measurable fun x => …) ∧ Ex (fun x => ↑(run (k + 1) (kids k) x (t - stake k) (root z) (board (k + 1) z h))) …
    · obtain ⟨a, b⟩ := run_spec F (k := k + 1) e (fun n a => hc n (by omega)) hz
        (fun a => by have := cut_le F (j := 2 * (k + 1)) (k := 2 * (k + 1 + 1)); omega) h (kids k) (t - stake k)
        (.inl (le_trans (by gcongr; exact hc _ (by omega) e z (hz' e) h) ((f3 (k + 1) (by omega)).1.resolve_left (by omega))))
      --> a : Measurable fun x => run (k + 1) (kids k) x (t - stake k) (root z) (board (k + 1) z h)
      --> b : Ex (fun x => ↑(run (k + 1) (kids k) x (t - stake k) (root z) (board (k + 1) z h))) (↑(t - stake k) + (↑(kids k) + 1) * (↑(fee (k + 1)) - ↑(weight (k + 1)) * Val (k + 1) z h))
      refine ⟨a, b.le ?_⟩
      --> ⊢ ↑(t - stake k) + (↑(kids k) + 1) * (↑(fee (k + 1)) - ↑(weight (k + 1)) * Val (k + 1) z h) ≤ ↑t - ↑(weight k) * Val (k + 1) z h
      rw [Nat.cast_sub ht, (f2.2.2 k e).1, (f2.2.2 k e).2]; push_cast; /-> ⊢ ↑t - (↑(kids k) + 1) * ↑(fee (k + 1)) + … ≤ ↑t - (↑(kids k) + 1) * ↑(weight (k + 1)) * Val (k + 1) z h -/ linarith
  obtain ⟨e, he, rv⟩ := reveal (V := V) hk
  --> e : V → ℕ;  he : Injective e
  --> rv : ∀ (d : Draw) (z : ℕ) (h : V → Bool), (fun m => deposit d (board k z h m) (pcs k ↑m)) = board (k + 1) z (mix k h fun x => coin d (e x))
  have u := unif_coin he
  --> u : Unif fun d i => coin d (e i)
  have B (s) (hv : weight k * Val k z h ≤ fee k ∨ stake k ≤ s) : Measurable (bet k s (root z) (board k z h) ·) ∧
      Ex (bet k s (root z) (board k z h) ·) (s + (fee k - weight k * Val k z h)) := by
    simp only [bet, rv]
    --> ⊢ (Measurable fun x => if s + fee k < stake k then s else kid k (s + fee k) (root z) (board (k + 1) z (mix k h fun x_1 => coin x (e x_1))) (part x 1)) ∧ Ex (fun x => ↑(if s + fee k < stake k then s else kid k (s + fee k) (root z) (board (k + 1) z (mix k h fun x_1 => coin x (e x_1))) (part x 1))) …
    split_ifs with c
    --> c : s + fee k < stake k
    --> ⊢ (Measurable fun x => s) ∧ Ex (fun x => ↑s) (↑s + (↑(fee k) - ↑(weight k) * Val k z h))
    · exact ⟨measurable_const, (Ex.const (Nat.cast_nonneg _)).le (by linarith [hv.resolve_right (by omega)])⟩
    --> c : ¬s + fee k < stake k
    --> ⊢ (Measurable fun x => …) ∧ Ex (fun x => ↑(kid k (s + fee k) (root z) … (part x 1))) …
    have K (g) := K _ (not_lt.1 c) (mix k h g)
    --> K : ∀ (g : V → Bool), (Measurable fun x => kid k (s + fee k) (root z) (board (k + 1) z (mix k h g)) x) ∧ Ex (fun x => ↑(kid k (s + fee k) (root z) (board (k + 1) z (mix k h g)) x)) (↑(s + fee k) - ↑(weight k) * Val (k + 1) z (mix k h g))
    refine ⟨(measurable_bind 1 u.1 fun g => (K g).1 :), Ex.bind (f := fun g d => kid k (s + fee k) (root z) (board (k + 1) z (mix k h g)) d)
      1 u.1 (fun _ _ => rfl) (fun g => (K g).2) ((u.ex _ fun g => (K g).2.1).le ?_)⟩
    --> ⊢ 𝔼 a, (↑(s + fee k) - ↑(weight k) * Val (k + 1) z (mix k h a)) ≤ ↑s + (↑(fee k) - ↑(weight k) * Val k z h)
    simp [expect_sub_distrib, ← mul_expect, val_tower, ← add_sub_assoc]
  induction j generalizing s with
  --> hv : ↑(weight k) * Val k z h ≤ ↑(fee k) ∨ 0 = 0 ∧ stake k ≤ s
  --> ⊢ (Measurable fun x => run k 0 x s (root z) (board k z h)) ∧ Ex (fun x => ↑(run k 0 x s (root z) (board k z h))) (↑s + (↑0 + 1) * …)
  | zero => simpa [funext fun d => (run_eq hk 0 d s (root z) (board k z h)).trans (if_pos rfl), (run_eq hk 0 _ _ _ _).trans (if_pos rfl)] using B s (hv.imp_right (·.2))
  | succ j ih =>
    --> ih : ∀ (s : ℕ), ↑(weight k) * Val k z h ≤ ↑(fee k) ∨ j = 0 ∧ stake k ≤ s → (Measurable fun x => run k j x s (root z) (board k z h)) ∧ Ex (fun x => ↑(run k j x s (root z) (board k z h))) (↑s + (↑j + 1) * (↑(fee k) - ↑(weight k) * Val k z h))
    --> hv : ↑(weight k) * Val k z h ≤ ↑(fee k) ∨ j + 1 = 0 ∧ stake k ≤ s
    --> ⊢ (Measurable fun x => run k (j + 1) x s (root z) (board k z h)) ∧ Ex (fun x => ↑(run k (j + 1) x s (root z) (board k z h))) (↑s + (↑(j + 1) + 1) * …)
    replace hv := hv.resolve_right (by simp)
    --> hv : ↑(weight k) * Val k z h ≤ ↑(fee k)
    obtain ⟨a, b⟩ := B s (.inl hv)
    --> a : Measurable fun x => bet k s (root z) (board k z h) x
    --> b : Ex (fun x => ↑(bet k s (root z) (board k z h) x)) (↑s + (↑(fee k) - ↑(weight k) * Val k z h))
    simp only [(run_eq hk (j + 1) _ _ _ _).trans (if_neg (by simp)), Nat.add_sub_cancel]
    --> ⊢ (Measurable fun x => run k j (part x 0) (bet k s (root z) (board k z h) x) (root z) (board k z h)) ∧ Ex (fun x => ↑(run k j (part x 0) (bet k s (root z) (board k z h) x) (root z) (board k z h))) …
    exact ⟨(measurable_bind 0 a fun s => (ih s (.inl hv)).1 :), Ex.bind (f := fun s d => run k j d s (root z) (board k z h)) 0 a (fun _ _ => rfl) (fun s => (ih s (.inl hv)).2)
      ((b.add (mul_nonneg (by positivity) (sub_nonneg.2 hv))).le (by push_cast; /-> ⊢ ↑s + … + (↑j + 1) * (↑(fee k) - ↑(weight k) * Val k z h) ≤ ↑s + (↑j + 1 + 1) * (↑(fee k) - ↑(weight k) * Val k z h) -/ linarith))⟩
termination_by last - k

lemma wealth_nonneg (k z s n c d) : 0 ≤ wealth k z s n c d := prod_nonneg fun _ _ => Nat.cast_nonneg _

lemma wealth_spec (F : Facts) (hk : k ≤ last) (hc : ∀ n, k < n → n ≤ last → Capped V n) (hz : z < cut (2 * last))
    (hz' : k < last → z < cut (2 * (k + 1))) (s) : Ex (wealth k z s (roots k) (purse k))
      (par k * Real.exp (roots k * weight k / (purse k + fee k - weight k * cap k) * (cap k - Val k z fun _ : V => s = 1))) := by
  have ⟨_, _, _, _, _, _, _, f, _⟩ := F
  --> left✝⁶ : ∀ k < last + 3, ∀ u < 31, ∀ i < 31, ∀ s < 2, u = 0 ∨ i = 0 ∨ masks k u i s < 256 ∧ ∀ j < 4, (bit (masks k u i s) j = if lev (nu u j) (ni u i j) ≤ min k (last + 1) then 0 else 1) ∧ bit (masks k u i s) (4 + j) = if masks k u i s % 16 ≠ 0 ∧ s + j / 2 = 1 ∨ wall + j % 2 ≤ u ∧ (2 ≤ j ∨ s = 1 ∧ last + 1 < k) then 1 else 0
  --> left✝⁵ : ∀ m < 256, ∀ s < 2, ∀ e < 2, ∀ c < 256, action m s e c / 1024 < 65536 ∧ action m s e c % 1024 < 625 ∧ ∀ l < 4, (∀ y < 2, tally (action m s e c / 1024) (l + 4 * y) = if bit m l = 0 ∧ bit c (4 + l) = 0 ∧ bit c l = y then 1 else 0) ∧ lane (action m s e c % 1024) l = if bit m (4 + l) = 1 then 4 else min 4 ((∑ j ∈ range 4, if bit m j = 0 ∧ bit c j = s then 1 + 4 * bit c (4 + j) else 0) - 5 * e)
  --> left✝³ : ∀ z < cut (2 * last), root z < 1024 ∧ rank (root z / 32) (root z % 32) = z + 1
  --> left✝² : root 0 = 80 ∧ cut 0 = 1 ∧ last < 14 ∧ ∀ k < 2 * last + 1, ∀ j < k, cut j < cut k
  --> left✝¹ : last < 13
  --> left✝ : weight last = 16 ∧ stake last = 128 ∧ ∀ k < last, weight k = (kids k + 1) * weight (k + 1) ∧ stake k = (kids k + 1) * fee (k + 1)
  --> f : ∀ k < last + 1, (k = 0 ∨ ↑(weight k) * prior k ≤ ↑(fee k)) ∧ stake k ≤ purse k ∧ ↑(weight k) * cap k < ↑(purse k)
  obtain ⟨-, a, b⟩ := f k (by omega)
  --> a : stake k ≤ purse k;  b : ↑(weight k) * cap k < ↑(purse k)
  have e : board k z (fun _ : V => s = 1) = fun m => start k z s m.1 := by
    funext m
    --> m : Fin 32  ⊢ board k z (fun x => decide (s = 1)) m = start k z s ↑m
    simp only [board, rows, rowW, zero_add, Nat.mod_eq_of_lt m.2, start, word]
    --> ⊢ ∑ x ∈ range 32, 2 ^ x * (mix k (fun x => decide (s = 1)) (fun x => false) (loc (↑m) x)).toNat + 4294967296 * ∑ x ∈ range 32, 2 ^ x * (pre (z + 1) (loc (↑m) x)).toNat = (∑ i ∈ range 32, if lev (↑m) i ≤ k ∧ s = 1 then 2 ^ i else 0) + 4294967296 * ∑ i ∈ range 32, if rank (↑m) i ≤ z + 1 then 2 ^ i else 0
    refine congrArg₂ _ ?_ (congrArg _ ?_) <;> refine sum_congr rfl fun i hi => ?_ <;>
      simp only [mix, pre, Lv, Rk, Chart.inv _ m.2 _ (mem_range.1 hi), m.2, if_true] <;> simp [Bool.toNat, cond_eq_ite]
  --> e : (board k z fun x => decide (s = 1)) = fun m => start k z s ↑m
  refine (Ex.prod (range (roots k)) (fun _ _ => Nat.cast_nonneg _) fun _ _ =>
    (run_spec F hk hc hz hz' (fun _ => s = 1) 0 _ (.inr ⟨rfl, a⟩)).2).mono (fun d => ?_) ?_
  --> d : Draw
  --> ⊢ wealth k z s (roots k) (purse k) d ≤ ∏ i ∈ range (roots k), ↑(run k 0 (part d i) (purse k) (root z) (board k z fun x => decide (s = 1)))
  · rw [e]; clear * - hk; unfold last at hk
    --> hk : k ≤ 9
    --> ⊢ wealth k z s (roots k) (purse k) d ≤ ∏ i ∈ range (roots k), ↑(run k 0 (part d i) (purse k) (root z) fun m => start k z s ↑m)
    interval_cases k <;> simp only [wealth, run, ap, reduceIte, Nat.reduceEqDiff] <;> rfl
  --> ⊢ ∏ i ∈ range (roots k), (↑(purse k) + (↑0 + 1) * (↑(fee k) - ↑(weight k) * Val k z fun x => decide (s = 1))) ≤ par k * …
  · replace b : 0 < purse k + fee k - weight k * cap k := by linarith [(fee k).cast_nonneg (α := ℝ)]
    rw [prod_const, card_range, par, Nat.cast_add, mul_div_assoc, mul_assoc, Real.exp_nat_mul, ← mul_pow]
    --> ⊢ … ^ roots k ≤ (… * Real.exp (↑(weight k) / (↑(purse k) + ↑(fee k) - ↑(weight k) * cap k) * …)) ^ roots k
    refine pow_le_pow_left₀ (run_spec F hk hc hz hz' _ 0 _ (.inr ⟨rfl, a⟩)).2.1 ?_ _
    --> ⊢ ↑(purse k) + … ≤ … * …
    grw [← Real.add_one_le_exp]
    --> ⊢ ↑(purse k) + (↑0 + 1) * (↑(fee k) - ↑(weight k) * Val k z fun x => decide (s = 1)) ≤ (↑(purse k) + ↑(fee k) - ↑(weight k) * cap k) * (↑(weight k) / (↑(purse k) + ↑(fee k) - ↑(weight k) * cap k) * (cap k - Val k z fun x => decide (s = 1)) + 1)
    field_simp; push_cast; /-> ⊢ ↑(purse k) + (0 + 1) * … ≤ ↑(weight k) * … + (↑(purse k) + ↑(fee k) - ↑(weight k) * cap k) -/ linarith

lemma par_pos (F : Facts) (hk : k ≤ last) : 0 < par k ∧ 0 ≤ roots k * weight k / (purse k + fee k - weight k * cap k) := by
  have ⟨_, _, _, _, _, _, _, f, _⟩ := F
  --> left✝⁶ : ∀ k < last + 3, ∀ u < 31, ∀ i < 31, ∀ s < 2, u = 0 ∨ i = 0 ∨ masks k u i s < 256 ∧ ∀ j < 4, (bit (masks k u i s) j = if lev (nu u j) (ni u i j) ≤ min k (last + 1) then 0 else 1) ∧ bit (masks k u i s) (4 + j) = if masks k u i s % 16 ≠ 0 ∧ s + j / 2 = 1 ∨ wall + j % 2 ≤ u ∧ (2 ≤ j ∨ s = 1 ∧ last + 1 < k) then 1 else 0
  --> left✝⁵ : ∀ m < 256, ∀ s < 2, ∀ e < 2, ∀ c < 256, action m s e c / 1024 < 65536 ∧ action m s e c % 1024 < 625 ∧ ∀ l < 4, (∀ y < 2, tally (action m s e c / 1024) (l + 4 * y) = if bit m l = 0 ∧ bit c (4 + l) = 0 ∧ bit c l = y then 1 else 0) ∧ lane (action m s e c % 1024) l = if bit m (4 + l) = 1 then 4 else min 4 ((∑ j ∈ range 4, if bit m j = 0 ∧ bit c j = s then 1 + 4 * bit c (4 + j) else 0) - 5 * e)
  --> left✝³ : ∀ z < cut (2 * last), root z < 1024 ∧ rank (root z / 32) (root z % 32) = z + 1
  --> left✝² : root 0 = 80 ∧ cut 0 = 1 ∧ last < 14 ∧ ∀ k < 2 * last + 1, ∀ j < k, cut j < cut k
  --> left✝¹ : last < 13
  --> left✝ : weight last = 16 ∧ stake last = 128 ∧ ∀ k < last, weight k = (kids k + 1) * weight (k + 1) ∧ stake k = (kids k + 1) * fee (k + 1)
  --> f : ∀ k < last + 1, (k = 0 ∨ ↑(weight k) * prior k ≤ ↑(fee k)) ∧ stake k ≤ purse k ∧ ↑(weight k) * cap k < ↑(purse k)
  have : 0 < purse k + fee k - weight k * cap k := by linarith [(fee k).cast_nonneg (α := ℝ), (f k (by omega)).2.2]
  exact ⟨pow_pos (by rwa [Nat.cast_add]) _, by positivity⟩

lemma lucky (F : Facts) : (1 : ℝ) / 10 ^ 9 < law.real {d | Passes d} := by
  unfold Facts at F; casesm* _ ∧ _; with_reducible assumption

lemma layers_spec (h0 : 0 < k) (n) (hn : k ≤ n) {d} : layers n d = 1 → 10 ^ 9 ≤ layer k d / par k ^ (2 * (cut (2 * k + 1) - cut (2 * k))) := by
  induction n, hn using Nat.le_induction with
  --> ⊢ layers k d = 1 → 10 ^ 9 ≤ layer k d / par k ^ (2 * (cut (2 * k + 1) - cut (2 * k)))
  | base => rw [layers, if_neg h0.ne']; split_ifs with a; /-> a : 1000000000 ≤ layer k d / par k ^ (2 * (cut (2 * k + 1) - cut (2 * k)))  ⊢ layers (k - 1) d = 1 → 10 ^ 9 ≤ layer k d / par k ^ (2 * (cut (2 * k + 1) - cut (2 * k))) -/ exacts [fun _ => le_trans (by norm_num) a, by simp]
  --> ih : layers n d = 1 → 10 ^ 9 ≤ layer k d / par k ^ (2 * (cut (2 * k + 1) - cut (2 * k)))
  --> ⊢ layers (n + 1) d = 1 → 10 ^ 9 ≤ layer k d / par k ^ (2 * (cut (2 * k + 1) - cut (2 * k)))
  | succ n _ ih => rw [layers, if_neg (by simp), Nat.add_sub_cancel]; split_ifs; /-> h✝ : 1000000000 ≤ layer (n + 1) d / par (n + 1) ^ (2 * (cut (2 * (n + 1) + 1) - cut (2 * (n + 1))))  ⊢ layers n d = 1 → 10 ^ 9 ≤ layer k d / par k ^ (2 * (cut (2 * k + 1) - cut (2 * k))) -/ exacts [ih, by simp]

lemma capped (F : Facts) (k) (h0 : 0 < k) (hk : k ≤ last) : Capped V k := by
  induction hn : last - k using Nat.strong_induction_on generalizing k with | _ m IH => ?_
  --> m : ℕ;  IH : ∀ m_1 < m, ∀ (k : ℕ), 0 < k → k ≤ last → last - k = m_1 → Capped V k;  hn : last - k = m
  intro z hz h
  --> z : ℕ;  hz : z < cut (2 * k);  h : V → Bool  ⊢ Val k z h ≤ prior k
  rcases hk.eq_or_lt with e | e
  --> e : k = last
  · rw [e, prior, if_pos rfl, ← val_tower]
    --> ⊢ 𝔼 g, Val (last + 1) z (mix last h g) ≤ 8
    exact expect_le univ_nonempty fun g _ => by simp [Val, payoff_spec F (e ▸ hz)]
  --> e : k < last
  have c1 := cut_le F (j := 2 * k + 1) (k := 2 * (k + 1)) (by omega) (by omega)
  --> c1 : cut (2 * k + 1) + (2 * (k + 1) - (2 * k + 1)).min 1 ≤ cut (2 * (k + 1))
  have c2 := cut_le F (j := 2 * k + 1) (by omega) le_rfl
  --> c2 : cut (2 * k + 1) + (2 * last - (2 * k + 1)).min 1 ≤ cut (2 * last)
  obtain ⟨p1, p2⟩ := par_pos F hk
  --> p1 : 0 < par k;  p2 : 0 ≤ ↑(roots k) * ↑(weight k) / (↑(purse k) + ↑(fee k) - ↑(weight k) * cap k)
  have h2 (y) (hy : y ∈ range (cut (2 * k + 1) - cut (2 * k))) (s) := wealth_spec (V := V) (z := cut (2 * k) + y) F hk
    (fun n a b => IH _ (by omega) n (by omega) b rfl) (by rw [mem_range] at hy; omega) (by rw [mem_range] at hy; omega) s
  --> h2 : ∀ y ∈ range (cut (2 * k + 1) - cut (2 * k)), ∀ (s : ℕ), Ex (wealth k (cut (2 * k) + y) s (roots k) (purse k)) (par k * Real.exp (↑(roots k) * ↑(weight k) / (↑(purse k) + ↑(fee k) - ↑(weight k) * cap k) * (cap k - Val k (cut (2 * k) + y) fun x => decide (s = 1))))
  have h3 (y hy) := Ex.prod (f := fun s => wealth k (cut (2 * k) + y) s (roots k) (purse k)) (range 2) (fun _ _ => wealth_nonneg _ _ _ _ _ _) fun s _ => h2 y hy s
  --> h3 : ∀ y ∈ range (cut (2 * k + 1) - cut (2 * k)), Ex (fun d => ∏ i ∈ range 2, wealth k (cut (2 * k) + y) i (roots k) (purse k) (part d i)) (∏ i ∈ range 2, par k * Real.exp (↑(roots k) * ↑(weight k) / (↑(purse k) + ↑(fee k) - ↑(weight k) * cap k) * (cap k - Val k (cut (2 * k) + y) fun x => decide (i = 1))))
  have h1 := (Ex.prod _ (by exact fun _ _ => prod_nonneg fun _ _ => wealth_nonneg _ _ _ _ _ _) h3).markov
    (P := Passes) (t := 10 ^ 9 * par k ^ (2 * (cut (2 * k + 1) - cut (2 * k)))) (by positivity) (fun d hd => by
      --> d : Draw;  hd : Passes d
      --> ⊢ 10 ^ 9 * par k ^ (2 * (cut (2 * k + 1) - cut (2 * k))) ≤ ∏ i ∈ range (cut (2 * k + 1) - cut (2 * k)), ∏ i_1 ∈ range 2, wealth k (cut (2 * k) + i) i_1 (roots k) (purse k) (part (part d i) i_1)
      rw [← le_div_iff₀ (by positivity)]
      --> ⊢ 10 ^ 9 ≤ (∏ i ∈ …, …) / par k ^ (2 * (cut (2 * k + 1) - cut (2 * k)))
      rw [← layer]; exact layers_spec h0 (last - 1) (by omega) hd.1) (lucky F)
  --> h1 : 10 ^ 9 * par k ^ (2 * (cut (2 * k + 1) - cut (2 * k))) < 10 ^ 9 * ∏ i ∈ range (cut (2 * k + 1) - cut (2 * k)), ∏ i_1 ∈ range 2, par k * Real.exp (↑(roots k) * ↑(weight k) / (↑(purse k) + ↑(fee k) - ↑(weight k) * cap k) * (cap k - Val k (cut (2 * k) + i) fun x => decide (i_1 = 1)))
  simp only [prod_mul_distrib, prod_const, card_range, ← pow_mul, ← Real.exp_sum, ← mul_sum] at h1
  --> h1 : … < 10 ^ 9 * (par k ^ (2 * (cut (2 * k + 1) - cut (2 * k))) * Real.exp (… * ∑ i ∈ range (cut (2 * k + 1) - cut (2 * k)), ∑ i_1 ∈ range 2, …))
  rw [← mul_assoc, lt_mul_iff_one_lt_right (by positivity), Real.one_lt_exp_iff] at h1
  --> h1 : 0 < ↑(roots k) * ↑(weight k) / (↑(purse k) + ↑(fee k) - ↑(weight k) * cap k) * ∑ i ∈ range (cut (2 * k + 1) - cut (2 * k)), ∑ i_1 ∈ range 2, (cap k - Val k (cut (2 * k) + i) fun x => decide (i_1 = 1))
  replace h1 := pos_of_mul_pos_right h1 p2
  --> h1 : 0 < ∑ i ∈ range (cut (2 * k + 1) - cut (2 * k)), ∑ i_1 ∈ range 2, (cap k - Val k (cut (2 * k) + i) fun x => decide (i_1 = 1))
  simp only [sum_sub_distrib, sum_const, card_range, nsmul_eq_mul, sub_pos] at h1
  --> h1 : (∑ x ∈ …, ∑ x_1 ∈ range 2, Val k (cut (2 * k) + x) fun x => decide (x_1 = 1)) < ↑(cut (2 * k + 1) - cut (2 * k)) * (↑2 * cap k)
  rw [prior, if_neg e.ne]
  --> ⊢ Val k z h ≤ ↑(cut (2 * k + 1) - cut (2 * k)) * (2 * cap k)
  refine le_trans ?_ h1.le
  --> ⊢ Val k z h ≤ ∑ x ∈ range (cut (2 * k + 1) - cut (2 * k)), ∑ x_1 ∈ range 2, Val k (cut (2 * k) + x) fun x => decide (x_1 = 1)
  simp only [Val, ← expect_sum_comm, ← sum_div]
  --> ⊢ 𝔼 g, ↑(YY (fin z) z (mix k h g)) / 2 ≤ 𝔼 i, (∑ i_1 ∈ …, ∑ i_2 ∈ range 2, ↑(YY (fin (cut (2 * k) + i_1)) (cut (2 * k) + i_1) (mix k (fun x => decide (i_2 = 1)) i))) / 2
  gcongr with g
  --> g : V → Bool;  a✝ : g ∈ univ
  --> ⊢ ↑(YY (fin z) z (mix k h g)) ≤ ∑ i ∈ …, ∑ i_1 ∈ range 2, ↑(YY (fin (cut (2 * k) + i)) (cut (2 * k) + i) (mix k (fun x => decide (i_1 = 1)) g))
  have a := add_le_add (mu_layer F e hz two_pos (mix k h g)) (mu_layer F e hz one_lt_two (mix k h g))
  have b (f) : mix k f (mix k h g) = mix k f g := by funext x; /-> x : V  ⊢ mix k f (mix k h g) x = mix k f g x -/ simp +contextual [mix]
  have c (y) : fin (cut (2 * k) + y) = last + 2 := if_neg (by omega)
  norm_cast
  --> ⊢ YY (fin z) z (mix k h g) ≤ ∑ x ∈ …, ∑ x_1 ∈ range 2, YY (fin (cut (2 * k) + x)) (cut (2 * k) + x) (mix k (fun x => decide (x_1 = 1)) g)
  refine a.trans_eq ?_
  --> ⊢ ∑ y ∈ …, ∑ s, (mu (last + 2) 0 (cut (2 * k) + y) (mix k (fun x => s) (mix k h g)) - mu (last + 2) (0 + 2) (cut (2 * k) + y) (mix k (fun x => s) (mix k h g))) + ∑ y ∈ range (cut (2 * k + 1) - cut (2 * k)), ∑ s, (mu (last + 2) 1 (cut (2 * k) + y) (mix k (fun x => s) (mix k h g)) - mu (last + 2) (1 + 2) (cut (2 * k) + y) (mix k (fun x => s) (mix k h g))) = ∑ x ∈ range (cut (2 * k + 1) - cut (2 * k)), …
  simp only [← sum_add_distrib, b, c]
  --> ⊢ ∑ x ∈ …, ∑ x_1, (mu (last + 2) 0 (cut (2 * k) + x) (mix k (fun x => x_1) g) - mu (last + 2) (0 + 2) (cut (2 * k) + x) (mix k (fun x => x_1) g) + (mu (last + 2) 1 (cut (2 * k) + x) (mix k (fun x => x_1) g) - mu (last + 2) (1 + 2) (cut (2 * k) + x) (mix k (fun x => x_1) g))) = ∑ x ∈ …, ∑ x_1 ∈ range 2, YY (last + 2) (cut (2 * k) + x) …
  simp [sum_range_succ_comm, YY]

def Em (p : V → Prop) (x : V) : ℝ := 𝔼 h, (marg h p x : ℝ)
def sg : ℝ := if side = 1 then -1 else 1
def Shape (l : ℕ) (p : V → Prop) : Prop := ∀ u < 32, ∀ i < 32, p (loc u i) ↔ (u < 2 ∨ u = 2 ∧ 16 < i) ∨ wall + l % 2 ≤ u ∧ 2 ≤ l

lemma shape_le (F : Facts) {l} {p : V → Prop} (hp : Shape l p) : 0 ≤ (if l < 2 then 1 else -1) *
    (𝔼 g : V → Bool, (mu (last + 1) l 0 (mix 0 (fun _ => side = 1) g) : ℝ) - sg * Em p (loc 2 16)) := by
  have r : rt 0 = (loc 2 16 : V) := by simp [rt, F.2.2.2.2.1.1]
  have l0 (x : V) : Lv x ≤ 0 ↔ x = loc 2 16 := by
    have a : ∀ u < 32, ∀ i < 32, lev u i = 0 ↔ u = 2 ∧ i = 16 := by decide +kernel
    have b := Chart.back x; have c := Chart.inv (V := V) 2 (by simp) 16 (by simp)
    --> b : U x < 32 → I x < 32 ∧ loc (U x) (I x) = x;  c : U (loc 2 16) = 2 ∧ I (loc 2 16) = 16
    clear * - a b c; grind [Lv]
  have e : Em p (loc 2 16) = 𝔼 g, (marg (mix 0 (fun _ => side = 1) g) p (loc 2 16) : ℝ) := by
    rw [Em, ← expect_mix (Lv · ≤ 0)]
    --> ⊢ 𝔼 a, 𝔼 b, ↑(marg (fun i => if Lv i ≤ 0 then a i else b i) p (loc 2 16)) = …
    refine (expect_congr rfl fun h _ => ?_).trans (Fintype.expect_const _)
    --> h : V → Bool;  x✝ : h ∈ univ
    --> ⊢ 𝔼 b, ↑(marg (fun i => if Lv i ≤ 0 then h i else b i) p (loc 2 16)) = …
    rcases Bool.eq_or_eq_not (h (loc 2 16)) (side = 1) with e | e
    --> e : h (loc 2 16) = decide (side = 1)
    · congr! 3; funext x; /-> a✝ : i✝ ∈ univ;  x : V  ⊢ (if Lv x ≤ 0 then h x else i✝ x) = mix 0 (fun x => decide (side = 1)) i✝ x -/ simp +contextual only [mix, l0, e]
    --> e : h (loc 2 16) = !decide (side = 1)
    · refine Fintype.expect_bijective (fun g x => !g x) (Involutive.bijective fun _ => by simp) _ _ fun g => ?_
      --> g : V → Bool
      --> ⊢ ↑(marg (fun i => if Lv i ≤ 0 then h i else g i) p (loc 2 16)) = ↑(marg (mix 0 (fun x => decide (side = 1)) fun x => !g x) p (loc 2 16))
      rw [← marg_not]; congr 2; funext x; simp only [mix, l0]; /-> x : V  ⊢ (!if x = loc 2 16 then h x else g x) = if x = loc 2 16 then decide (side = 1) else !g x -/ split_ifs with a <;> simp [a, e]
  --> e : Em p (loc 2 16) = 𝔼 g, ↑(marg (mix 0 (fun x => decide (side = 1)) g) p (loc 2 16))
  rw [e, mul_expect, ← expect_sub_distrib, mul_expect]
  --> ⊢ 0 ≤ 𝔼 i, (if l < 2 then 1 else -1) * (↑(mu (last + 1) l 0 (mix 0 (fun x => decide (side = 1)) i)) - sg * ↑(marg (mix 0 (fun x => decide (side = 1)) i) p (loc 2 16)))
  refine expect_nonneg fun g _ => ?_
  --> g : V → Bool;  x✝ : g ∈ univ
  --> ⊢ 0 ≤ (if l < 2 then 1 else -1) * (↑(mu (last + 1) l 0 (mix 0 (fun x => decide (side = 1)) g)) - sg * ↑(marg (mix 0 (fun x => decide (side = 1)) g) p (loc 2 16)))
  rw [show sg = if mix 0 (fun _ => side = 1) g (loc 2 16) then -1 else 1 by simp [sg, mix, (l0 _).2 rfl]]
  --> ⊢ 0 ≤ (if l < 2 then 1 else -1) * (… - (if mix 0 (fun x => decide (side = 1)) g (loc 2 16) = true then -1 else 1) * …)
  generalize mix 0 _ g = h
  --> h : V → Bool
  --> ⊢ 0 ≤ (if l < 2 then 1 else -1) * (↑(mu (last + 1) l 0 h) - (if h (loc 2 16) = true then -1 else 1) * ↑(marg h p (loc 2 16)))
  have z : 0 < cut (2 * last) := by have := cut_le F (Nat.zero_le _) le_rfl; have := F.2.2.2.2.1.2.1; /-> this✝ : cut 0 + (2 * last - 0).min 1 ≤ cut (2 * last);  this : cut 0 = 1 -/ omega
  have a (x : V) (h : Lv x ≤ last + 1) : p x ↔ Rk x = 0 ∨ wall + l % 2 ≤ U x ∧ 2 ≤ l := by
    have e : U x < 32 := by unfold Lv at h; /-> h : (if U x < 32 then lev (U x) (I x) else last + 2) ≤ last + 1 -/ split_ifs at h <;> omega
    obtain ⟨i, c⟩ := Chart.back x e
    --> i : I x < 32;  c : loc (U x) (I x) = x
    have := (F.2.2.1 _ e _ i).2.2.1
    --> this : if U x < 2 ∨ U x = 2 ∧ 16 < I x then rank (U x) (I x) = 0 else 0 < rank (U x) (I x) ∧ root (rank (U x) (I x) - 1) = 32 * U x + I x
    rw [← congrArg p c, hp _ e _ i, Rk, if_pos e]; /-> ⊢ (U x < 2 ∨ U x = 2 ∧ 16 < I x) ∨ wall + l % 2 ≤ U x ∧ 2 ≤ l ↔ rank (U x) (I x) = 0 ∨ wall + l % 2 ≤ U x ∧ 2 ≤ l -/ split_ifs at this <;> omega
  have b := (l0 _).2 rfl
  --> b : Lv (loc 2 16) ≤ 0
  simp only [mu, GG, pre_succ F z, r, marg]
  --> ⊢ 0 ≤ (if l < 2 then 1 else -1) * (↑(if h (loc 2 16) = true then G (cfg (last + 1) l h (pre 0)) - G (cfg (last + 1) l h (update (pre 0) (loc 2 16) true)) else G (cfg (last + 1) l h (update (pre 0) (loc 2 16) true)) - G (cfg (last + 1) l h (pre 0))) - … * ↑((frozen h fun y => p y ∨ y = loc 2 16) - frozen h p))
  clear * - a b
  split_ifs <;> simp only [one_mul, neg_mul, neg_sub, ← Int.cast_neg, sub_nonneg, Int.cast_le, sub_le_sub_iff] <;>
    first
    | exact G_four _ _ _ _ fun x => by have := a x; clear a; cfg_tac
    | (rw [add_comm]; exact G_four _ _ _ _ fun x => by have := a x; clear a; cfg_tac)

theorem remainder (F : Facts) {p q r : V → Prop} (hp : Shape 0 p) (hq : Shape 2 q) (hr : Shape 3 r) :
    sg * (2 * Em p (loc 2 16) - Em q (loc 2 16) - Em r (loc 2 16)) ≤ 2 * cap 0 := by
  obtain ⟨p1, p2⟩ := par_pos F (Nat.zero_le _)
  --> p1 : 0 < par 0;  p2 : 0 ≤ ↑(roots 0) * ↑(weight 0) / (↑(purse 0) + ↑(fee 0) - ↑(weight 0) * cap 0)
  have z (k) (h : k ≤ last) : 0 < cut (2 * k) := by have := cut_le F (Nat.zero_le (2 * k)) (by omega); have := F.2.2.2.2.1.2.1; /-> this✝ : cut 0 + (2 * k - 0).min 1 ≤ cut (2 * k);  this : cut 0 = 1 -/ omega
  have h1 := (wealth_spec (V := V) F (Nat.zero_le _) (capped F) (z _ le_rfl) (z _) side).markov (P := Passes) (t := 10 ^ 9 * par 0) (by positivity)
    (fun d hd => (le_div_iff₀ p1).1 (le_trans (by norm_num) hd.2.1)) (lucky F)
  --> h1 : 10 ^ 9 * par 0 < 10 ^ 9 * (par 0 * Real.exp (↑(roots 0) * ↑(weight 0) / (↑(purse 0) + ↑(fee 0) - ↑(weight 0) * cap 0) * (cap 0 - Val 0 0 fun x => decide (side = 1))))
  rw [← mul_assoc, lt_mul_iff_one_lt_right (by positivity), Real.one_lt_exp_iff] at h1
  --> h1 : 0 < ↑(roots 0) * ↑(weight 0) / (↑(purse 0) + ↑(fee 0) - ↑(weight 0) * cap 0) * (cap 0 - Val 0 0 fun x => decide (side = 1))
  have h2 := pos_of_mul_pos_right h1 p2
  --> h2 : 0 < cap 0 - Val 0 0 fun x => decide (side = 1)
  have a := shape_le F hp; have b := shape_le F (l := 1) (p := p) (by simpa [Shape] using hp); have c := shape_le F hq; have d := shape_le F hr
  --> a : 0 ≤ (if 0 < 2 then 1 else -1) * (𝔼 g, ↑(mu (last + 1) 0 0 (mix 0 (fun x => decide (side = 1)) g)) - sg * Em p (loc 2 16))
  --> b : 0 ≤ (if 1 < 2 then 1 else -1) * (𝔼 g, ↑(mu (last + 1) 1 0 (mix 0 (fun x => decide (side = 1)) g)) - sg * Em p (loc 2 16))
  --> c : 0 ≤ (if 2 < 2 then 1 else -1) * (𝔼 g, ↑(mu (last + 1) 2 0 (mix 0 (fun x => decide (side = 1)) g)) - sg * Em q (loc 2 16))
  --> d : 0 ≤ (if 3 < 2 then 1 else -1) * (𝔼 g, ↑(mu (last + 1) 3 0 (mix 0 (fun x => decide (side = 1)) g)) - sg * Em r (loc 2 16))
  simp [Val, YY, fin, ← expect_div, expect_add_distrib, expect_sub_distrib] at a b c d h2
  --> a : sg * Em p (loc 2 16) ≤ 𝔼 g, ↑(mu (last + 1) 0 0 (mix 0 (fun x => decide (side = 1)) g))
  --> b : sg * Em p (loc 2 16) ≤ 𝔼 g, ↑(mu (last + 1) 1 0 (mix 0 (fun x => decide (side = 1)) g))
  --> c : 𝔼 g, ↑(mu (last + 1) 2 0 (mix 0 (fun x => decide (side = 1)) g)) ≤ sg * Em q (loc 2 16)
  --> d : 𝔼 g, ↑(mu (last + 1) 3 0 (mix 0 (fun x => decide (side = 1)) g)) ≤ sg * Em r (loc 2 16)
  --> h2 : (𝔼 i, ↑(mu (last + 1) 0 0 (mix 0 (fun x => decide (side = 1)) i)) - 𝔼 i, ↑(mu (last + 1) 2 0 (mix 0 (fun x => decide (side = 1)) i)) + (𝔼 i, ↑(mu (last + 1) 1 0 (mix 0 (fun x => decide (side = 1)) i)) - 𝔼 i, ↑(mu (last + 1) 3 0 (mix 0 (fun x => decide (side = 1)) i)))) / 2 < cap 0
  linarith

end RF
end
end

section -- R.Torus

/-! From the energies of two strips on a torus to the value. -/
noncomputable section
namespace RF
set_option maxHeartbeats 400000
open Finset Function Numerics BigOperators Problem Fin.CommRing Filter

class Big (N : ℕ) : Prop where big : 99 < N
variable {N : ℕ} [Big N]
instance : NeZero N := ⟨by have := @Big.big N _; /-> this : 99 < N  ⊢ N ≠ 0 -/ omega⟩

lemma cast_val {u : ℕ} (h : u < N) : (u : Fin N).1 = u := Nat.mod_eq_of_lt h

lemma small_ne : (1 : Fin N) ≠ 0 ∧ (1 : Fin N) ≠ -1 := by
  have := @Big.big N _
  --> this : 99 < N
  have k (u : ℕ) (h : u < 2) : ((u + 1 : ℕ) : Fin N) ≠ 0 := fun e => by have := @cast_val N _ (u + 1) (by omega); /-> u : ℕ;  h : u < 2;  e : ↑(u + 1) = 0;  this : ↑↑(u + 1) = u + 1  ⊢ False -/ simp [e] at this
  exact ⟨by simpa using k 0, fun e => k 1 (by simp) (by push_cast; /-> e : 1 = -1  ⊢ 2 = 0 -/ linear_combination e)⟩

instance : Grid (Site N) where
  nb x j := x + ![(0, 1), (1, 0), (-1, 0), (0, -1)] j
  nb_nb x j := by fin_cases j <;> simp [add_assoc]
  nb_ne x j := by have := (@small_ne N _).1; /-> this : 1 ≠ 0  ⊢ x + ![(0, 1), (1, 0), (-1, 0), (0, -1)] j ≠ x -/ fin_cases j <;> simp_all
  nb_inj x i j := by obtain ⟨a, b⟩ := @small_ne N _; have := a.symm; have := b.symm; /-> a : 1 ≠ 0;  b : 1 ≠ -1;  this✝ : 0 ≠ 1;  this : -1 ≠ 1  ⊢ x + ![(0, 1), (1, 0), (-1, 0), (0, -1)] i = x + ![(0, 1), (1, 0), (-1, 0), (0, -1)] j ↔ i = j -/ fin_cases i <;> fin_cases j <;> simp_all

def at2 (u i : ℕ) : Site N := ((i + (u + 1) / 2 : ℕ), (u / 2 : ℕ) - i)
def co1 (p : Site N) : ℕ := (p.1 + p.2).1
def co2 (p : Site N) : ℕ := (p.1 - ((co1 p + 1) / 2 : ℕ)).1

lemma co_at {u i} (hu : u < N) (hi : i < N) : co1 (at2 u i : Site N) = u ∧ co2 (at2 u i : Site N) = i := by
  have : co1 (at2 u i : Site N) = u := by
    refine Eq.trans (b := (u + 1) / 2 + u / 2) (.trans (congrArg Fin.val ?_) (@cast_val N _ _ (by omega))) (by omega)
    --> ⊢ (at2 u i).1 + (at2 u i).2 = ↑((u + 1) / 2 + u / 2)
    simp only [at2]; push_cast; /-> ⊢ ↑i + ↑((u + 1) / 2) + (↑(u / 2) - ↑i) = ↑((u + 1) / 2) + ↑(u / 2) -/ ring
  exact ⟨this, by rw [co2, this]; /-> ⊢ ↑((at2 u i).1 - ↑((u + 1) / 2)) = i -/ simp [at2, Nat.mod_eq_of_lt hi]⟩

lemma at_co (p : Site N) : at2 (co1 p) (co2 p) = p := by
  have : (((co1 p + 1) / 2 + co1 p / 2 : ℕ) : Fin N) = p.1 + p.2 := by rw [show _ + co1 p / 2 = co1 p by omega]; /-> ⊢ ↑(co1 p) = p.1 + p.2 -/ simp [co1]
  simp [at2, co2, Prod.ext_iff] at this ⊢; /-> this : ↑((co1 p + 1) / 2) + ↑(co1 p / 2) = p.1 + p.2  ⊢ ↑(co1 p / 2) - (p.1 - ↑((co1 p + 1) / 2)) = p.2 -/ linear_combination this

lemma nb_at (u i : ℕ) (j : Fin 4) (hu : j.1 < 2 ∨ 0 < u) (hi : 0 < i + u % 2 + j.1 % 2) : nb (at2 u i : Site N) j = at2 (nu u j) (ni u i j) := by
  have k (a b : ℤ) (h : a = b) : (a : Fin N) = b := by rw [h]
  have a := k (ni u i j + ((nu u j + 1) / 2 : ℕ)) (i + ((u + 1) / 2 : ℕ) + ![0, 1, -1, 0] j) (by fin_cases j <;> simp [nu, ni] at * <;> lia)
  --> a : ↑(↑(ni u i ↑j) + ↑((nu u ↑j + 1) / 2)) = ↑(↑i + ↑((u + 1) / 2) + ![0, 1, -1, 0] j)
  have b := k ((nu u j / 2 : ℕ) - ni u i j) ((u / 2 : ℕ) - i + ![1, 0, 0, -1] j) (by clear a; /-> ⊢ ↑(nu u ↑j / 2) - ↑(ni u i ↑j) = ↑(u / 2) - ↑i + ![1, 0, 0, -1] j -/ fin_cases j <;> simp [nu, ni] at * <;> lia)
  --> b : ↑(↑(nu u ↑j / 2) - ↑(ni u i ↑j)) = ↑(↑(u / 2) - ↑i + ![1, 0, 0, -1] j)
  simp only [Int.cast_add, Int.cast_sub, Int.cast_natCast] at a b
  --> a : ↑(ni u i ↑j) + ↑((nu u ↑j + 1) / 2) = ↑i + ↑((u + 1) / 2) + ↑(![0, 1, -1, 0] j)
  --> b : ↑(nu u ↑j / 2) - ↑(ni u i ↑j) = ↑(u / 2) - ↑i + ↑(![1, 0, 0, -1] j)
  simp only [at2, Nat.cast_add, a, b]
  --> ⊢ nb (↑i + ↑((u + 1) / 2), ↑(u / 2) - ↑i) j = (↑i + ↑((u + 1) / 2) + ↑(![0, 1, -1, 0] j), ↑(u / 2) - ↑i + ↑(![1, 0, 0, -1] j))
  fin_cases j <;> simp [nb]

instance : Chart (Site N) where
  loc := at2
  U p := if co2 p < 32 then co1 p else 32
  I := co2
  inv u hu i hi := by have := @Big.big N _; /-> this : 99 < N  ⊢ (if co2 (at2 u i) < 32 then co1 (at2 u i) else 32) = u ∧ co2 (at2 u i) = i -/ simp [@co_at N _ u i (by omega) (by omega), hi]
  back p h := by split_ifs at h ⊢ <;> simp_all [at_co]
  adj u i j hu hi := nb_at u i j (.inr hu) (by omega)

lemma Em_shift (p : Site N → Prop) (x o) : Em (fun y => p (y + o)) x = Em p (x + o) := by
  classical
  refine (Fintype.expect_equiv ((Equiv.addRight o).symm.arrowCongr (.refl _)) _ _ fun h => ?_).symm
  --> h : Site N → Bool
  --> ⊢ ↑(marg h p (x + o)) = ↑(marg (((Equiv.symm (Equiv.addRight o)).arrowCongr (Equiv.refl Bool)) h) (fun y => p (y + o)) x)
  have k (p : Site N → Prop) : frozen h p = frozen (fun y => h (y + o)) fun y => p (y + o) :=
    (G_equiv _ (.addRight o) fun x j => add_right_comm ..).symm
  simp only [marg, k, add_left_inj]; /-> ⊢ ↑((frozen (fun y => h (y + o)) fun y => p (y + o) ∨ y = x) - frozen (fun y => h (y + o)) fun y => p (y + o)) = ↑((frozen … fun y => p (y + o) ∨ y = x) - frozen (((Equiv.symm (Equiv.addRight o)).arrowCongr (Equiv.refl Bool)) h) fun y => p (y + o)) -/ rfl

lemma chain_rule {ι κ} [LinearOrder κ] (A : Finset ι) (f : ι → Site N) (key : ι → κ) (hk : Injective key) (h p) :
    frozen h (fun y => p y ∨ ∃ j ∈ A, y = f j) - frozen h p = ∑ i ∈ A, marg h (fun y => p y ∨ ∃ j ∈ A, key i < key j ∧ y = f j) (f i) := by
  classical
  induction A using induction_on_min_value key with
  --> ⊢ (frozen h fun y => p y ∨ ∃ j ∈ ∅, y = f j) - frozen h p = ∑ i ∈ ∅, marg h (fun y => p y ∨ ∃ j ∈ ∅, key i < key j ∧ y = f j) (f i)
  | empty => simp
  | insert a A ha le ih =>
    --> a : ι;  ha : a ∉ A;  le : ∀ x ∈ A, key a ≤ key x
    --> ih : (frozen h fun y => p y ∨ ∃ j ∈ A, y = f j) - frozen h p = ∑ i ∈ A, marg h (fun y => p y ∨ ∃ j ∈ A, key i < key j ∧ y = f j) (f i)
    --> ⊢ (frozen h fun y => p y ∨ ∃ j ∈ insert a A, y = f j) - frozen h p = ∑ i ∈ insert a A, marg h (fun y => p y ∨ ∃ j ∈ insert a A, key i < key j ∧ y = f j) (f i)
    have lt (j) (hj : j ∈ A) : key a < key j := (le j hj).lt_of_ne (hk.ne (by grind))
    rw [sum_insert ha, ← sub_add_sub_cancel _ (frozen h fun y => p y ∨ ∃ j ∈ A, y = f j), ih]
    --> ⊢ (… - frozen h fun y => p y ∨ ∃ j ∈ A, y = f j) + ∑ i ∈ A, marg h (fun y => p y ∨ ∃ j ∈ A, key i < key j ∧ y = f j) (f i) = marg h (fun y => p y ∨ ∃ j ∈ insert a A, key a < key j ∧ y = f j) (f a) + ∑ x ∈ A, marg h (fun y => p y ∨ ∃ j ∈ insert a A, key x < key j ∧ y = f j) (f x)
    clear ih hk le
    exact congrArg₂ _ (congrArg₂ _ (congrArg _ (by ext; grind)) (congrArg _ (by ext; /-> x✝ : Site N  ⊢ (p x✝ ∨ ∃ j ∈ A, x✝ = f j) ↔ p x✝ ∨ ∃ j ∈ insert a A, key a < key j ∧ x✝ = f j -/ grind)))
      (sum_congr rfl fun i hi => congrArg (marg h · _) (by ext; /-> i : ι;  hi : i ∈ A;  x✝ : Site N  ⊢ (p x✝ ∨ ∃ j ∈ A, key i < key j ∧ x✝ = f j) ↔ p x✝ ∨ ∃ j ∈ insert a A, key i < key j ∧ x✝ = f j -/ grind))

def Ef (p : Site N → Prop) : ℝ := 𝔼 h, (frozen h p : ℝ)

lemma Ef_chain {ι κ} [LinearOrder κ] [Fintype ι] (f : ι → Site N) (key : ι → κ) (hk : Injective key) (p) :
    Ef (fun y => p y ∨ ∃ j, y = f j) - Ef p = ∑ i, Em (fun y => p y ∨ ∃ j, key i < key j ∧ y = f j) (f i) := by
  have := chain_rule univ f key hk
  --> this : ∀ (h : Site N → Bool) (p : Site N → Prop), (frozen h fun y => p y ∨ ∃ j ∈ univ, y = f j) - frozen h p = ∑ i, marg h (fun y => p y ∨ ∃ j ∈ univ, key i < key j ∧ y = f j) (f i)
  simp only [mem_univ, true_and] at this
  --> this : ∀ (h : Site N → Bool) (p : Site N → Prop), (frozen h fun y => p y ∨ ∃ j, y = f j) - frozen h p = ∑ x, marg h (fun y => p y ∨ ∃ j, key x < key j ∧ y = f j) (f x)
  simp only [Ef, Em, ← expect_sub_distrib, ← Int.cast_sub, this, Int.cast_sum, expect_sum_comm]

def Out (a b : ℕ) (x : Site N) : Prop := co1 x < a ∨ b ≤ co1 x ∨ co2 x = 0 ∨ co2 x + 1 = N
def bad (i : Fin N) : ℝ := if 40 ≤ i.1 ∧ i.1 + 40 < N then 0 else 1

lemma sum_bad : ∑ i : Fin N, bad i ≤ 80 := by
  simp only [bad, ← sum_range fun i => if 40 ≤ i ∧ i + 40 < N then (0 : ℝ) else 1]
  --> ⊢ (∑ i ∈ range N, if 40 ≤ i ∧ i + 40 < N then 0 else 1) ≤ 80
  rw [sum_ite]
  --> ⊢ ∑ x ∈ range N with 40 ≤ x ∧ x + 40 < N, 0 + ∑ x ∈ range N with ¬(40 ≤ x ∧ x + 40 < N), 1 ≤ 80
  simp only [sum_const, smul_zero, zero_add, nsmul_one, Nat.cast_le_ofNat]
  --> ⊢ #({x ∈ range N | ¬(40 ≤ x ∧ x + 40 < N)}) ≤ 80
  refine (card_le_card (t := range 40 ∪ Ico (N - 40) N) ?_).trans ((card_union_le _ _).trans ?_)
  --> ⊢ {x ∈ range N | ¬(40 ≤ x ∧ x + 40 < N)} ⊆ range 40 ∪ Ico (N - 40) N
  · grind
  --> ⊢ #(range 40) + #(Ico (N - 40) N) ≤ 80
  · simp; /-> ⊢ 40 + (N - (N - 40)) ≤ 80 -/ omega

lemma Em_mem (p : Site N → Prop) (x) : |sg * Em p x| ≤ 8 := by
  have a : 0 ≤ Em p x := expect_nonneg fun h _ => mod_cast (marg_mem h p x).1
  have b : Em p x ≤ 8 := expect_le univ_nonempty fun h _ => mod_cast (marg_mem h p x).2
  grind [sg]

lemma column (a : ℕ) (ha : a < 2) : ∃ f : Fin N → ℝ, @Ef N _ (Out (a + 3) (wall + 1)) - @Ef N _ (Out (a + 2) (wall + 1)) = ∑ i, f i ∧
    ∀ i, |sg * f i| ≤ 8 ∧ (bad i = 0 → ∃ p : Site N → Prop, Shape (3 - a) p ∧ f i = Em p (at2 2 16)) := by
  have B := @Big.big N _
  --> B : 99 < N
  have W : 2 < wall ∧ wall < 32 := by decide
  have k (y : Site N) (P : ℕ → Prop) : (∃ j : Fin N, P j ∧ y = at2 (a + 2) j) ↔ co1 y = a + 2 ∧ P (co2 y) :=
    ⟨by rintro ⟨j, h, rfl⟩; simpa [co_at (show a + 2 < N by omega) j.2], fun h => ⟨⟨co2 y, Fin.is_lt _⟩, h.2, by simp [← h.1, at_co]⟩⟩
  have t (u i m) : at2 u i + at2 a m = (at2 (u + a) (i + m + (u % 2 + a) / 2) : Site N) := by
    simp only [at2, Prod.mk_add_mk, sub_add_sub_comm, Prod.mk.injEq, sub_eq_sub_iff_add_eq_add, ← Nat.cast_add]
    --> ⊢ ↑(i + (u + 1) / 2 + (m + (a + 1) / 2)) = ↑(i + m + (u % 2 + a) / 2 + (u + a + 1) / 2) ∧ ↑(u / 2 + a / 2 + (i + m + (u % 2 + a) / 2)) = ↑((u + a) / 2 + (i + m))
    constructor <;> refine congrArg _ ?_ <;> clear * - ha <;> lia
  refine ⟨_, .trans ?_ (Ef_chain (fun i : Fin N => (at2 (a + 2) i : Site N)) _ Fin.val_injective (Out (a + 2) (wall + 1))), fun i => ⟨Em_mem _ _, fun h => ?_⟩⟩
  --> ⊢ … = (Ef fun y => Out (a + 2) (wall + 1) y ∨ ∃ j, y = at2 (a + 2) ↑j) - Ef (Out (a + 2) (wall + 1))
  · congr 2; ext y; have := k y fun _ => True; simp at this; simp only [this, Out]; /-> y : Site N;  this : (∃ j, y = at2 (a + 2) ↑j) ↔ co1 y = a + 2  ⊢ co1 y < a + 3 ∨ wall + 1 ≤ co1 y ∨ co2 y = 0 ∨ co2 y + 1 = N ↔ (co1 y < a + 2 ∨ wall + 1 ≤ co1 y ∨ co2 y = 0 ∨ co2 y + 1 = N) ∨ co1 y = a + 2 -/ omega
  --> i : Fin N;  h : bad i = 0
  --> ⊢ ∃ p, Shape (3 - a) p ∧ Em (fun y => Out (a + 2) (wall + 1) y ∨ ∃ j, ↑i < ↑j ∧ y = at2 (a + 2) ↑j) (at2 (a + 2) ↑i) = Em p (at2 2 16)
  replace h : 40 ≤ i.1 ∧ i.1 + 40 < N := by simpa [bad] using h
  refine ⟨_, ?_, .trans (congrArg _ (by rw [t]; congr 1 <;> omega)) (Em_shift _ _ (at2 a (i - 16))).symm⟩
  --> ⊢ Shape (3 - a) fun y => Out (a + 2) (wall + 1) (y + at2 a (↑i - 16)) ∨ ∃ j, ↑i < ↑j ∧ y + at2 a (↑i - 16) = at2 (a + 2) ↑j
  intro u hu j hj
  --> u : ℕ;  hu : u < 32;  j : ℕ;  hj : j < 32
  --> ⊢ (fun y => …) (Chart.loc u j) ↔ (u < 2 ∨ u = 2 ∧ 16 < j) ∨ wall + (3 - a) % 2 ≤ u ∧ 2 ≤ 3 - a
  simp (disch := omega) only [k _ (i.1 < ·), Chart.loc, t, Out, co_at]
  --> ⊢ (u + a < a + 2 ∨ wall + 1 ≤ u + a ∨ j + (↑i - 16) + (u % 2 + a) / 2 = 0 ∨ j + (↑i - 16) + (u % 2 + a) / 2 + 1 = N) ∨ u + a = a + 2 ∧ ↑i < j + (↑i - 16) + (u % 2 + a) / 2 ↔ …
  clear k t; lia

lemma plane : ∃ f : Site N → ℝ, @Ef N _ (fun _ => True) - @Ef N _ (fun _ => False) = ∑ x, f x ∧
    ∀ x, |sg * f x| ≤ 8 ∧ (bad x.1 = 0 → bad x.2 = 0 → ∃ p : Site N → Prop, Shape 0 p ∧ f x = Em p (at2 2 16)) := by
  have := Ef_chain id (fun x : Site N => toLex (-(x.1.1 + x.2.1 : ℤ), x.1.1)) (fun x y h => by simp at h; ext <;> omega) fun _ => False
  --> this : ((Ef fun y => False ∨ ∃ j, y = id j) - Ef fun x => False) = ∑ i, Em (fun y => False ∨ ∃ j, toLex (-(↑↑i.1 + ↑↑i.2), ↑i.1) < toLex (-(↑↑j.1 + ↑↑j.2), ↑j.1) ∧ y = id j) (id i)
  simp only [id, false_or, exists_eq', exists_eq_right', Prod.Lex.toLex_lt_toLex] at this
  --> this : ((Ef fun y => True) - Ef fun x => False) = ∑ x, Em (fun y => -(↑↑x.1 + ↑↑x.2) < -(↑↑y.1 + ↑↑y.2) ∨ -(↑↑x.1 + ↑↑x.2) = -(↑↑y.1 + ↑↑y.2) ∧ ↑x.1 < ↑y.1) x
  refine ⟨_, this, fun x => ⟨Em_mem _ _, fun a b => ⟨_, ?_, .trans (by rw [add_sub_cancel]) (Em_shift _ _ (x - at2 2 16)).symm⟩⟩⟩
  --> x : Site N;  a : bad x.1 = 0;  b : bad x.2 = 0
  --> ⊢ Shape 0 fun y => -(↑↑x.1 + ↑↑x.2) < -(↑↑(y + (x - at2 2 16)).1 + ↑↑(y + (x - at2 2 16)).2) ∨ -(↑↑x.1 + ↑↑x.2) = -(↑↑(y + (x - at2 2 16)).1 + ↑↑(y + (x - at2 2 16)).2) ∧ ↑x.1 < ↑(y + (x - at2 2 16)).1
  intro u hu i hi
  --> u : ℕ;  hu : u < 32;  i : ℕ;  hi : i < 32
  --> ⊢ (fun y => …) (Chart.loc u i) ↔ (u < 2 ∨ u = 2 ∧ 16 < i) ∨ wall + 0 % 2 ≤ u ∧ 2 ≤ 0
  simp [bad] at a b
  --> a : 40 ≤ ↑x.1 ∧ ↑x.1 + 40 < N;  b : 40 ≤ ↑x.2 ∧ ↑x.2 + 40 < N
  have t : at2 u i + (x - at2 2 16) = (((x.1 - 17 + i + (u + 1) / 2 : ℕ), (x.2 - i + u / 2 + 15 : ℕ)) : Site N) := by
    simp (disch := omega) [at2, Prod.ext_iff, Nat.cast_sub]; /-> ⊢ ↑i + ↑((u + 1) / 2) + (x.1 - 17) = x.1 - 17 + ↑i + ↑((u + 1) / 2) ∧ ↑(u / 2) - ↑i + (x.2 - (1 - 16)) = x.2 - ↑i + ↑(u / 2) + 15 -/ constructor <;> ring
  clear this
  simp (disch := omega) only [Chart.loc, t, cast_val]
  --> ⊢ -(↑↑x.1 + ↑↑x.2) < -(↑(↑x.1 - 17 + i + (u + 1) / 2) + ↑(↑x.2 - i + u / 2 + 15)) ∨ -(↑↑x.1 + ↑↑x.2) = -(↑(↑x.1 - 17 + i + (u + 1) / 2) + ↑(↑x.2 - i + u / 2 + 15)) ∧ ↑x.1 < ↑x.1 - 17 + i + (u + 1) / 2 ↔ …
  clear t; lia

lemma torus_le (F : Facts) : sg * (2 * (@Ef N _ (fun _ => True) - @Ef N _ fun _ => False) -
    N * (@Ef N _ (Out 4 (wall + 1)) - @Ef N _ (Out 2 (wall + 1)))) ≤ 2 * cap 0 * N ^ 2 + 240 * (32 + |2 * cap 0|) * N := by
  obtain ⟨f, f1, f2⟩ := @plane N _
  --> f : Site N → ℝ;  f1 : ((Ef fun x => True) - Ef fun x => False) = ∑ x, f x
  --> f2 : ∀ (x : Site N), |sg * f x| ≤ 8 ∧ (bad x.1 = 0 → bad x.2 = 0 → ∃ p, Shape 0 p ∧ f x = Em p (at2 2 16))
  obtain ⟨g, g1, g2⟩ := @column N _ 1 (by simp)
  --> g : Fin N → ℝ;  g1 : Ef (Out (1 + 3) (wall + 1)) - Ef (Out (1 + 2) (wall + 1)) = ∑ i, g i
  --> g2 : ∀ (i : Fin N), |sg * g i| ≤ 8 ∧ (bad i = 0 → ∃ p, Shape (3 - 1) p ∧ g i = Em p (at2 2 16))
  obtain ⟨h, h1, h2⟩ := @column N _ 0 (by simp)
  --> h : Fin N → ℝ;  h1 : Ef (Out (0 + 3) (wall + 1)) - Ef (Out (0 + 2) (wall + 1)) = ∑ i, h i
  --> h2 : ∀ (i : Fin N), |sg * h i| ≤ 8 ∧ (bad i = 0 → ∃ p, Shape (3 - 0) p ∧ h i = Em p (at2 2 16))
  have k (i j) : sg * (2 * f (i, j) - g i - h i) ≤ 2 * cap 0 + (32 + |2 * cap 0|) * (bad i + bad j) := by
    by_cases e : bad i = 0 ∧ bad j = 0
    --> e : bad i = 0 ∧ bad j = 0
    · obtain ⟨p, hp, a⟩ := (f2 (i, j)).2 e.1 e.2
      --> p : Site N → Prop;  hp : Shape 0 p;  a : f (i, j) = Em p (at2 2 16)
      obtain ⟨q, hq, b⟩ := (g2 i).2 e.1
      --> q : Site N → Prop;  hq : Shape (3 - 1) q;  b : g i = Em q (at2 2 16)
      obtain ⟨r, hr, c⟩ := (h2 i).2 e.1
      --> r : Site N → Prop;  hr : Shape (3 - 0) r;  c : h i = Em r (at2 2 16)
      have := remainder F hp hq hr
      --> this : sg * (2 * Em p (Chart.loc 2 16) - Em q (Chart.loc 2 16) - Em r (Chart.loc 2 16)) ≤ 2 * cap 0
      simp only [Chart.loc] at this
      --> this : sg * (2 * Em p (at2 2 16) - Em q (at2 2 16) - Em r (at2 2 16)) ≤ 2 * cap 0
      rw [a, b, c]; rw [e.1, e.2]; /-> ⊢ sg * (2 * Em p (at2 2 16) - Em q (at2 2 16) - Em r (at2 2 16)) ≤ 2 * cap 0 + (32 + |2 * cap 0|) * (0 + 0) -/ linarith
    --> e : ¬(bad i = 0 ∧ bad j = 0)
    · have : 1 ≤ bad i + bad j := by clear * - e; unfold bad at *; /-> e : ¬((if 40 ≤ ↑i ∧ ↑i + 40 < N then 0 else 1) = 0 ∧ (if 40 ≤ ↑j ∧ ↑j + 40 < N then 0 else 1) = 0)  ⊢ 1 ≤ (if 40 ≤ ↑i ∧ ↑i + 40 < N then 0 else 1) + if 40 ≤ ↑j ∧ ↑j + 40 < N then 0 else 1 -/ split_ifs at * <;> simp at e ⊢
      grw [← this]
      --> ⊢ sg * (2 * f (i, j) - g i - h i) ≤ 2 * cap 0 + (32 + |2 * cap 0|) * 1
      linarith [(abs_le.1 (f2 (i, j)).1).2, (abs_le.1 (g2 i).1).1, (abs_le.1 (h2 i).1).1, neg_abs_le (2 * cap 0)]
  have := sum_le_sum (s := univ) fun i _ => sum_le_sum (s := univ) fun j _ => k i j
  --> this : ∑ i, ∑ i_1, sg * (2 * f (i, i_1) - g i - h i) ≤ ∑ i, ∑ i_1, (2 * cap 0 + (32 + |2 * cap 0|) * (bad i + bad i_1))
  simp only [← mul_sum, sum_sub_distrib, sum_add_distrib, sum_const, card_fin, nsmul_eq_mul, ← Fintype.sum_prod_type, ← f1, ← g1, ← h1] at this
  --> this : sg * (2 * ((Ef fun x => True) - Ef fun x => False) - ↑N * (Ef (Out (1 + 3) (wall + 1)) - Ef (Out (1 + 2) (wall + 1))) - ↑N * (Ef (Out (0 + 3) (wall + 1)) - Ef (Out (0 + 2) (wall + 1)))) ≤ 2 * (↑N * (↑N * cap 0)) + (32 + |2 * cap 0|) * (↑N * ∑ x, bad x + ↑N * ∑ x, bad x)
  grw [sum_bad] at this
  --> this : … ≤ 2 * (↑N * (↑N * cap 0)) + (32 + |2 * cap 0|) * (↑N * 80 + ↑N * 80)
  have : 0 ≤ (32 + |2 * cap 0|) * N := by positivity
  linarith

lemma cut_eq (σ : Site N → Bool) : (cutOf σ : ℝ) = 5 * N ^ 2 - 5 / 2 * ∑ x, sign (σ x) * (sign (σ (nb x 0)) + sign (σ (nb x 1))) := by
  have k (j : Fin 4) : ∑ x, bd (σ (nb x j)) (σ x) = ∑ x, bd (σ x) (σ (nb x j.rev)) :=
    Fintype.sum_bijective (nb · j) (AddGroup.addRight_bijective _) _ _ (by simp [nb_nb])
  have e (a b) : (bd a b + bd b a : ℝ) = 5 / 2 - 5 / 2 * (sign a * sign b) := by cases a <;> cases b <;> norm_num [bd, sign]
  rw [cutOf, Fin.sum_univ_four, show (2 : Fin 4) = .rev 1 from rfl, show (3 : Fin 4) = .rev 0 from rfl, ← k, ← k,
    show 5 * N ^ 2 = ∑ _x : Site N, (5 : ℝ) by simp; /-> ⊢ 5 * ↑N ^ 2 = ↑N * ↑N * 5 -/ ring]
  --> ⊢ ↑(∑ x, bd (σ x) (σ (nb x 0)) + ∑ x, bd (σ x) (σ (nb x 1)) + ∑ x, bd (σ (nb x 1)) (σ x) + ∑ x, bd (σ (nb x 0)) (σ x)) = ∑ _x, 5 - …
  simp only [← sum_add_distrib, mul_sum, ← sum_sub_distrib]; push_cast
  --> ⊢ ∑ x, (↑(bd (σ x) (σ (nb x 0))) + ↑(bd (σ x) (σ (nb x 1))) + ↑(bd (σ (nb x 1)) (σ x)) + ↑(bd (σ (nb x 0)) (σ x))) = ∑ x, (5 - 5 / 2 * (sign (σ x) * …))
  exact sum_congr rfl fun x _ => by linarith [e (σ x) (σ (nb x 0)), e (σ x) (σ (nb x 1))]

lemma Ef_true : @Ef N _ (fun _ => True) = 5 * N ^ 2 := by
  have a (h : Site N → Bool) : frozen h (fun _ => True) = cutOf h := by
    obtain ⟨σ, e, p⟩ := exists_min fun x => pin (h x)
    --> σ : Site N → Bool;  e : cost (fun x => pin (h x)) σ = G fun x => pin (h x)
    --> p : ∀ (x : Site N) (s : Bool), pin (h x) = pin s → σ x = s
    obtain rfl : σ = h := funext fun x => p x _ rfl
    --> ⊢ (frozen σ fun x => True) = cutOf σ
    simp [frozen, ← e, cost, show ∀ s, fld (pin s) s = 0 by decide]
  --> a : ∀ (h : Site N → Bool), (frozen h fun x => True) = cutOf h
  have b (x : Site N) (j) : 𝔼 h : Site N → Bool, sign (h x) * sign (h (nb x j)) = 0 := by
    have := Fair.of_bij (g := fun h : Site N → Bool => update h x !h x) (Involutive.bijective fun _ => by simp) fun h => sign (h x) * sign (h (nb x j))
    --> this : 𝔼 a, sign ((fun h => update h x !h x) a x) * sign ((fun h => update h x !h x) a (nb x j)) = 𝔼 b, sign (b x) * sign (b (nb x j))
    simp [nb_ne, show ∀ s, sign (!s) = -sign s by simp [sign]] at this
    --> this : -𝔼 i, sign (i x) * sign (i (nb x j)) = 𝔼 b, sign (b x) * sign (b (nb x j))
    linarith
  simp [Ef, a, cut_eq, expect_sub_distrib, ← mul_expect, expect_sum_comm, mul_add, expect_add_distrib, b]

lemma gain_near (h σ : Site N → Bool) : |Problem.gain h σ - (4.4 * N ^ 2 - 0.4 * cost (fun x => free (h x)) σ : ℝ)| ≤ 160 * (N : ℝ) := by
  have e (a b) : (fld (free a) b : ℝ) = 6 - 6 * (sign a * sign b) := by cases a <;> cases b <;> norm_num [fld, free, sign]
  have s (i j : Fin N) : i.1 + 1 = j ↔ j = i + 1 ∧ i.1 + 1 < N := by
    have := @Fin.val_add_one_of_lt' N i; /-> this : ↑i + 1 < N → ↑(i + 1) = ↑i + 1 -/ omega
  have a (x : Site N) : |∑ y, (if (x, y) ∈ bonds N then sign (σ x) * sign (σ y) else 0) -
      sign (σ x) * (sign (σ (nb x 0)) + sign (σ (nb x 1)))| ≤ bad x.1 + bad x.2 := by
    have m (y) : (x, y) ∈ bonds N ↔ y = nb x 1 ∧ x.1.1 + 1 < N ∨ y = nb x 0 ∧ x.2.1 + 1 < N := by
      simp [bonds, s, nb, Prod.ext_iff]; /-> ⊢ (y.1 = x.1 + 1 ∧ ↑x.1 + 1 < N) ∧ x.2 = y.2 ∨ x.1 = y.1 ∧ y.2 = x.2 + 1 ∧ ↑x.2 + 1 < N ↔ (y.1 = x.1 + 1 ∧ y.2 = x.2) ∧ ↑x.1 + 1 < N ∨ (y.1 = x.1 ∧ y.2 = x.2 + 1) ∧ ↑x.2 + 1 < N -/ tauto
    rw [Fintype.sum_eq_add (nb x 0) (nb x 1) (by simp [nb_inj]) (by simp +contextual [m])]
    --> ⊢ |((if (x, nb x 0) ∈ bonds N then sign (σ x) * sign (σ (nb x 0)) else 0) + if (x, nb x 1) ∈ bonds N then sign (σ x) * sign (σ (nb x 1)) else 0) - …| ≤ bad x.1 + bad x.2
    simp only [m, nb_inj, bad]
    --> ⊢ |((if 0 = 1 ∧ ↑x.1 + 1 < N ∨ True ∧ ↑x.2 + 1 < N then sign (σ x) * sign (σ (nb x 0)) else 0) + if True ∧ ↑x.1 + 1 < N ∨ 1 = 0 ∧ ↑x.2 + 1 < N then sign (σ x) * sign (σ (nb x 1)) else 0) - …| ≤ (if 40 ≤ ↑x.1 ∧ ↑x.1 + 40 < N then 0 else 1) + if 40 ≤ ↑x.2 ∧ ↑x.2 + 40 < N then 0 else 1
    cases σ x <;> cases σ (nb x 0) <;> cases σ (nb x 1) <;> simp [sign] <;> clear * - <;> grind
  have := (abs_sum_le_sum_abs _ univ).trans (sum_le_sum fun x _ => a x)
  --> this : |∑ i, ((∑ y, if (i, y) ∈ bonds N then sign (σ i) * sign (σ y) else 0) - sign (σ i) * (sign (σ (nb i 0)) + sign (σ (nb i 1))))| ≤ ∑ i, (bad i.1 + bad i.2)
  conv_rhs at this => simp [Fintype.sum_prod_type, sum_add_distrib, ← mul_sum]
  --> this : … ≤ ↑N * ∑ i, bad i + ↑N * ∑ i, bad i
  grw [sum_bad, sum_sub_distrib, ← Fintype.sum_prod_type'] at this
  --> this : |(∑ x, if (x.1, x.2) ∈ bonds N then sign (σ x.1) * sign (σ x.2) else 0) - ∑ x, sign (σ x) * (sign (σ (nb x 0)) + sign (σ (nb x 1)))| ≤ ↑N * 80 + ↑N * 80
  simp only [Prod.mk.eta, sum_ite_mem, univ_inter] at this
  --> this : |∑ x ∈ bonds N, sign (σ x.1) * sign (σ x.2) - …| ≤ ↑N * 80 + ↑N * 80
  simp only [cost, Int.cast_add, Int.cast_sum, e, cut_eq, sum_sub_distrib, ← mul_sum]
  --> ⊢ |gain h σ - (4.4 * ↑N ^ 2 - 0.4 * (∑ x, 6 - 6 * ∑ i, sign (h i) * sign (σ i) + (5 * ↑N ^ 2 - 5 / 2 * ∑ x, sign (σ x) * (sign (σ (nb x 0)) + sign (σ (nb x 1))))))| ≤ 160 * ↑N
  convert this using 1
  --> ⊢ Real.instLE = Real.instPreorder.toLE
  · rfl
  --> ⊢ … = |∑ x ∈ bonds N, sign (σ x.1) * sign (σ x.2) - ∑ x, sign (σ x) * (sign (σ (nb x 0)) + sign (σ (nb x 1)))|
  · congr 1; simp [gain]; /-> ⊢ ∑ e ∈ bonds N, sign (σ e.1) * sign (σ e.2) + 12 / 5 * ∑ x, sign (h x) * sign (σ x) - (4.4 * ↑N ^ 2 - 0.4 * (↑N * ↑N * 6 - 6 * ∑ x, sign (h x) * sign (σ x) + …)) = ∑ e ∈ bonds N, sign (σ e.1) * sign (σ e.2) - … -/ ring
  --> ⊢ 160 * ↑N = ↑N * 80 + ↑N * 80
  · ring

lemma meanBest_near : |meanBest N - (4.4 * N ^ 2 - 0.4 * @Ef N _ fun _ => False)| ≤ 160 * (N : ℝ) := by
  rw [meanBest, ← Fintype.expect_eq_sum_div_card, Ef, mul_expect, ← Fintype.expect_const (ι := Site N → Bool) (4.4 * _ : ℝ),
    ← expect_sub_distrib, ← expect_sub_distrib]
  --> ⊢ |𝔼 i, (best i - (4.4 * ↑N ^ 2 - 0.4 * ↑(frozen i fun x => False)))| ≤ 160 * ↑N
  refine (abs_expect_le _ _).trans (expect_le univ_nonempty fun h _ => ?_)
  --> h : Site N → Bool;  x✝ : h ∈ univ
  --> ⊢ |best h - (4.4 * ↑N ^ 2 - 0.4 * ↑(frozen h fun x => False))| ≤ 160 * ↑N
  obtain ⟨σ, a, -⟩ := exists_min fun x => free (h x)
  --> σ : Site N → Bool;  a : cost (fun x => free (h x)) σ = G fun x => free (h x)
  obtain ⟨τ, -, b : best h = _⟩ := exists_mem_eq_sup' univ_nonempty (gain h)
  --> τ : Site N → Bool;  b : best h = gain h τ
  have c : gain h σ ≤ best h := le_sup' _ (mem_univ _)
  have d := (Int.cast_le (R := ℝ)).2 (G_le (fun x => free (h x)) τ)
  --> d : ↑(G fun x => free (h x)) ≤ ↑(cost (fun x => free (h x)) τ)
  have e := abs_le.1 (gain_near h σ); have f := abs_le.1 (gain_near h τ)
  --> e : -(160 * ↑N) ≤ gain h σ - (4.4 * ↑N ^ 2 - 0.4 * ↑(cost (fun x => free (h x)) σ)) ∧ gain h σ - (4.4 * ↑N ^ 2 - 0.4 * ↑(cost (fun x => free (h x)) σ)) ≤ 160 * ↑N
  --> f : -(160 * ↑N) ≤ gain h τ - (4.4 * ↑N ^ 2 - 0.4 * ↑(cost (fun x => free (h x)) τ)) ∧ gain h τ - (4.4 * ↑N ^ 2 - 0.4 * ↑(cost (fun x => free (h x)) τ)) ≤ 160 * ↑N
  simp only [frozen, if_false, a, abs_le] at e ⊢
  --> e : -(160 * ↑N) ≤ gain h σ - (4.4 * ↑N ^ 2 - 0.4 * ↑(G fun x => free (h x))) ∧ gain h σ - (4.4 * ↑N ^ 2 - 0.4 * ↑(G fun x => free (h x))) ≤ 160 * ↑N
  --> ⊢ -(160 * ↑N) ≤ best h - (4.4 * ↑N ^ 2 - 0.4 * ↑(G fun x => free (h x))) ∧ best h - (4.4 * ↑N ^ 2 - 0.4 * ↑(G fun x => free (h x))) ≤ 160 * ↑N
  constructor <;> linarith [e.1, f.2]

/-- The strip between diagonals `a` and `b` saves `2 e` in each row, up to `2 err`. -/
def StripEnergy (a b : ℕ) (e err : ℝ) : Prop :=
  ∃ C, ∀ N [Big N], |@Ef N _ (fun _ => True) - @Ef N _ (Out a b) - 4 * N * e| ≤ C + 4 * N * err

theorem value_le (F : Facts) {e f r s} (h1 : StripEnergy 2 (wall + 1) e r) (h2 : StripEnergy 4 (wall + 1) f s) :
    sg * value ≤ sg * (2.4 + 0.8 * (e - f)) + 0.4 * cap 0 + 0.8 * (r + s) := by
  obtain ⟨C, h1⟩ := h1
  --> C : ℝ
  --> h1 : ∀ (N : ℕ) [inst : Big N], |(Ef fun x => True) - Ef (Out 2 (wall + 1)) - 4 * ↑N * e| ≤ C + 4 * ↑N * r
  obtain ⟨D, h2⟩ := h2
  --> D : ℝ
  --> h2 : ∀ (N : ℕ) [inst : Big N], |(Ef fun x => True) - Ef (Out 4 (wall + 1)) - 4 * ↑N * f| ≤ D + 4 * ↑N * s
  set b := sg * (2.4 + 0.8 * (e - f)) + 0.4 * cap 0 + 0.8 * (r + s)
  --> ⊢ sg * value ≤ b
  set K := 160 + 48 * (32 + |2 * cap 0|) + 0.2 * (C + D)
  have k : ∀ᶠ N : ℕ in atTop, |meanBest N / N ^ 2| ≤ 200 ∧ sg * (meanBest N / N ^ 2) ≤ b + K / N := by
    filter_upwards [eventually_gt_atTop 99] with N hN
    --> N : ℕ;  hN : 99 < N
    have : Big N := ⟨hN⟩
    have n : (1 : ℝ) ≤ N := by norm_cast; /-> ⊢ 1 ≤ N -/ omega
    obtain ⟨a1, a2⟩ := abs_le.1 (@meanBest_near N _)
    --> a1 : -(160 * ↑N) ≤ meanBest N - (4.4 * ↑N ^ 2 - 0.4 * Ef fun x => False)
    --> a2 : meanBest N - (4.4 * ↑N ^ 2 - 0.4 * Ef fun x => False) ≤ 160 * ↑N
    constructor
    --> ⊢ |meanBest N / ↑N ^ 2| ≤ 200
    · obtain ⟨g, g1, g2⟩ := @plane N _
      --> g : Site N → ℝ;  g1 : ((Ef fun x => True) - Ef fun x => False) = ∑ x, g x
      --> g2 : ∀ (x : Site N), |sg * g x| ≤ 8 ∧ (bad x.1 = 0 → bad x.2 = 0 → ∃ p, Shape 0 p ∧ g x = Em p (at2 2 16))
      have := (abs_sum_le_sum_abs _ univ).trans (sum_le_sum fun x _ => (g2 x).1)
      --> this : |∑ i, sg * g i| ≤ ∑ i, 8
      rw [← mul_sum, ← g1, Ef_true, abs_mul, show |sg| = 1 by unfold sg; split_ifs <;> simp] at this
      --> this : 1 * |5 * ↑N ^ 2 - Ef fun x => False| ≤ ∑ i, 8
      simp [abs_le] at this
      --> this : (Ef fun x => False) ≤ 5 * ↑N ^ 2 + ↑N * ↑N * 8 ∧ 5 * ↑N ^ 2 ≤ ↑N * ↑N * 8 + Ef fun x => False
      rw [abs_div, abs_sq, div_le_iff₀ (by positivity), abs_le]
      --> ⊢ -(200 * ↑N ^ 2) ≤ meanBest N ∧ meanBest N ≤ 200 * ↑N ^ 2
      constructor <;> nlinarith [this.1, this.2]
    --> ⊢ sg * (meanBest N / ↑N ^ 2) ≤ b + K / ↑N
    · obtain ⟨b1, b2⟩ := abs_le.1 (h1 N)
      --> b1 : -(C + 4 * ↑N * r) ≤ (Ef fun x => True) - Ef (Out 2 (wall + 1)) - 4 * ↑N * e
      --> b2 : (Ef fun x => True) - Ef (Out 2 (wall + 1)) - 4 * ↑N * e ≤ C + 4 * ↑N * r
      obtain ⟨c1, c2⟩ := abs_le.1 (h2 N)
      --> c1 : -(D + 4 * ↑N * s) ≤ (Ef fun x => True) - Ef (Out 4 (wall + 1)) - 4 * ↑N * f
      --> c2 : (Ef fun x => True) - Ef (Out 4 (wall + 1)) - 4 * ↑N * f ≤ D + 4 * ↑N * s
      have := @torus_le N _ F
      --> this : sg * (2 * ((Ef fun x => True) - Ef fun x => False) - ↑N * (Ef (Out 4 (wall + 1)) - Ef (Out 2 (wall + 1)))) ≤ 2 * cap 0 * ↑N ^ 2 + 240 * (32 + |2 * cap 0|) * ↑N
      field_simp
      --> ⊢ sg * meanBest N ≤ ↑N * (↑N * b + K)
      simp only [b, K, sg, Ef_true] at *
      --> h1 : ∀ (N : ℕ) [inst : Big N], |5 * ↑N ^ 2 - Ef (Out 2 (wall + 1)) - 4 * ↑N * e| ≤ C + 4 * ↑N * r
      --> h2 : ∀ (N : ℕ) [inst : Big N], |5 * ↑N ^ 2 - Ef (Out 4 (wall + 1)) - 4 * ↑N * f| ≤ D + 4 * ↑N * s
      --> b1 : -(C + 4 * ↑N * r) ≤ 5 * ↑N ^ 2 - Ef (Out 2 (wall + 1)) - 4 * ↑N * e
      --> b2 : 5 * ↑N ^ 2 - Ef (Out 2 (wall + 1)) - 4 * ↑N * e ≤ C + 4 * ↑N * r
      --> c1 : -(D + 4 * ↑N * s) ≤ 5 * ↑N ^ 2 - Ef (Out 4 (wall + 1)) - 4 * ↑N * f
      --> c2 : 5 * ↑N ^ 2 - Ef (Out 4 (wall + 1)) - 4 * ↑N * f ≤ D + 4 * ↑N * s
      --> this : (if side = 1 then -1 else 1) * (2 * (5 * ↑N ^ 2 - Ef fun x => False) - …) ≤ …
      --> ⊢ (if side = 1 then -1 else 1) * meanBest N ≤ ↑N * (↑N * ((if side = 1 then -1 else 1) * (2.4 + 0.8 * (e - f)) + 0.4 * cap 0 + 0.8 * (r + s)) + (160 + 48 * (32 + |2 * cap 0|) + 0.2 * (C + D)))
      split_ifs at * <;> nlinarith
  have t : Tendsto (fun N : ℕ => b + K / N) atTop (nhds b) := by simpa using (tendsto_const_div_atTop_nhds_zero_nat K).const_add b
  obtain ⟨u, l⟩ := isBoundedUnder_le_abs.1 (isBoundedUnder_of_eventually_le (k.mono fun _ h => h.1))
  --> u : IsBoundedUnder (fun x1 x2 => x1 ≤ x2) atTop fun x => meanBest x / ↑x ^ 2
  --> l : IsBoundedUnder (fun x1 x2 => x2 ≤ x1) atTop fun x => meanBest x / ↑x ^ 2
  clear_value b
  unfold sg at k ⊢
  --> k : ∀ᶠ (N : ℕ) in atTop, |meanBest N / ↑N ^ 2| ≤ 200 ∧ (if side = 1 then -1 else 1) * (meanBest N / ↑N ^ 2) ≤ b + K / ↑N
  --> ⊢ (if side = 1 then -1 else 1) * value ≤ b
  split_ifs at k ⊢
  --> h✝ : side = 1
  --> k : ∀ᶠ (N : ℕ) in atTop, |meanBest N / ↑N ^ 2| ≤ 200 ∧ -1 * (meanBest N / ↑N ^ 2) ≤ b + K / ↑N
  --> ⊢ -1 * value ≤ b
  · have := limsup_le_limsup (k.mono fun _ h => by linarith [h.2]) t.neg.isCoboundedUnder_le u
    --> this : limsup (fun x => -(b + K / ↑x)) atTop ≤ limsup (fun x => meanBest x / ↑x ^ 2) atTop
    rw [t.neg.limsup_eq, ← value] at this; /-> this : -b ≤ value -/ linarith
  --> h✝ : ¬side = 1
  --> k : ∀ᶠ (N : ℕ) in atTop, |meanBest N / ↑N ^ 2| ≤ 200 ∧ 1 * (meanBest N / ↑N ^ 2) ≤ b + K / ↑N
  --> ⊢ 1 * value ≤ b
  · have := limsup_le_limsup (k.mono fun _ h => by linarith [h.2]) l.isCoboundedUnder_le t.isBoundedUnder_le
    --> this : limsup (fun x => meanBest x / ↑x ^ 2) atTop ≤ limsup (fun N => b + K / ↑N) atTop
    rw [t.limsup_eq, ← value] at this; /-> this : value ≤ b -/ linarith

end RF
end
end

section -- R.Strip


/-! The energy of a strip as a sum of matrix elements of powers of the transfer operator. -/
noncomputable section
namespace RF
set_option maxHeartbeats 400000
set_option autoImplicit false
open Finset Numerics Matrix Function BigOperators Problem

lemma cost_extend {V ι : Type} [Fintype V] [DecidableEq V] [Grid V] [Fintype ι] {f : ι → V} (hf : Injective f) (hn : ∀ k j l, f l ≠ nb (f k) j) (c τ s) :
    cost c (extend f s τ) = cost c τ + ∑ k, (fld (c (f k)) (s k) - fld (c (f k)) (τ (f k)) +
      (∑ j, df (s k) (τ (nb (f k) j)) - ∑ j, df (τ (f k)) (τ (nb (f k) j)))) := by
  classical
  rw [show extend f s τ = (univ.image f).piecewise (extend f s τ) τ by ext x; /-> x : V  ⊢ extend f s τ x = (image f univ).piecewise (extend f s τ) τ x -/ by_cases h : ∃ k, f k = x <;> simp [Finset.piecewise, h]]
  --> ⊢ cost c ((image f univ).piecewise (extend f s τ) τ) = …
  induction (univ : Finset ι) using Finset.induction with
  --> ⊢ cost c ((image f ∅).piecewise (extend f s τ) τ) = cost c τ + ∑ k ∈ ∅, …
  | empty => simp [-Finset.piecewise_empty, Finset.piecewise.eq_unfold]
  --> a : ι;  A : Finset ι;  ha : a ∉ A
  --> ih : cost c ((image f A).piecewise (extend f s τ) τ) = cost c τ + ∑ k ∈ A, (fld (c (f k)) (s k) - fld (c (f k)) (τ (f k)) + (∑ j, df (s k) (τ (nb (f k) j)) - ∑ j, df (τ (f k)) (τ (nb (f k) j))))
  --> ⊢ cost c ((image f (insert a A)).piecewise (extend f s τ) τ) = cost c τ + ∑ k ∈ insert a A, …
  | insert a A ha ih => rw [image_insert, piecewise_insert, cost_spin, ih, sum_insert ha]; simp [Finset.piecewise, hn, hf, hf.eq_iff, ha]; /-> ⊢ cost c τ + ∑ k ∈ A, … + fld (c (f a)) (s a) - fld (c (f a)) (τ (f a)) + (∑ x, df (s a) (τ (nb (f a) x)) - ∑ x, df (τ (f a)) (τ (nb (f a) x))) = cost c τ + (fld (c (f a)) (s a) - fld (c (f a)) (τ (f a)) + (∑ x, df (s a) (τ (nb (f a) x)) - ∑ x, df (τ (f a)) (τ (nb (f a) x))) + ∑ k ∈ A, (fld (c (f k)) (s k) - fld (c (f k)) (τ (f k)) + (∑ j, df (s k) (τ (nb (f k) j)) - ∑ j, df (τ (f k)) (τ (nb (f k) j))))) -/ ring

lemma expect_indep {V ι : Type} [Fintype V] [DecidableEq V] [Fintype ι] [DecidableEq ι] {e : ι → V} (he : Injective e) (φ : (ι → Bool) → ℝ)
    (ψ : (V → Bool) → ℝ) (k : ∀ y h, ψ (extend e y h) = ψ h) : 𝔼 h : V → Bool, φ (fun i => h (e i)) * ψ h = (𝔼 y, φ y) * 𝔼 h, ψ h := by
  have : Involutive fun p : (V → Bool) × (ι → Bool) => (extend e p.2 p.1, fun i => p.1 (e i)) := fun p => by
    --> p : (V → Bool) × (ι → Bool)
    --> ⊢ (fun p => (extend e p.2 p.1, fun i => p.1 (e i))) ((fun p => (extend e p.2 p.1, fun i => p.1 (e i))) p) = p
    ext k
    --> k : V  ⊢ (… …).1 k = p.1 k
    · by_cases h : ∃ i, e i = k
      --> h : ∃ i, e i = k
      · obtain ⟨i, rfl⟩ := h; /-> k : ∀ (y : ι → Bool) (h : V → Bool), ψ (extend e y h) = ψ h;  i : ι  ⊢ … (e i) = p.1 (e i) -/ simp [he]
      --> h : ¬∃ i, e i = k
      · simp only [extend_apply' _ _ _ h]
    --> k : ι  ⊢ (… …).2 k = p.2 k
    · simp [he]
  simpa only [← univ_product_univ, expect_product, k, Fintype.expect_const, ← expect_mul, ← mul_expect] using Fair.of_bij this.bijective fun p => φ p.2 * ψ p.1

variable {n : ℕ}

def tie (y : Fin (n + 1) → Bool) (s : Fin n → Bool) : ℤ := ∑ j : Fin n, (kk 4 (y j.succ.rev) (s j) + kk 4 (y j.rev.succ) (s j))

lemma link_tie (x y : Fin (n + 1) → Bool) : link x y = kk 4 (x 0) (y (.last n)) + tie y (Fin.tail x) := by
  simp [link, tie, Fin.sum_univ_succ, sum_add_distrib, kk, eq_comm, add_assoc, Fin.tail]

lemma link_comm (x y : Fin (n + 1) → Bool) : link x y = link y x := by
  refine congrArg₂ (· + ·) ?_ ?_ <;> exact Fintype.sum_equiv Fin.revPerm _ _ (by simp [kk, eq_comm])

def rowT (H : ℕ → Fin (n + 1) → Bool) : ℕ → (Fin n → Bool) → Tr
  | 0 => fun s => ∏ k, if s k = H 0 k.succ then 1 else 0
  | t + 1 => rowMap (fun k => msU (MT (mir id (Fin.tail (H (t + 1))) k)) ST) (endT (H t 0)) (endT (H (t + 1) 0)) (rowT H t) ∘ mir id
def rowL (H : ℕ → Fin (n + 1) → Bool) : ℕ → (Fin n → P) → ℝ
  | 0 => fun s => ∏ k, ice (H 0 k.succ).toNat (s k)
  | t + 1 => rowMap (fun k => msU (ML (mir id (Fin.tail (H (t + 1))) k)) SL) (srcL (H t 0)) (lidL (H (t + 1) 0)) (rowL H t) ∘ mir Ts

lemma row_rep [Fact Facts] (H : ℕ → Fin (n + 1) → Bool) (t) : Rep (t == 0) (Fin.tail (H t)) (rowL H t) (rowT H t) := by
  induction t with
  --> ⊢ Rep (0 == 0) (Fin.tail (H 0)) (rowL H 0) (rowT H 0)
  | zero => exact .init _
  | succ t ih =>
    --> ih : Rep (t == 0) (Fin.tail (H t)) (rowL H t) (rowT H t)
    --> ⊢ Rep (t + 1 == 0) (Fin.tail (H (t + 1))) (rowL H (t + 1)) (rowT H (t + 1))
    have := (ih.step (mir id (Fin.tail (H (t + 1)))) (H t 0) (H (t + 1) 0)).mirror
    --> this : Rep false (mir id (mir id (Fin.tail (H (t + 1))))) (rowMap (fun k => msU (ML (mir id (Fin.tail (H (t + 1))) k)) SL) (srcL (H t 0)) (lidL (H (t + 1) 0)) (rowL H t) ∘ mir Ts) (rowMap (fun k => msU (MT (mir id (Fin.tail (H (t + 1))) k)) ST) (endT (H t 0)) (endT (H (t + 1) 0)) (rowT H t) ∘ mir id)
    rwa [mir_mir (T := id) fun _ => rfl] at this

/-- Rows `0` to `T + 1` of a strip. Site `0` of each row is on the wall. -/
structure Band (V : Type) [Grid V] (n T : ℕ) where
  st : ℕ → Fin (n + 1) → V
  inj {t u k l} : t ≤ T + 1 → u ≤ T + 1 → (st t k = st u l ↔ t = u ∧ k = l)
  adj {t} (k : Fin n) : t < T → ∃ e : Fin 4 ≃ Fin 4, ∀ j, nb (st (t + 1) k.succ) (e j) =
    ![st t k.succ.rev, st (t + 1 + 1) k.succ.rev, st t k.rev.succ, st (t + 1 + 1) k.rev.succ] j

def gauge1 (k j : Fin n) (m n : Bool) (t : P) : ℝ := if j = k then meterL m n t else shutL (j < k) m n t
def Mbar (t : P) (e f : E) : ℝ := 𝔼 s, MF s t e f
def vac1 (t : P) : ℝ := 𝔼 s : Bool, ice s.toNat t
def vac (n : ℕ) (s : Fin n → P) : ℝ := ∏ k, vac1 (s k)
def HH (n : ℕ) : Matrix (Fin n → P) (Fin n → P) ℝ := of fun t s => chain (fun k => smU Mbar SF (mir Ts t k) (s k)) 22 21
def obs (y : Fin (n + 1) → Bool) (s : Fin (n + 1) → P) : ℝ :=
  shutter 1 0 0 (s 0) * ∑ k : Fin n, ∏ j : Fin n, gauge1 k j (y j.castSucc) (y j.succ) (s j.succ)
def saving (n t : ℕ) : ℝ := (fun s => 𝔼 y, obs y s) ⬝ᵥ HH (n + 1) ^ t *ᵥ vac _

lemma expect_pi (f : (Fin n → Bool) → ℝ) : 𝔼 y, f y = (∏ _k : Fin n, (2⁻¹ : ℝ)) * ∑ y, f y := by
  simp [Fintype.expect_eq_sum_div_card, inv_mul_eq_div]
lemma expect_bool (f : Bool → ℝ) : 𝔼 y, f y = 2⁻¹ * ∑ y, f y := by rw [Fintype.expect_eq_sum_div_card]; /-> ⊢ (∑ i, f i) / ↑(Fintype.card Bool) = 2⁻¹ * ∑ y, f y -/ simp [inv_mul_eq_div]

namespace Band
variable {V : Type} [Fintype V] [DecidableEq V] [Grid V] {T t : ℕ} (b : Band V n T) (h : V → Bool) (c : V → ℤ)

def put (t : ℕ) (s : Fin n → Bool) (τ : V → Bool) := extend (fun k : Fin n => b.st t k.succ) s τ

lemma row_inj (ht : t ≤ T + 1) : Injective (b.st t) := fun _ _ e => ((b.inj ht ht).1 e).2
lemma put_same (ht : t ≤ T + 1) (s τ k) : b.put t s τ (b.st t (Fin.succ k)) = s k := ((b.row_inj ht).comp (Fin.succ_injective _)).extend_apply ..
lemma put_other {u} (ht : t ≤ T + 1) (hu : u ≤ T + 1) (s τ k) (e : t ≠ u ∨ k = 0) : b.put t s τ (b.st u k) = τ (b.st u k) :=
  extend_apply' _ _ _ (by rcases e with e | e <;> simp [b.inj ht hu, e])

def Z : ℕ → (V → Bool) → ℤ
  | 0, τ => cost c τ
  | t + 1, τ => univ.inf' univ_nonempty fun s => Z t (b.put (t + 1) s τ)

lemma Z_eq (ht : t ≤ T) (hc : ∀ x, (∀ u < t, ∀ k : Fin n, b.st (u + 1) k.succ ≠ x) → c x = pin (h x)) : b.Z c t h = G c := by
  refine le_antisymm ?_ (by clear ht hc; /-> ⊢ G c ≤ b.Z c t h -/ induction t generalizing h <;> simp [Z, G_le, *])
  --> ⊢ b.Z c t h ≤ G c
  obtain ⟨σ, e, p⟩ := exists_min c
  --> σ : V → Bool;  e : cost c σ = G c;  p : ∀ (x : V) (s : Bool), c x = pin s → σ x = s
  replace hc (x k) := p x _ (hc x k)
  --> hc : ∀ (x : V), (∀ u < t, ∀ (k : Fin n), b.st (u + 1) k.succ ≠ x) → σ x = h x
  induction t generalizing h with
  --> ht : 0 ≤ T;  hc : ∀ (x : V), (∀ u < 0, ∀ (k : Fin n), b.st (u + 1) k.succ ≠ x) → σ x = h x
  --> ⊢ b.Z c 0 h ≤ G c
  | zero => simp [Z, ← e, show σ = h by ext; /-> x✝ : V  ⊢ σ x✝ = h x✝ -/ simp [hc]]
  | succ t ih =>
    --> ih : ∀ (h : V → Bool), t ≤ T → (∀ (x : V), (∀ u < t, ∀ (k : Fin n), b.st (u + 1) k.succ ≠ x) → σ x = h x) → b.Z c t h ≤ G c
    --> ht : t + 1 ≤ T;  hc : ∀ (x : V), (∀ u < t + 1, ∀ (k : Fin n), b.st (u + 1) k.succ ≠ x) → σ x = h x
    --> ⊢ b.Z c (t + 1) h ≤ G c
    refine (inf'_le _ (mem_univ fun k : Fin n => σ (b.st (t + 1) k.succ))).trans (ih _ (by omega) fun x k => ?_)
    --> x : V;  k : ∀ u < t, ∀ (k : Fin n), b.st (u + 1) k.succ ≠ x
    --> ⊢ σ x = b.put (t + 1) (fun k => σ (b.st (t + 1) k.succ)) h x
    by_cases e : ∃ k : Fin n, b.st (t + 1) k.succ = x
    --> e : ∃ k, b.st (t + 1) k.succ = x
    · obtain ⟨k, rfl⟩ := e; /-> e : cost c σ = G c;  k✝ : Fin n;  k : ∀ u < t, ∀ (k : Fin n), b.st (u + 1) k.succ ≠ b.st (t + 1) k✝.succ  ⊢ σ (b.st (t + 1) k✝.succ) = b.put (t + 1) (fun k => σ (b.st (t + 1) k.succ)) h (b.st (t + 1) k✝.succ) -/ rw [b.put_same (by omega)]
    --> e : ¬∃ k, b.st (t + 1) k.succ = x
    · rw [put, extend_apply' _ _ _ e, hc x (Nat.forall_lt_succ_right.2 ⟨k, not_exists.1 e⟩)]

def extra (t : ℕ) (s : Fin n → Bool) : ℤ := ∑ k : Fin n, (fld (c (b.st t k.succ)) (s k) - kk 11 (h (b.st t k.succ)) (s k))

lemma Z_row (ht : t ≤ T) : ∃ a, ∀ (c : V → ℤ) (τ : V → Bool), (∀ x, fld (c x) (h x) = 0) → (∀ u, u + 1 < t → ∀ s, b.extra h c (u + 1) s = 0) →
    (∀ u ≤ t, ∀ k, τ (b.st u k) = h (b.st u k)) → tr (b.Z c t τ) = ∑ s, tr (a + cost c τ - tie (τ <| b.st (t + 1) ·) (h <| b.st t ·.succ) +
      (b.extra h c t s + tie (τ <| b.st (t + 1) ·) s)) * rowT (h <| b.st · ·) t s := by
  induction t with
  --> ht : 0 ≤ T
  --> ⊢ ∃ a, ∀ (c : V → ℤ) (τ : V → Bool), (∀ (x : V), fld (c x) (h x) = 0) → (∀ (u : ℕ), u + 1 < 0 → …) → (∀ u ≤ 0, …) → tr (b.Z c 0 τ) = ∑ s, tr ((a + cost c τ - tie (fun x => τ (b.st (0 + 1) x)) fun x => h (b.st 0 x.succ)) + (b.extra h c 0 s + tie (fun x => τ (b.st (0 + 1) x)) s)) * rowT (fun x1 x2 => h (b.st x1 x2)) 0 s
  | zero => exact ⟨0, fun c τ p _ _ => by simp [Z, rowT, prod_boole, ← funext_iff, extra, p, kk]⟩
  | succ t ih =>
    --> ih : t ≤ T → ∃ a, ∀ (c : V → ℤ) (τ : V → Bool), (∀ (x : V), fld (c x) (h x) = 0) → (∀ (u : ℕ), u + 1 < t → ∀ (s : Fin n → Bool), b.extra h c (u + 1) s = 0) → (∀ u ≤ t, ∀ (k : Fin (n + 1)), τ (b.st u k) = h (b.st u k)) → tr (b.Z c t τ) = ∑ s, tr ((a + cost c τ - tie (fun x => τ (b.st (t + 1) x)) fun x => h (b.st t x.succ)) + (b.extra h c t s + tie (fun x => τ (b.st (t + 1) x)) s)) * rowT (fun x1 x2 => h (b.st x1 x2)) t s
    --> ht : t + 1 ≤ T
    --> ⊢ ∃ a, ∀ (c : V → ℤ) (τ : V → Bool), (∀ (x : V), fld (c x) (h x) = 0) → (∀ (u : ℕ), u + 1 < t + 1 → …) → (∀ u ≤ t + 1, …) → tr (b.Z c (t + 1) τ) = ∑ s, tr ((a + cost c τ - tie (fun x => τ (b.st (t + 1 + 1) x)) fun x => h (b.st (t + 1) x.succ)) + (b.extra h c (t + 1) s + tie (fun x => τ (b.st (t + 1 + 1) x)) s)) * rowT (fun x1 x2 => h (b.st x1 x2)) (t + 1) s
    obtain ⟨a, ih⟩ := ih (by omega)
    --> a : ℤ
    --> ih : ∀ (c : V → ℤ) (τ : V → Bool), (∀ (x : V), fld (c x) (h x) = 0) → (∀ (u : ℕ), u + 1 < t → ∀ (s : Fin n → Bool), b.extra h c (u + 1) s = 0) → (∀ u ≤ t, ∀ (k : Fin (n + 1)), τ (b.st u k) = h (b.st u k)) → tr (b.Z c t τ) = ∑ s, tr ((a + cost c τ - tie (fun x => τ (b.st (t + 1) x)) fun x => h (b.st t x.succ)) + (b.extra h c t s + tie (fun x => τ (b.st (t + 1) x)) s)) * rowT (fun x1 x2 => h (b.st x1 x2)) t s
    refine ⟨a - link (h <| b.st t ·) (h <| b.st (t + 1) ·), fun c τ p q r => ?_⟩
    --> c : V → ℤ;  τ : V → Bool;  p : ∀ (x : V), fld (c x) (h x) = 0
    --> q : ∀ (u : ℕ), u + 1 < t + 1 → ∀ (s : Fin n → Bool), b.extra h c (u + 1) s = 0
    --> r : ∀ u ≤ t + 1, ∀ (k : Fin (n + 1)), τ (b.st u k) = h (b.st u k)
    --> ⊢ tr (b.Z c (t + 1) τ) = ∑ s, tr (((a - link (fun x => h (b.st t x)) fun x => h (b.st (t + 1) x)) + cost c τ - …) + …) * …
    rw [Z, ← tr_sum]
    --> ⊢ ∑ i, tr (b.Z c t (b.put (t + 1) i τ)) = …
    refine sum_congr rfl fun w _ => ?_
    --> w : Fin n → Bool;  x✝ : w ∈ univ
    --> ⊢ tr (b.Z c t (b.put (t + 1) w τ)) = tr (… + (b.extra h c (t + 1) w + tie (fun x => τ (b.st (t + 1 + 1) x)) w)) * rowT (fun x1 x2 => h (b.st x1 x2)) (t + 1) w
    rw [ih c _ p (fun u _ => q u (by omega)) fun u _ k => by rw [put_other, r] <;> omega]
    --> ⊢ ∑ s, tr ((a + cost c (b.put (t + 1) w τ) - tie (fun x => b.put (t + 1) w τ (b.st (t + 1) x)) fun x => h (b.st t x.succ)) + (b.extra h c t s + tie (fun x => b.put (t + 1) w τ (b.st (t + 1) x)) s)) * rowT (fun x1 x2 => h (b.st x1 x2)) t s = …
    simp only [rowT, Function.comp_apply, rowMap, trop_row, Finset.mul_sum, ← mul_assoc, tr_mul]
    --> ⊢ … = ∑ x, tr (… + … + (∑ k, kk 11 (mir id (Fin.tail fun x => h (b.st (t + 1) x)) k) (mir id w k) + link (Fin.cons (h (b.st t 0)) x) (mir id (Fin.snoc (mir id w) (h (b.st (t + 1) 0)))))) * rowT (fun x1 x2 => h (b.st x1 x2)) t x
    refine sum_congr rfl fun s _ => ?_
    --> s : Fin n → Bool;  x✝ : s ∈ univ
    --> ⊢ … = tr (… + (… + link (Fin.cons (h (b.st t 0)) s) …)) * rowT (fun x1 x2 => h (b.st x1 x2)) t s
    by_cases e : b.extra h c t s = 0
    swap
    --> e : ¬b.extra h c t s = 0
    · rcases t with _ | t
      --> ih✝ : 0 ≤ T → ∃ a, ∀ (c : V → ℤ) (τ : V → Bool), (∀ (x : V), fld (c x) (h x) = 0) → (∀ (u : ℕ), u + 1 < 0 → ∀ (s : Fin n → Bool), b.extra h c (u + 1) s = 0) → (∀ u ≤ 0, ∀ (k : Fin (n + 1)), τ (b.st u k) = h (b.st u k)) → tr (b.Z c 0 τ) = ∑ s, tr ((a + cost c τ - tie (fun x => τ (b.st (0 + 1) x)) fun x => h (b.st 0 x.succ)) + (b.extra h c 0 s + tie (fun x => τ (b.st (0 + 1) x)) s)) * rowT (fun x1 x2 => h (b.st x1 x2)) 0 s
      --> ht : 0 + 1 ≤ T
      --> ih : ∀ (c : V → ℤ) (τ : V → Bool), (∀ (x : V), fld (c x) (h x) = 0) → (∀ (u : ℕ), u + 1 < 0 → …) → (∀ u ≤ 0, …) → tr (b.Z c 0 τ) = ∑ s, tr ((a + cost c τ - tie (fun x => τ (b.st (0 + 1) x)) fun x => h (b.st 0 x.succ)) + (b.extra h c 0 s + tie (fun x => τ (b.st (0 + 1) x)) s)) * rowT (fun x1 x2 => h (b.st x1 x2)) 0 s
      --> q : ∀ (u : ℕ), u + 1 < 0 + 1 → ∀ (s : Fin n → Bool), b.extra h c (u + 1) s = 0
      --> r : ∀ u ≤ 0 + 1, ∀ (k : Fin (n + 1)), τ (b.st u k) = h (b.st u k);  e : ¬b.extra h c 0 s = 0
      --> ⊢ (long)
      · have : s ≠ (h <| b.st 0 ·.succ) := by rintro rfl; /-> x✝ : (fun x => h (b.st 0 x.succ)) ∈ univ;  e : ¬(b.extra h c 0 fun x => h (b.st 0 x.succ)) = 0  ⊢ False -/ simp [extra, p, kk] at e
        simp [rowT, prod_boole, ← funext_iff, this]
      --> ht : t + 1 + 1 ≤ T
      --> ih : ∀ (c : V → ℤ) (τ : V → Bool), (∀ (x : V), fld (c x) (h x) = 0) → (∀ (u : ℕ), u + 1 < t + 1 → …) → (∀ u ≤ t + 1, …) → tr (b.Z c (t + 1) τ) = ∑ s, tr ((a + cost c τ - tie (fun x => τ (b.st (t + 1 + 1) x)) fun x => h (b.st (t + 1) x.succ)) + (b.extra h c (t + 1) s + tie (fun x => τ (b.st (t + 1 + 1) x)) s)) * rowT (fun x1 x2 => h (b.st x1 x2)) (t + 1) s
      --> q : ∀ (u : ℕ), u + 1 < t + 1 + 1 → ∀ (s : Fin n → Bool), b.extra h c (u + 1) s = 0
      --> r : ∀ u ≤ t + 1 + 1, ∀ (k : Fin (n + 1)), τ (b.st u k) = h (b.st u k);  e : ¬b.extra h c (t + 1) s = 0
      --> ⊢ (long)
      · exact absurd (q t (by omega) s) e
    --> e : b.extra h c t s = 0
    congr 2
    have e1 : (b.put (t + 1) w τ <| b.st (t + 1) ·) = Fin.cons (h (b.st (t + 1) 0)) w := by
      ext k; /-> k : Fin (n + 1)  ⊢ b.put (t + 1) w τ (b.st (t + 1) k) = Fin.cons (h (b.st (t + 1) 0)) w k -/ cases k using Fin.cases <;> simp (disch := omega) [put_same, put_other, r]
    have e2 (x) : mir id (Fin.snoc (mir id w) x) = Fin.cons x w := (mir_mir (T := id) fun _ => rfl).eq_iff.2 (mir_cons id ..).symm
    have e3 (k : Fin n) (x) : ∑ j, df x (τ (nb (b.st (t + 1) k.succ) j)) = kk 4 (h (b.st t k.succ.rev)) x + kk 4 (h (b.st t k.rev.succ)) x +
        (kk 4 (τ (b.st (t + 1 + 1) k.succ.rev)) x + kk 4 (τ (b.st (t + 1 + 1) k.rev.succ)) x) := by
      obtain ⟨e, he⟩ := b.adj k ht
      --> e : Fin 4 ≃ Fin 4
      --> he : ∀ (j : Fin 4), nb (b.st (t + 1) k.succ) (e j) = ![b.st t k.succ.rev, b.st (t + 1 + 1) k.succ.rev, b.st t k.rev.succ, b.st (t + 1 + 1) k.rev.succ] j
      rw [← e.sum_comp]; simp [he, Fin.sum_univ_four, r t, show ∀ x y, df x y = kk 4 y x by decide]; /-> ⊢ kk 4 (h (b.st t k.succ.rev)) x + … + kk 4 (h (b.st t k.rev.succ)) x + … = kk 4 (h (b.st t k.succ.rev)) x + kk 4 (h (b.st t k.rev.succ)) x + (kk 4 (τ (b.st (t + 1 + 1) k.succ.rev)) x + kk 4 (τ (b.st (t + 1 + 1) k.rev.succ)) x) -/ ring
    have e4 := cost_extend (f := fun k : Fin n => b.st (t + 1) k.succ) ((b.row_inj (by omega)).comp (Fin.succ_injective _)) (fun k j l => by
      --> k : Fin n;  j : Fin 4;  l : Fin n  ⊢ b.st (t + 1) l.succ ≠ nb (b.st (t + 1) k.succ) j
      obtain ⟨e, he⟩ := b.adj k ht
      --> e : Fin 4 ≃ Fin 4
      --> he : ∀ (j : Fin 4), nb (b.st (t + 1) k.succ) (e j) = ![b.st t k.succ.rev, b.st (t + 1 + 1) k.succ.rev, b.st t k.rev.succ, b.st (t + 1 + 1) k.rev.succ] j
      obtain ⟨j, rfl⟩ := e.surjective j
      --> ⊢ b.st (t + 1) l.succ ≠ nb (b.st (t + 1) k.succ) (e j)
      fin_cases j <;> simp (disch := omega) [he, b.inj]) c τ w
    --> e4 : cost c (extend (fun k => b.st (t + 1) k.succ) w τ) = cost c τ + ∑ k, (fld (c (b.st (t + 1) k.succ)) (w k) - fld (c (b.st (t + 1) k.succ)) (τ (b.st (t + 1) k.succ)) + (∑ j, df (w k) (τ (nb (b.st (t + 1) k.succ) j)) - ∑ j, df (τ (b.st (t + 1) k.succ)) (τ (nb (b.st (t + 1) k.succ) j))))
    --> ⊢ (long)
    have e5 (y) := (link_tie _ _).symm.trans ((link_comm (h <| b.st t ·) y).trans (link_tie _ _))
    --> e5 : ∀ (y : Fin (n + 1) → Bool), kk 4 (h (b.st t 0)) (y (Fin.last n)) + tie y (Fin.tail fun x => h (b.st t x)) = kk 4 (y 0) (h (b.st t (Fin.last n))) + tie (fun x => h (b.st t x)) (Fin.tail y)
    --> ⊢ (long)
    have e6 := e5 (Fin.cons (h (b.st (t + 1) 0)) w)
    --> e6 : kk 4 (h (b.st t 0)) (Fin.cons (h (b.st (t + 1) 0)) w (Fin.last n)) + tie (Fin.cons (h (b.st (t + 1) 0)) w) (Fin.tail fun x => h (b.st t x)) = kk 4 (Fin.cons (h (b.st (t + 1) 0)) w 0) (h (b.st t (Fin.last n))) + tie (fun x => h (b.st t x)) (Fin.tail (Fin.cons (h (b.st (t + 1) 0)) w))
    --> ⊢ (long)
    have e7 := e5 (h <| b.st (t + 1) ·)
    --> e7 : kk 4 (h (b.st t 0)) (h (b.st (t + 1) (Fin.last n))) + tie (fun x => h (b.st (t + 1) x)) (Fin.tail fun x => h (b.st t x)) = kk 4 (h (b.st (t + 1) 0)) (h (b.st t (Fin.last n))) + tie (fun x => h (b.st t x)) (Fin.tail fun x => h (b.st (t + 1) x))
    --> ⊢ (long)
    rw [e, e1, e2, put, e4, ← Equiv.sum_comp Fin.revPerm fun k => kk 11 (mir ..) _]
    simp only [e3, link_tie, tie, extra, r _ le_rfl, p, sub_zero, sum_add_distrib, sum_sub_distrib, mir, id, Fin.revPerm_apply, Fin.rev_rev, Fin.tail, Fin.cons_zero, Fin.cons_succ] at e6 e7 ⊢
    --> e6 : … + (∑ x, kk 4 (Fin.cons (h (b.st (t + 1) 0)) w x.succ.rev) (h (b.st t x.succ)) + ∑ x, kk 4 (w x.rev) (h (b.st t x.succ))) = kk 4 (h (b.st (t + 1) 0)) (h (b.st t (Fin.last n))) + (∑ x, kk 4 (h (b.st t x.succ.rev)) (w x) + ∑ x, kk 4 (h (b.st t x.rev.succ)) (w x))
    --> e7 : … + (∑ x, kk 4 (h (b.st (t + 1) x.succ.rev)) (h (b.st t x.succ)) + ∑ x, kk 4 (h (b.st (t + 1) x.rev.succ)) (h (b.st t x.succ))) = … + (∑ x, kk 4 (h (b.st t x.succ.rev)) (h (b.st (t + 1) x.succ)) + ∑ x, kk 4 (h (b.st t x.rev.succ)) (h (b.st (t + 1) x.succ)))
    --> ⊢ (long)
    linarith

def Rest (t k : ℕ) (x : V) : Prop := ∀ u (j : Fin n), u < t ∨ u = t ∧ k ≤ j → b.st (u + 1) j.succ ≠ x

lemma frozen_row (ht : t < T) : ∃ a, ∀ k : ℕ, tr (frozen h (b.Rest t k)) = tr a * ∑ s, tr (∑ j : Fin n, shutT (h (b.st (t + 1) j.succ)) (j < k)
    (h (b.st (t + 1 + 1) j.rev.succ)) (h (b.st (t + 1 + 1) j.succ.rev)) (s j)) * rowT (h <| b.st · ·) (t + 1) s := by
  classical
  obtain ⟨a, e⟩ := b.Z_row (t := t + 1) h ht
  --> a : ℤ
  refine ⟨a + cutOf h - tie (h <| b.st (t + 1 + 1) ·) (h <| b.st (t + 1) ·.succ), fun k => ?_⟩
  --> k : ℕ
  --> ⊢ tr (frozen h (b.Rest t k)) = tr (a + cutOf h - tie (fun x => h (b.st (t + 1 + 1) x)) fun x => h (b.st (t + 1) x.succ)) * …
  have p (x) : fld (if b.Rest t k x then pin (h x) else free (h x)) (h x) = 0 := by split_ifs <;> cases h x <;> rfl
  have q (u) (hu : u ≤ t) (j : Fin n) : b.Rest t k (b.st (u + 1) j.succ) ↔ u = t ∧ j < k :=
    ⟨fun r => by have := mt (r u j) (by simp); omega, fun r v l s => by rw [Ne, b.inj, Fin.succ_inj] <;> omega⟩
  have f : ∀ s t, fld (free s) t = kk 11 s t ∧ fld (pin s) t = kk 11 s t + kk 7 s t := by decide
  rw [frozen, ← b.Z_eq (t := t + 1) h (fun x => if b.Rest t k x then pin (h x) else free (h x)) ht fun x r => if_pos (by exact fun u j _ => r u (by omega) j),
    e _ h p (fun u _ s => by simp [extra, q u (by omega), show u ≠ t by omega, f]) (by simp)]
  simp only [Finset.mul_sum, ← mul_assoc, tr_mul, cost, p, sum_const_zero, zero_add]
  congr! 4
  --> x✝ : Fin n → Bool;  a✝ : x✝ ∈ univ
  --> ⊢ b.extra h (fun x => if b.Rest t k x then pin (h x) else free (h x)) (t + 1) x✝ + tie (fun x => h (b.st (t + 1 + 1) x)) x✝ = ∑ j, shutT (h (b.st (t + 1) j.succ)) (decide (↑j < k)) (h (b.st (t + 1 + 1) j.rev.succ)) (h (b.st (t + 1 + 1) j.succ.rev)) (x✝ j)
  simp only [extra, tie, ← sum_add_distrib, q t le_rfl, shutT]
  congr! 1 with j; by_cases e : j < k <;> simp [e, f] <;> ring

variable [F : Fact Facts]

lemma marg_row (ht : t < T) (k : Fin n) : (frozen h (b.Rest t (k + 1)) - frozen h (b.Rest t k) : ℝ) =
    ∑ s, (∏ j, gauge1 k j (h (b.st (t + 1 + 1) j.rev.succ)) (h (b.st (t + 1 + 1) j.succ.rev)) (s j)) * rowL (h <| b.st · ·) (t + 1) s := by
  obtain ⟨a, e⟩ := b.frozen_row h ht
  --> a : ℤ
  --> e : ∀ (k : ℕ), tr (frozen h (b.Rest t k)) = tr a * ∑ s, tr (∑ j, shutT (h (b.st (t + 1) j.succ)) (decide (↑j < k)) (h (b.st (t + 1 + 1) j.rev.succ)) (h (b.st (t + 1 + 1) j.succ.rev)) (s j)) * rowT (fun x1 x2 => h (b.st x1 x2)) (t + 1) s
  obtain ⟨x, y, p, q⟩ := (row_rep (h <| b.st · ·) (t + 1)).close (· < k) (h <| b.st (t + 1 + 1) ·.rev.succ) (h <| b.st (t + 1 + 1) ·.succ.rev) k
  --> x y : ℤ
  --> p : ∀ (w : Bool), ∑ s, tr (∑ j, shutT (Fin.tail (fun x2 => h (b.st (t + 1) x2)) j) (update (fun x => decide (x < k)) k w j) (h (b.st (t + 1 + 1) j.rev.succ)) (h (b.st (t + 1 + 1) j.succ.rev)) (s j)) * rowT (fun x1 x2 => h (b.st x1 x2)) (t + 1) s = tr (x + ↑w.toNat * y)
  --> q : ∑ s, (∏ j, if j = k then meterL (h (b.st (t + 1 + 1) j.rev.succ)) (h (b.st (t + 1 + 1) j.succ.rev)) (s j) else shutL (decide (j < k)) (h (b.st (t + 1 + 1) j.rev.succ)) (h (b.st (t + 1 + 1) j.succ.rev)) (s j)) * rowL (fun x1 x2 => h (b.st x1 x2)) (t + 1) s = ↑y
  have r (w : Bool) : frozen h (b.Rest t (k + w.toNat)) = a + (x + w.toNat * y) := by
    rw [← tr_inj, ← tr_mul, ← p, e]; congr! 6 with s _ j; clear * -; /-> j : Fin n  ⊢ decide (↑j < ↑k + w.toNat) = update (fun x => decide (x < k)) k w j -/ cases w <;> grind
  exact .trans (by erw [r true, r false]; simp) q.symm

def state (t : ℕ) := withWall (h (b.st t 0)) (rowL (h <| b.st · ·) t)

lemma state_indep (ht : t ≤ T) (φ : (Fin (n + 1) → Bool) → ℝ) (s) :
    𝔼 h : V → Bool, φ (h <| b.st (t + 1) ·.rev) * b.state h t s = (𝔼 y, φ y) * 𝔼 h, b.state h t s := by
  refine expect_indep ((b.row_inj (by omega)).comp Fin.rev_injective) _ _ fun y h => ?_
  --> y : Fin (n + 1) → Bool;  h : V → Bool
  --> ⊢ b.state (extend (b.st (t + 1) ∘ Fin.rev) y h) t s = b.state h t s
  have (u) (hu : u ≤ t) (k) : extend (b.st (t + 1) ∘ Fin.rev) y h (b.st u k) = h (b.st u k) :=
    extend_apply' _ _ _ (by simp (disch := omega) [b.inj]; /-> u : ℕ;  hu : u ≤ t;  k : Fin (n + 1)  ⊢ t + 1 = u → ∀ (x : Fin (n + 1)), ¬x.rev = k -/ omega)
  generalize extend _ y h = g at *
  --> g : V → Bool;  this : ∀ u ≤ t, ∀ (k : Fin (n + 1)), g (b.st u k) = h (b.st u k)
  --> ⊢ b.state g t s = b.state h t s
  rw [state, this t le_rfl]; congr 1; clear ht
  --> ⊢ rowL (fun x1 x2 => g (b.st x1 x2)) t = rowL (fun x1 x2 => h (b.st x1 x2)) t
  induction t with
  --> this : ∀ u ≤ 0, ∀ (k : Fin (n + 1)), g (b.st u k) = h (b.st u k)
  --> ⊢ rowL (fun x1 x2 => g (b.st x1 x2)) 0 = rowL (fun x1 x2 => h (b.st x1 x2)) 0
  | zero => simp [rowL, this]
  --> ih : (∀ u ≤ t, ∀ (k : Fin (n + 1)), g (b.st u k) = h (b.st u k)) → rowL (fun x1 x2 => g (b.st x1 x2)) t = rowL (fun x1 x2 => h (b.st x1 x2)) t
  --> this : ∀ u ≤ t + 1, ∀ (k : Fin (n + 1)), g (b.st u k) = h (b.st u k)
  --> ⊢ rowL (fun x1 x2 => g (b.st x1 x2)) (t + 1) = rowL (fun x1 x2 => h (b.st x1 x2)) (t + 1)
  | succ t ih => simp [rowL, this, ih fun u _ => this u (by omega)]

lemma state_mean (ht : t ≤ T) (s) : 𝔼 h, b.state h t s = (HH (n + 1) ^ t *ᵥ vac _) s := by
  induction t generalizing s with
  | zero =>
    --> ht : 0 ≤ T  ⊢ 𝔼 h, b.state h 0 s = (HH (n + 1) ^ 0 *ᵥ vac (n + 1)) s
    refine .trans (by simp [state, withWall, rowL, Fin.prod_univ_succ, Fin.tail])
      ((Fair.restrict (b.row_inj (t := 0) (by simp)) fun y => ∏ k, ice (Bool.toNat (y k)) (s k)).trans ?_)
    --> ⊢ 𝔼 b, ∏ k, ice (b k).toNat ↑(s k) = (HH (n + 1) ^ 0 *ᵥ vac (n + 1)) s
    simp only [pow_zero, one_mulVec, vac, vac1, expect_pi, expect_bool, prod_mul_distrib, Fintype.prod_sum]
  | succ t ih =>
    --> ih : t ≤ T → ∀ (s : Fin (n + 1) → P), 𝔼 h, b.state h t s = (HH (n + 1) ^ t *ᵥ vac (n + 1)) s
    --> ht : t + 1 ≤ T  ⊢ 𝔼 h, b.state h (t + 1) s = (HH (n + 1) ^ (t + 1) *ᵥ vac (n + 1)) s
    have e (y : Fin (n + 1) → Bool) : Fin.snoc (mir id (Fin.tail y)) (y 0) = mir id y := by simpa using (mir_cons id (y 0) (Fin.tail y)).symm
    simp only [state, rowL, wall_row, fun h : V → Bool => e (h <| b.st (t + 1) ·), pow_succ', ← mulVec_mulVec, Function.comp_apply, rowMap, expect_sum_comm]
    --> ⊢ ∑ j, 𝔼 i, Pi.single 22 1 ⬝ᵥ (chain fun k => smU (MF (mir id (fun x2 => i (b.st (t + 1) x2)) k)) SF (mir Ts s k) (j k)) *ᵥ Pi.single 21 1 * withWall (i (b.st t 0)) (rowL (fun x1 x2 => i (b.st x1 x2)) t) j = (HH (n + 1) *ᵥ HH (n + 1) ^ t *ᵥ vac (n + 1)) s
    refine sum_congr rfl fun u _ => ?_
    --> u : Fin (n + 1) → P;  x✝ : u ∈ univ
    --> ⊢ 𝔼 i, Pi.single 22 1 ⬝ᵥ (chain fun k => smU … SF (mir Ts s k) (u k)) *ᵥ Pi.single 21 1 * withWall (i (b.st t 0)) … u = (fun j => HH (n + 1) s j) u * (HH (n + 1) ^ t *ᵥ vac (n + 1)) u
    simp only [single_one_dotProduct, mulVec_single_one]
    --> ⊢ 𝔼 i, ….col 21 22 * … = HH (n + 1) s u * (HH (n + 1) ^ t *ᵥ vac (n + 1)) u
    refine (b.state_indep (by omega) (fun y => chain (fun k => smU (MF (y k)) SF (mir Ts s k) (u k)) 22 21) u).trans (congrArg₂ _ ?_ (ih (by omega) u))
    --> ⊢ 𝔼 y, chain (fun k => smU (MF (y k)) SF (mir Ts s k) (u k)) 22 21 = HH (n + 1) s u
    rw [expect_pi, ← Matrix.sum_apply, chain_sum fun k y => smU (MF y) SF (mir Ts s k) (u k), ← smul_eq_mul, ← Matrix.smul_apply, ← chain_smul]
    --> ⊢ chain (fun k => 2⁻¹ • ∑ s_1, smU (MF s_1) SF (mir Ts s k) (u k)) 22 21 = HH (n + 1) s u
    refine congrArg (chain · (22 : E) 21) ?_
    --> ⊢ (fun k => 2⁻¹ • ∑ s_1, smU (MF s_1) SF (mir Ts s k) (u k)) = fun k => smU Mbar SF (mir Ts s k) (u k)
    ext; simp only [smU, Mbar, expect_bool, Matrix.smul_apply, Matrix.sum_apply, of_apply, smul_eq_mul]; /-> x✝ : Fin (n + 1);  i✝ j✝ : E  ⊢ 2⁻¹ * ∑ c, ∑ g, SF i✝ g (u x✝) * MF c (mir Ts s x✝) g j✝ = ∑ x, SF i✝ x (u x✝) * (2⁻¹ * ∑ s_1, MF s_1 (mir Ts s x✝) x j✝) -/ sums 1 0

lemma row_mean (ht : t < T) : 𝔼 h, (frozen h (b.Rest t n) : ℝ) - 𝔼 h, (frozen h (b.Rest (t + 1) n) : ℝ) = saving n (t + 1) := by
  rw [show b.Rest (t + 1) n = b.Rest t 0 by ext; /-> x✝ : V  ⊢ b.Rest (t + 1) n x✝ ↔ b.Rest t 0 x✝ -/ exact forall₂_congr fun u j => imp_congr_left (by omega)]
  --> ⊢ 𝔼 h, ↑(frozen h (b.Rest t n)) - 𝔼 h, ↑(frozen h (b.Rest t 0)) = saving n (t + 1)
  simp only [saving, dotProduct, ← b.state_mean (t := t + 1) ht, ← b.state_indep (t := t + 1) ht, ← expect_sum_comm, ← expect_sub_distrib]
  --> ⊢ 𝔼 i, (↑(frozen i (b.Rest t n)) - ↑(frozen i (b.Rest t 0))) = 𝔼 i, ∑ j, obs (fun x => i (b.st (t + 1 + 1) x.rev)) j * b.state i (t + 1) j
  refine expect_congr rfl fun h _ => ?_
  --> h : V → Bool;  x✝ : h ∈ univ
  --> ⊢ ↑(frozen h (b.Rest t n)) - ↑(frozen h (b.Rest t 0)) = ∑ j, obs (fun x => h (b.st (t + 1 + 1) x.rev)) j * b.state h (t + 1) j
  fact e f_ice F.out _ (h (b.st (t + 1) 0)).toNat_lt
  --> e : ∑ i, shutter 1 0 0 ↑i * ice (h (b.st (t + 1) 0)).toNat ↑i = 1
  rw [← sum_range_sub fun k => (frozen h (b.Rest t k) : ℝ), ← one_mul (∑ _ ∈ _, _), ← e]
  --> ⊢ (∑ i, shutter 1 0 0 ↑i * ice (h (b.st (t + 1) 0)).toNat ↑i) * ∑ x ∈ range n, (↑(frozen h (b.Rest t (x + 1))) - ↑(frozen h (b.Rest t x))) = …
  simp only [sum_range, b.marg_row h ht, sum_cons_eq, obs, state, withWall, Fin.cons_zero, Fin.cons_succ, Fin.tail_cons, Fin.rev_castSucc]
  --> ⊢ … * ∑ x, ∑ s, (∏ j, gauge1 x j (h (b.st (t + 1 + 1) j.rev.succ)) (h (b.st (t + 1 + 1) j.succ.rev)) (s j)) * rowL (fun x1 x2 => h (b.st x1 x2)) (t + 1) s = ∑ x, ∑ x_1, (shutter 1 0 0 ↑x * ∑ x, ∏ x_2, gauge1 x x_2 (h (b.st (t + 1 + 1) x_2.rev.succ)) (h (b.st (t + 1 + 1) x_2.succ.rev)) (x_1 x_2)) * (ice (h (b.st (t + 1) 0)).toNat ↑x * rowL (fun x1 x2 => h (b.st x1 x2)) (t + 1) x_1)
  sums 2 1 0
end Band

def stAt (N : ℕ) [Big N] (a n t : ℕ) (k : Fin (n + 1)) : Site N := at2 (if t % 2 = 0 then 2 * a + 1 + 2 * k else 2 * (a + 1 + n - k)) ((t + 1) / 2)

lemma strip_sum [Fact Facts] (N a) [Big N] (hn : a + n < 40) :
    @Ef N _ (fun _ => True) - @Ef N _ (Out (2 * (a + 1)) (2 * (a + 1 + n))) = ∑ t ∈ range (2 * N - 4), saving n (t + 1) := by
  have B := @Big.big N _
  --> B : 99 < N
  have e (t) (ht : t ≤ 2 * N - 4 + 1) (k x) : stAt N a n t k = x ↔ (if t % 2 = 0 then 2 * a + 1 + 2 * k else 2 * (a + 1 + n - k)) = co1 x ∧ (t + 1) / 2 = co2 x :=
    ⟨by rintro rfl; exact (co_at (by lia) (by omega)).imp .symm .symm, fun h => by rw [stAt, h.1, h.2, at_co]⟩
  let b : Band (Site N) n (2 * N - 4) := ⟨stAt N a n, fun {t u k l} ht hu => by
    --> t u : ℕ;  k l : Fin (n + 1);  ht : t ≤ 2 * N - 4 + 1;  hu : u ≤ 2 * N - 4 + 1
    --> ⊢ stAt N a n t k = stAt N a n u l ↔ t = u ∧ k = l
    have := (e u hu l _).1 rfl
    --> this : (if u % 2 = 0 then 2 * a + 1 + 2 * ↑l else 2 * (a + 1 + n - ↑l)) = co1 (stAt N a n u l) ∧ (u + 1) / 2 = co2 (stAt N a n u l)
    rw [e t ht, ← this.1, ← this.2, Fin.ext_iff]; have := k.2; have := l.2; split_ifs <;> omega, fun {t} k ht => by
    --> t : ℕ;  k : Fin n;  ht : t < 2 * N - 4
    --> ⊢ ∃ e, ∀ (j : Fin 4), nb (stAt N a n (t + 1) k.succ) (e j) = ![stAt N a n t k.succ.rev, stAt N a n (t + 1 + 1) k.succ.rev, stAt N a n t k.rev.succ, stAt N a n (t + 1 + 1) k.rev.succ] j
    have := k.2
    --> this : ↑k < n
    clear e
    obtain ⟨m, rfl | rfl⟩ := t.even_or_odd'
    --> m : ℕ;  ht : 2 * m < 2 * N - 4
    --> ⊢ ∃ e, ∀ (j : Fin 4), nb (stAt N a n (2 * m + 1) k.succ) (e j) = ![stAt N a n (2 * m) k.succ.rev, stAt N a n (2 * m + 1 + 1) k.succ.rev, stAt N a n (2 * m) k.rev.succ, stAt N a n (2 * m + 1 + 1) k.rev.succ] j
    on_goal 1 => use (Equiv.swap 0 2).trans (.swap 1 3)
    on_goal 2 => use 1
    --> ⊢ ∀ (j : Fin 4), nb (stAt N a n (2 * m + 1) k.succ) ((Equiv.trans (Equiv.swap 0 2) (Equiv.swap 1 3)) j) = …
    all_goals
      intro j; rw [stAt, nb_at _ _ _ (by lia) (by omega)]
      fin_cases j <;> refine congrArg₂ at2 ?_ ?_ <;> simp [nu, ni, Equiv.swap_apply_def] <;> lia⟩
  rw [← sum_congr rfl fun t ht => b.row_mean (mem_range.1 ht), sum_range_sub' fun t => 𝔼 h, (frozen h (b.Rest t n) : ℝ)]
  --> ⊢ … = 𝔼 h, ↑(frozen h (b.Rest 0 n)) - 𝔼 h, ↑(frozen h (b.Rest (2 * N - 4) n))
  refine congrArg₂ (Ef · - Ef ·) ?_ ?_ <;> ext x <;> simp only [Band.Rest, (Fin.is_lt _).not_ge, and_false, or_false]
  --> x : Site N  ⊢ True ↔ ∀ (u : ℕ) (j : Fin n), u < 0 → b.st (u + 1) j.succ ≠ x
  · simp
  --> x : Site N
  --> ⊢ Out (2 * (a + 1)) (2 * (a + 1 + n)) x ↔ ∀ (u : ℕ) (j : Fin n), u < 2 * N - 4 → b.st (u + 1) j.succ ≠ x
  simp +contextual (disch := omega) only [b, Ne, e, Out, Fin.val_succ]
  --> ⊢ co1 x < 2 * (a + 1) ∨ 2 * (a + 1 + n) ≤ co1 x ∨ co2 x = 0 ∨ co2 x + 1 = N ↔ ∀ (u : ℕ) (j : Fin n), u < 2 * N - 4 → ¬((if (u + 1) % 2 = 0 then 2 * a + 1 + 2 * (↑j + 1) else 2 * (a + 1 + n - (↑j + 1))) = co1 x ∧ (u + 1 + 1) / 2 = co2 x)
  clear b e
  refine ⟨fun h u j _ => by have := j.2; split_ifs <;> omega, fun h => by_contra fun k => ?_⟩
  --> h : ∀ (u : ℕ) (j : Fin n), u < 2 * N - 4 → ¬((if (u + 1) % 2 = 0 then 2 * a + 1 + 2 * (↑j + 1) else 2 * (a + 1 + n - (↑j + 1))) = co1 x ∧ (u + 1 + 1) / 2 = co2 x)
  --> k : ¬(co1 x < 2 * (a + 1) ∨ 2 * (a + 1 + n) ≤ co1 x ∨ co2 x = 0 ∨ co2 x + 1 = N)  ⊢ False
  have : co2 x < N := Fin.is_lt _
  exact h (2 * co2 x + co1 x % 2 - 2) ⟨if co1 x % 2 = 0 then a + n - co1 x / 2 else co1 x / 2 - a - 1, by lia⟩ (by omega) (by dsimp; /-> ⊢ (if (2 * co2 x + co1 x % 2 - 2 + 1) % 2 = 0 then 2 * a + 1 + 2 * ((if co1 x % 2 = 0 then a + n - co1 x / 2 else co1 x / 2 - a - 1) + 1) else 2 * (a + 1 + n - ((if co1 x % 2 = 0 then a + n - co1 x / 2 else co1 x / 2 - a - 1) + 1))) = co1 x ∧ (2 * co2 x + co1 x % 2 - 2 + 1 + 1) / 2 = co2 x -/ lia)

lemma strip_energy [Fact Facts] (a) (hn : a + n < 40) {e r C} (hr : 0 ≤ r) (h : ∀ T : ℕ, ∑ t ∈ range T, |saving n t / 2 - e| ≤ C + T * r) :
    StripEnergy (2 * (a + 1)) (2 * (a + 1 + n)) e r := by
  refine ⟨2 * C + 8 * |e|, fun N B => ?_⟩
  --> N : ℕ;  B : Big N
  --> ⊢ |(Ef fun x => True) - Ef (Out (2 * (a + 1)) (2 * (a + 1 + n))) - 4 * ↑N * e| ≤ 2 * C + 8 * |e| + 4 * ↑N * r
  have k := h (2 * N - 4 + 1)
  --> k : ∑ t ∈ range (2 * N - 4 + 1), |saving n t / 2 - e| ≤ C + ↑(2 * N - 4 + 1) * r
  grw [sum_range_succ', ← abs_sum_le_sum_abs, ← abs_nonneg (saving n 0 / 2 - e), sum_sub_distrib, ← sum_div, ← strip_sum N a hn] at k
  --> k : |((Ef fun x => True) - Ef (Out (2 * (a + 1)) (2 * (a + 1 + n)))) / 2 - ∑ x ∈ range (2 * N - 4), e| + 0 ≤ C + ↑(2 * N - 4 + 1) * r
  simp [abs_le, Nat.cast_sub (show 4 ≤ 2 * N by have := B.1; omega)] at k
  --> k : -((2 * ↑N - 4 + 1) * r) ≤ … - (2 * ↑N - 4) * e + C ∧ ((Ef fun x => True) - Ef (Out (2 * (a + 1)) (2 * (a + 1 + n)))) / 2 ≤ C + (2 * ↑N - 4 + 1) * r + (2 * ↑N - 4) * e
  exact abs_le.2 ⟨by linarith [k.1, le_abs_self e], by linarith [k.2, neg_abs_le e]⟩

end RF
end
end

section -- R.Kron

/-! Operators on a row, built one site at a time. -/
noncomputable section
namespace RF
set_option maxHeartbeats 400000
set_option autoImplicit false
open Finset Numerics Matrix Kronecker

abbrev M1 := Matrix P P ℝ
abbrev Mat (n : ℕ) := Matrix (Fin n → P) (Fin n → P) ℝ
abbrev Vec (n : ℕ) := (Fin n → P) → ℝ
variable {n : ℕ} {α β ι : Type} [Fintype α] [Fintype β] [Fintype ι]

lemma sum_snoc {M} [AddCommMonoid M] (f : (Fin (n + 1) → P) → M) : ∑ s, f s = ∑ s, ∑ a, f (Fin.snoc s a) := by
  rw [← (Fin.snocEquiv _).sum_comp, Fintype.sum_prod_type_right]; /-> ⊢ ∑ y, ∑ x, f ((Fin.snocEquiv fun i => P) (x, y)) = ∑ s, ∑ a, f (Fin.snoc s a) -/ rfl

def kr : Mat n →ₗ[ℝ] M1 →ₗ[ℝ] Mat (n + 1) := by
  refine .mk₂ ℝ (fun X u => of fun t s => X (Fin.init t) (Fin.init s) * u (t (.last n)) (s (.last n))) ?_ ?_ ?_ ?_ <;> intros <;> ext <;> simp <;> ring
def kv : Vec n →ₗ[ℝ] (P → ℝ) →ₗ[ℝ] Vec (n + 1) := by
  refine .mk₂ ℝ (fun X u t => X (Fin.init t) * u (t (.last n))) ?_ ?_ ?_ ?_ <;> intros <;> ext <;> simp <;> ring

section
variable (X Y : Mat n) (u v : M1) (x y : Vec n) (a b : P → ℝ)
lemma kr_apply (t s) : kr X u t s = X (Fin.init t) (Fin.init s) * u (t (.last n)) (s (.last n)) := rfl
lemma kv_apply (t) : kv x a t = x (Fin.init t) * a (t (.last n)) := rfl
@[simp] lemma kr_mul : kr X u * kr Y v = kr (X * Y) (u * v) := by
  ext; simp only [mul_apply, kr_apply, sum_snoc, Fin.init_snoc, Fin.snoc_last]; /-> i✝ j✝ : Fin (n + 1) → P  ⊢ ∑ x, ∑ x_1, X (Fin.init i✝) x * u (i✝ (Fin.last n)) x_1 * (Y x (Fin.init j✝) * v x_1 (j✝ (Fin.last n))) = (∑ j, X (Fin.init i✝) j * Y j (Fin.init j✝)) * ∑ j, u (i✝ (Fin.last n)) j * v j (j✝ (Fin.last n)) -/ sums 1 0
@[simp] lemma kr_kv : kr X u *ᵥ kv x a = kv (X *ᵥ x) (u *ᵥ a) := by
  ext; simp only [mulVec, dotProduct, kr_apply, kv_apply, sum_snoc, Fin.init_snoc, Fin.snoc_last]; /-> x✝ : Fin (n + 1) → P  ⊢ ∑ x_1, ∑ x_2, X (Fin.init x✝) x_1 * u (x✝ (Fin.last n)) x_2 * (x x_1 * a x_2) = (∑ x_1, X (Fin.init x✝) x_1 * x x_1) * ∑ x, u (x✝ (Fin.last n)) x * a x -/ sums 1 0
@[simp] lemma kv_dot : kv x a ⬝ᵥ kv y b = (x ⬝ᵥ y) * (a ⬝ᵥ b) := by
  simp only [dotProduct, kv_apply, sum_snoc, Fin.init_snoc, Fin.snoc_last]; /-> ⊢ ∑ x_1, ∑ x_2, x x_1 * a x_2 * (y x_1 * b x_2) = (∑ i, x i * y i) * ∑ i, a i * b i -/ sums 1 0
@[simp] lemma kr_tr : (kr X u)ᵀ = kr Xᵀ uᵀ := rfl
end

def pk (u : Fin n → Matrix ι ι ℝ) : Matrix (Fin n → ι) (Fin n → ι) ℝ := of fun t s => ∏ k, u k (t k) (s k)
def tp (n : ℕ) (u : Matrix ι ι ℝ) := pk fun _ : Fin n => u

lemma pk_mul (u v : Fin n → M1) : pk u * pk v = pk fun k => u k * v k := by ext; /-> i✝ j✝ : Fin n → P  ⊢ (pk u * pk v) i✝ j✝ = pk (fun k => u k * v k) i✝ j✝ -/ simp [pk, mul_apply, Fintype.prod_sum, prod_mul_distrib]
lemma pk_succ (u : Fin (n + 1) → M1) : pk u = kr (pk fun k : Fin n => u k.castSucc) (u (.last n)) := by ext; /-> i✝ j✝ : Fin (n + 1) → P  ⊢ pk u i✝ j✝ = (kr (pk fun k => u k.castSucc)) (u (Fin.last n)) i✝ j✝ -/ exact Fin.prod_univ_castSucc _
lemma tp_mul (u v : M1) : tp n u * tp n v = tp n (u * v) := pk_mul ..
lemma tp_succ (u : M1) : tp (n + 1) u = kr (tp n u) u := pk_succ _
@[simp] lemma tp_tr (u : M1) : (tp n u)ᵀ = tp n uᵀ := rfl
@[simp] lemma tp_one : tp n (1 : M1) = 1 := by ext; /-> i✝ j✝ : Fin n → P  ⊢ tp n 1 i✝ j✝ = 1 i✝ j✝ -/ simp [tp, pk, one_apply, prod_boole, funext_iff]
@[simp] lemma tp_zero (u : M1) : tp 0 u = 1 := tp_one
lemma kr_one : kr (1 : Mat n) 1 = 1 := by rw [← tp_one, ← tp_succ, tp_one]

lemma psd_eq {A B : Matrix α α ℝ} (h : A.PosSemidef) (e : B = A) : B.PosSemidef := e ▸ h
lemma tp_psd {u : Matrix ι ι ℝ} (h : u.PosSemidef) : (tp n u).PosSemidef := by
  induction n with
  --> ⊢ (tp 0 u).PosSemidef
  | zero => exact (PosSemidef.one (n := Unit) (R := ℝ)).submatrix fun _ => ()
  --> ih : (tp n u).PosSemidef  ⊢ (tp (n + 1) u).PosSemidef
  | succ n ih => exact psd_eq ((ih.kronecker h).submatrix fun s : Fin (n + 1) → ι => (Fin.init s, s (.last n))) (by ext; /-> i✝ j✝ : Fin (n + 1) → ι  ⊢ tp (n + 1) u i✝ j✝ = (kroneckerMap (fun x1 x2 => x1 * x2) (tp n u) u).submatrix (fun s => (Fin.init s, s (Fin.last n))) (fun s => (Fin.init s, s (Fin.last n))) i✝ j✝ -/ exact Fin.prod_univ_castSucc _)
lemma kr_psd {X : Mat n} {u : M1} (a : X.PosSemidef) (b : u.PosSemidef) : (kr X u).PosSemidef :=
  (a.kronecker b).submatrix fun s : Fin (n + 1) → P => (Fin.init s, s (.last n))
lemma psd_conj {A : Matrix α α ℝ} (h : A.PosSemidef) (X : Matrix α β ℝ) : (Xᵀ * A * X).PosSemidef := h.conjTranspose_mul_mul_same X

def qf (A : Matrix α α ℝ) (x : α → ℝ) := x ⬝ᵥ A *ᵥ x
lemma qf_nonneg {A : Matrix α α ℝ} (h : A.PosSemidef) (x) : 0 ≤ qf A x := h.dotProduct_mulVec_nonneg x
lemma dot_tr (X : Matrix α β ℝ) (x y) : X *ᵥ x ⬝ᵥ y = x ⬝ᵥ Xᵀ *ᵥ y := by rw [dotProduct_mulVec, vecMul_transpose]
lemma qf_mul (A : Matrix α α ℝ) (X : Matrix α β ℝ) (x) : qf A (X *ᵥ x) = qf (Xᵀ * A * X) x := by simp [qf, dot_tr, Matrix.mul_assoc]

lemma of_psd {m} {A : Matrix α α ℝ} (e : Fin n ≃ α) (s : Aᵀ = A) (h : psd n m) (k : ∀ i j : Fin n, m i j = A (e i) (e j)) : A.PosSemidef := by
  refine .of_dotProduct_mulVec_nonneg s fun x => (h (Function.extend Fin.val (x ∘ e) 0)).trans_eq ?_
  --> x : α → ℝ
  --> ⊢ ∑ i ∈ range n, ∑ j ∈ range n, Function.extend Fin.val (x ∘ ⇑e) 0 i * m i j * Function.extend Fin.val (x ∘ ⇑e) 0 j = star x ⬝ᵥ A *ᵥ x
  simp [sum_range, k, Fin.val_injective, dotProduct, mulVec, ← e.sum_comp, Finset.mul_sum, mul_assoc]

def Dom (A X B : Matrix α α ℝ) : Prop := PosSemidef <| of fun i j : Fin 2 × α =>
  if i.1.1 = 0 then (if j.1.1 = 0 then A i.2 j.2 else X i.2 j.2) else if j.1.1 = 0 then X j.2 i.2 else B i.2 j.2

lemma Dom.of_psd {A X B : M1} {m} (a : Aᵀ = A) (b : Bᵀ = B) (h : psd (2 * 34) m) (k : ∀ i j : Fin (2 * 34), m i j =
    if i.divNat.1 = 0 then (if j.divNat.1 = 0 then A i.modNat j.modNat else X i.modNat j.modNat) else
    if j.divNat.1 = 0 then X j.modNat i.modNat else B i.modNat j.modNat) : Dom A X B :=
  RF.of_psd finProdFinEquiv.symm (by ext; simp only [transpose_apply, of_apply]; split_ifs; exacts [IsSymm.apply a .., rfl, rfl, IsSymm.apply b ..]) h k

lemma Dom.pow {A X B : M1} (h : Dom A X B) (n) : Dom (tp n A) (tp n X) (tp n B) := by
  refine psd_eq ((tp_psd h).submatrix fun (s : Fin 2 × (Fin n → P)) k => (s.1, s.2 k)) ?_
  --> ⊢ (of fun i j => if ↑i.1 = 0 then if ↑j.1 = 0 then tp n A i.2 j.2 else tp n X i.2 j.2 else if ↑j.1 = 0 then tp n X j.2 i.2 else tp n B i.2 j.2) = (tp n (of fun i j => if ↑i.1 = 0 then if ↑j.1 = 0 then A i.2 j.2 else X i.2 j.2 else if ↑j.1 = 0 then X j.2 i.2 else B i.2 j.2)).submatrix (fun s k => (s.1, s.2 k)) fun s k => (s.1, s.2 k)
  ext; /-> i✝ j✝ : Fin 2 × (Fin n → P)  ⊢ of (fun i j => …) i✝ j✝ = … (fun s k => (s.1, s.2 k)) (fun s k => (s.1, s.2 k)) i✝ j✝ -/ simp [tp, pk]

section
variable {A X B : Matrix α α ℝ} (h : Dom A X B)
include h
lemma Dom.left : A.PosSemidef := PosSemidef.submatrix h (0, ·)
lemma Dom.right : B.PosSemidef := PosSemidef.submatrix h (1, ·)
lemma Dom.quad (x y) (t : ℝ) : 0 ≤ qf A x * (t * t) + 2 * (x ⬝ᵥ X *ᵥ y) * t + qf B y := by
  have := qf_nonneg h fun i => ![t • x, y] i.1 i.2
  --> this : 0 ≤ qf (of fun i j => if ↑i.1 = 0 then if ↑j.1 = 0 then A i.2 j.2 else X i.2 j.2 else if ↑j.1 = 0 then X j.2 i.2 else B i.2 j.2) fun i => ![t • x, y] i.1 i.2
  have e : 0 ≤ (t • x) ⬝ᵥ (A *ᵥ (t • x) + X *ᵥ y) + y ⬝ᵥ (Xᵀ *ᵥ (t • x) + B *ᵥ y) := by simpa [qf, dotProduct, mulVec, Fintype.sum_prod_type] using this
  simp [mulVec_smul, ← dot_tr, dotProduct_comm _ x] at e
  --> e : 0 ≤ t * (t * x ⬝ᵥ A *ᵥ x) + t * x ⬝ᵥ X *ᵥ y + (t * x ⬝ᵥ X *ᵥ y + y ⬝ᵥ B *ᵥ y)
  unfold qf; /-> ⊢ 0 ≤ x ⬝ᵥ A *ᵥ x * (t * t) + 2 * x ⬝ᵥ X *ᵥ y * t + y ⬝ᵥ B *ᵥ y -/ linarith
lemma Dom.sq (x y) : (x ⬝ᵥ X *ᵥ y) ^ 2 ≤ qf A x * qf B y := by have := discrim_le_zero (h.quad x y); rw [discrim] at this; /-> this : (2 * x ⬝ᵥ X *ᵥ y) ^ 2 - 4 * qf A x * qf B y ≤ 0 -/ linarith
end
lemma Dom.le {A X : Matrix α α ℝ} (h : Dom A X A) (x) : qf X x ≤ qf A x := by rw [qf]; /-> ⊢ x ⬝ᵥ X *ᵥ x ≤ qf A x -/ linarith [h.quad x x (-1)]

def Rv (n : ℕ) : Mat n := of fun t s => if mir Ts t = s then 1 else 0
def Qn (n : ℕ) (p q : M1) : Mat n := ∑ k, pk fun j => if j < k then 1 else if j = k then q else p

lemma Qn_succ (p q) : Qn (n + 1) p q = kr (Qn n p q) p + kr 1 q := by
  simp [Qn, Fin.sum_univ_castSucc, pk_succ, (Fin.le_last _).not_gt, (Fin.castSucc_ne_last _).symm, ← tp.eq_1]
@[simp] lemma Qn_zero (p q) : Qn 0 p q = 0 := rfl

def Lad (U : α → α → M1) (l : α → ℝ) : (n : ℕ) → α → Mat n
  | 0, f => l f • 1
  | n + 1, f => ∑ e, kr (Lad U l n e) (U e f)

lemma Lad_apply [DecidableEq α] (U : α → α → M1) (l f t s) : Lad U l n f t s = (l ᵥ* chain fun k => of fun e f => U e f (t k) (s k)) f := by
  induction n generalizing f with
  --> t s : Fin 0 → P  ⊢ Lad U l 0 f t s = (l ᵥ* chain fun k => of fun e f => U e f (t k) (s k)) f
  | zero => simp [Lad, Subsingleton.elim t s]
  --> ih : ∀ (f : α) (t s : Fin n → P), Lad U l n f t s = (l ᵥ* chain fun k => of fun e f => U e f (t k) (s k)) f
  --> t s : Fin (n + 1) → P
  --> ⊢ Lad U l (n + 1) f t s = (l ᵥ* chain fun k => of fun e f => U e f (t k) (s k)) f
  | succ n ih => simp only [Lad, chain_last, ← vecMul_vecMul, Matrix.sum_apply, kr_apply, ih]; /-> ⊢ ∑ c, (l ᵥ* chain fun k => of fun e f => U e f (Fin.init t k) (Fin.init s k)) c * U c f (t (Fin.last n)) (s (Fin.last n)) = ((l ᵥ* chain fun k => of fun e f => U e f (t k.castSucc) (s k.castSucc)) ᵥ* of fun e f => U e f (t (Fin.last n)) (s (Fin.last n))) f -/ rfl

lemma Lad_gauge {U : α → α → M1} {V : β → β → M1} (X : α → β → ℝ) (h : ∀ e f, ∑ g, X g f • U e g = ∑ g, X e g • V g f) (l f) :
    Lad V (fun f => ∑ e, l e * X e f) n f = ∑ e, X e f • Lad U l n e := by
  induction n generalizing f with
  --> ⊢ Lad V (fun f => ∑ e, l e * X e f) 0 f = ∑ e, X e f • Lad U l 0 e
  | zero => simp [Lad, sum_smul, smul_smul, mul_comm]
  | succ n ih =>
    --> ih : ∀ (f : β), Lad V (fun f => ∑ e, l e * X e f) n f = ∑ e, X e f • Lad U l n e
    --> ⊢ Lad V (fun f => ∑ e, l e * X e f) (n + 1) f = ∑ e, X e f • Lad U l (n + 1) e
    simp [Lad, ih, smul_sum]
    --> ⊢ ∑ x, ∑ x_1, X x_1 x • (kr (Lad U l n x_1)) (V x f) = ∑ e, ∑ x, X e f • (kr (Lad U l n x)) (U x e)
    rw [sum_comm, eq_comm, sum_comm]
    --> ⊢ ∑ y, ∑ x, X x f • (kr (Lad U l n y)) (U y x) = ∑ y, ∑ x, X y x • (kr (Lad U l n y)) (V x f)
    exact sum_congr rfl fun e _ => by simpa using congrArg (kr (Lad U l n e)) (h e f)

lemma Lad_mul (U : α → α → M1) (V : β → β → M1) (l m e f) :
    Lad U l n e * Lad V m n f = Lad (fun a b : α × β => U a.1 b.1 * V a.2 b.2) (fun a => l a.1 * m a.2) n (e, f) := by
  induction n generalizing e f <;> simp [Lad, smul_smul, mul_comm (m f), sum_mul_sum, Fintype.sum_prod_type, *]
lemma Lad_left (U : α → α → M1) (a : M1) (l f) : tp n a * Lad U l n f = Lad (a * U · ·) l n f := by
  induction n generalizing f <;> simp [Lad, tp_succ, Finset.mul_sum, *]
lemma Lad_right (U : α → α → M1) (a : M1) (l f) : Lad U l n f * tp n a = Lad (U · · * a) l n f := by
  induction n generalizing f <;> simp [Lad, tp_succ, Finset.sum_mul, *]
lemma Lad_tr (U : α → α → M1) (l f) : (Lad U l n f)ᵀ = Lad (fun e f => (U e f)ᵀ) l n f := by
  induction n generalizing f <;> simp [Lad, transpose_sum, *]

lemma Lad_susy {U : α → α → M1} {p q : M1} {c : α → ℝ} {z : α → α → ℝ} {l : α → ℝ} (h : ∀ e f, c e • (p * U e f) = c f • (U e f * p))
    (k : ∀ e f, ∑ g, z e g • (p * U g f) + q * U e f = c f • (U e f * q) + ∑ g, z g f • U e g) (hl : ∀ f, ∑ e, z e f * l e = 0) (f) :
    Qn n p q * Lad U l n f = c f • (Lad U l n f * Qn n p q) + ∑ e, z e f • Lad U l n e := by
  induction n generalizing f with
  --> ⊢ Qn 0 p q * Lad U l 0 f = c f • (Lad U l 0 f * Qn 0 p q) + ∑ e, z e f • Lad U l 0 e
  | zero => simp [Lad, smul_smul, ← sum_smul, hl]
  | succ n ih =>
    --> ih : ∀ (f : α), Qn n p q * Lad U l n f = c f • (Lad U l n f * Qn n p q) + ∑ e, z e f • Lad U l n e
    --> ⊢ Qn (n + 1) p q * Lad U l (n + 1) f = c f • (Lad U l (n + 1) f * Qn (n + 1) p q) + ∑ e, z e f • Lad U l (n + 1) e
    have a := Fintype.sum_congr _ _ fun e => congrArg₂ (kr (Lad U l n e * Qn n p q) · + kr (Lad U l n e) ·) (h e f) (k e f)
    --> a : ∑ a, ((kr (Lad U l n a * Qn n p q)) (c a • (p * U a f)) + (kr (Lad U l n a)) (∑ g, z a g • (p * U g f) + q * U a f)) = ∑ a, ((kr (Lad U l n a * Qn n p q)) (c f • (U a f * p)) + (kr (Lad U l n a)) (c f • (U a f * q) + ∑ g, z g f • U a g))
    simp [Lad, Qn_succ, Finset.mul_sum, Finset.sum_mul, add_mul, mul_add, ih, sum_add_distrib, smul_sum, add_assoc] at a ⊢
    --> a : ∑ x, c x • (kr (Lad U l n x * Qn n p q)) (p * U x f) + (∑ x, ∑ x_1, z x x_1 • (kr (Lad U l n x)) (p * U x_1 f) + ∑ x, (kr (Lad U l n x)) (q * U x f)) = ∑ x, c f • (kr (Lad U l n x * Qn n p q)) (U x f * p) + (∑ x, c f • (kr (Lad U l n x)) (U x f * q) + ∑ x, ∑ x_1, z x_1 f • (kr (Lad U l n x)) (U x x_1))
    --> ⊢ ∑ x, c x • (kr (Lad U l n x * Qn n p q)) (p * U x f) + (∑ x, ∑ x_1, z x_1 x • (kr (Lad U l n x_1)) (p * U x f) + ∑ x, (kr (Lad U l n x)) (q * U x f)) = ∑ x, c f • (kr (Lad U l n x * Qn n p q)) (U x f * p) + (∑ x, c f • (kr (Lad U l n x)) (U x f * q) + ∑ e, ∑ x, z e f • (kr (Lad U l n x)) (U x e))
    rw [sum_comm, a, sum_comm]

lemma Rv_mul (X : Mat n) (t s) : (Rv n * X) t s = X (mir Ts t) s := by simp [Rv, mul_apply]
lemma Rv_vec (x : Vec n) (t) : (Rv n *ᵥ x) t = x (mir Ts t) := by simp [Rv, mulVec, dotProduct]
variable [F : Fact Facts]
lemma Rv_tr : (Rv n)ᵀ = Rv n := by ext; /-> i✝ j✝ : Fin n → P  ⊢ (Rv n)ᵀ i✝ j✝ = Rv n i✝ j✝ -/ exact if_congr ((mir_mir Ts_inv).eq_iff.trans eq_comm) rfl rfl
lemma mul_Rv (X : Mat n) (t s) : (X * Rv n) t s = X t (mir Ts s) := by simp [Rv, mul_apply, (mir_mir Ts_inv).eq_iff]
lemma Rv_Rv : Rv n * Rv n = 1 := by ext; rw [Rv_mul]; /-> i✝ j✝ : Fin n → P  ⊢ Rv n (mir Ts i✝) j✝ = 1 i✝ j✝ -/ simp [Rv, mir_mir Ts_inv _, one_apply]

end RF
end
end

section -- R.Site

/-! Written by gen/spec.py. -/
noncomputable section
namespace RF
open Matrix Numerics
def mP : M1 := of fun i j => sitem 0 i j
def mT : M1 := of fun i j => sitem 1 i j
def mF : M1 := of fun i j => sitem 2 i j
def mJ : M1 := of fun i j => sitem 3 i j
def mq0 : M1 := of fun i j => sitem 4 i j
def mq1 : M1 := of fun i j => sitem 5 i j
def mh0 : M1 := of fun i j => sitem 6 i j
def mh1 : M1 := of fun i j => sitem 7 i j
def mG : M1 := of fun i j => sitem 8 i j
def mPi : M1 := of fun i j => sitem 9 i j
def mKd : M1 := of fun i j => sitem 10 i j
def mg : M1 := of fun i j => sitem 11 i j
def mA : M1 := of fun i j => sitem 12 i j
def mK : M1 := of fun i j => sitem 13 i j
def mC : M1 := of fun i j => sitem 14 i j
def mW : M1 := of fun i j => sitem 15 i j
def mE : M1 := of fun i j => sitem 16 i j
def mdl : M1 := of fun i j => sitem 17 i j
def mmu : M1 := of fun i j => sitem 18 i j
def mB : M1 := of fun i j => sitem 19 i j
def mGW : M1 := of fun i j => GW i j
def mS : M1 := of fun i j => S i j
def mGK : M1 := of fun i j => GK i j
def mEE : M1 := of fun i j => EE i j
def mM : M1 := of fun i j => M i j
def mEP : M1 := of fun i j => EP i j
def mGh0 : M1 := of fun i j => Gh0 i j
def mGh1 : M1 := of fun i j => Gh1 i j
def mL0 : M1 := of fun i j => L0 i j
def mL1 : M1 := of fun i j => L1 i j
def mL2 : M1 := of fun i j => L2 i j
def mS0 : M1 := of fun i j => S0 i j
def mS1 : M1 := of fun i j => S1 i j
def mS2 : M1 := of fun i j => S2 i j
def mR0 : M1 := of fun i j => R0 i j
def mR1 : M1 := of fun i j => R1 i j
def mR2 : M1 := of fun i j => R2 i j
def mgg : M1 := of fun i j => gg i j
def mJP : M1 := of fun i j => JP i j
variable [F : Fact Facts]
lemma e_PP : (mP * mP) = (1 : M1) := by
  ext i j; have h := f_mPP F.out i i.2 j j.2; (try simp only [mul0, mul1, Finset.sum_range, eye_eq] at h); /-> i j : P;  h : ∑ i_1, sitem 0 ↑i ↑i_1 * sitem 0 ↑i_1 ↑j = if i = j then 1 else 0  ⊢ (mP * mP) i j = 1 i j -/ exact h
lemma e_Pt : mPᵀ = mP := by
  ext i j; have h := f_mPt F.out i i.2 j j.2; (try simp only [mul0, mul1, Finset.sum_range, eye_eq] at h); /-> i j : P;  h : sitem 0 ↑j ↑i = sitem 0 ↑i ↑j  ⊢ mPᵀ i j = mP i j -/ exact h
lemma e_Tt : mTᵀ = mT := by
  ext i j; have h := f_mTt F.out i i.2 j j.2; (try simp only [mul0, mul1, Finset.sum_range, eye_eq] at h); /-> i j : P;  h : sitem 1 ↑j ↑i = sitem 1 ↑i ↑j  ⊢ mTᵀ i j = mT i j -/ exact h
lemma e_TP : (mT * mP) = (mP * mT) := by
  ext i j; have h := f_mTP F.out i i.2 j j.2; (try simp only [mul0, mul1, Finset.sum_range, eye_eq] at h); /-> i j : P;  h : ∑ i_1, sitem 1 ↑i ↑i_1 * sitem 0 ↑i_1 ↑j = ∑ i_1, sitem 0 ↑i ↑i_1 * sitem 1 ↑i_1 ↑j  ⊢ (mT * mP) i j = (mP * mT) i j -/ exact h
lemma e_TF : (mT * mF) = ((mP * mF) * mT) := by
  ext i j; have h := f_mTF F.out i i.2 j j.2; (try simp only [mul0, mul1, Finset.sum_range, eye_eq] at h); /-> i j : P;  h : ∑ i_1, sitem 1 ↑i ↑i_1 * sitem 2 ↑i_1 ↑j = ∑ i_1, (∑ i_2, sitem 0 ↑i ↑i_2 * sitem 2 ↑i_2 ↑i_1) * sitem 1 ↑i_1 ↑j  ⊢ (mT * mF) i j = (mP * mF * mT) i j -/ exact h
lemma e_TJ : (mT * mJ) = ((mJ * mP) * mT) := by
  ext i j; have h := f_mTJ F.out i i.2 j j.2; (try simp only [mul0, mul1, Finset.sum_range, eye_eq] at h); /-> i j : P;  h : ∑ i_1, sitem 1 ↑i ↑i_1 * sitem 3 ↑i_1 ↑j = ∑ i_1, (∑ i_2, sitem 3 ↑i ↑i_2 * sitem 0 ↑i_2 ↑i_1) * sitem 1 ↑i_1 ↑j  ⊢ (mT * mJ) i j = (mJ * mP * mT) i j -/ exact h
lemma e_TG : (mT * mG) = (mG * mT) := by
  ext i j; have h := f_mTG F.out i i.2 j j.2; (try simp only [mul0, mul1, Finset.sum_range, eye_eq] at h); /-> i j : P;  h : ∑ i_1, sitem 1 ↑i ↑i_1 * sitem 8 ↑i_1 ↑j = ∑ i_1, sitem 8 ↑i ↑i_1 * sitem 1 ↑i_1 ↑j  ⊢ (mT * mG) i j = (mG * mT) i j -/ exact h
lemma e_Jt : mJᵀ = mJ := by
  ext i j; have h := f_mJt F.out i i.2 j j.2; (try simp only [mul0, mul1, Finset.sum_range, eye_eq] at h); /-> i j : P;  h : sitem 3 ↑j ↑i = sitem 3 ↑i ↑j  ⊢ mJᵀ i j = mJ i j -/ exact h
lemma e_JP : (mJ * mP) = (mP * mJ) := by
  ext i j; have h := f_mJP F.out i i.2 j j.2; (try simp only [mul0, mul1, Finset.sum_range, eye_eq] at h); /-> i j : P;  h : ∑ i_1, sitem 3 ↑i ↑i_1 * sitem 0 ↑i_1 ↑j = ∑ i_1, sitem 0 ↑i ↑i_1 * sitem 3 ↑i_1 ↑j  ⊢ (mJ * mP) i j = (mP * mJ) i j -/ exact h
lemma e_FF : (mF * mF) = mP := by
  ext i j; have h := f_mFF F.out i i.2 j j.2; (try simp only [mul0, mul1, Finset.sum_range, eye_eq] at h); /-> i j : P;  h : ∑ i_1, sitem 2 ↑i ↑i_1 * sitem 2 ↑i_1 ↑j = sitem 0 ↑i ↑j  ⊢ (mF * mF) i j = mP i j -/ exact h
lemma e_FJ : ((mFᵀ * mJ) * mF) = (mJ * mP) := by
  ext i j; have h := f_mFJ F.out i i.2 j j.2; (try simp only [mul0, mul1, Finset.sum_range, eye_eq] at h); /-> i j : P;  h : ∑ i_1, (∑ i_2, sitem 2 ↑i_2 ↑i * sitem 3 ↑i_2 ↑i_1) * sitem 2 ↑i_1 ↑j = ∑ i_1, sitem 3 ↑i ↑i_1 * sitem 0 ↑i_1 ↑j  ⊢ (mFᵀ * mJ * mF) i j = (mJ * mP) i j -/ exact h
lemma e_FG : ((mFᵀ * mG) * mF) = mG := by
  ext i j; have h := f_mFG F.out i i.2 j j.2; (try simp only [mul0, mul1, Finset.sum_range, eye_eq] at h); /-> i j : P;  h : ∑ i_1, (∑ i_2, sitem 2 ↑i_2 ↑i * sitem 8 ↑i_2 ↑i_1) * sitem 2 ↑i_1 ↑j = sitem 8 ↑i ↑j  ⊢ (mFᵀ * mG * mF) i j = mG i j -/ exact h
lemma e_Gt : mGᵀ = mG := by
  ext i j; have h := f_mGt F.out i i.2 j j.2; (try simp only [mul0, mul1, Finset.sum_range, eye_eq] at h); /-> i j : P;  h : sitem 8 ↑j ↑i = sitem 8 ↑i ↑j  ⊢ mGᵀ i j = mG i j -/ exact h
lemma e_At : mAᵀ = mA := by
  ext i j; have h := f_mAt F.out i i.2 j j.2; (try simp only [mul0, mul1, Finset.sum_range, eye_eq] at h); /-> i j : P;  h : sitem 12 ↑j ↑i = sitem 12 ↑i ↑j  ⊢ mAᵀ i j = mA i j -/ exact h
lemma e_Kt : mKᵀ = mK := by
  ext i j; have h := f_mKt F.out i i.2 j j.2; (try simp only [mul0, mul1, Finset.sum_range, eye_eq] at h); /-> i j : P;  h : sitem 13 ↑j ↑i = sitem 13 ↑i ↑j  ⊢ mKᵀ i j = mK i j -/ exact h
lemma e_Ct : mCᵀ = mC := by
  ext i j; have h := f_mCt F.out i i.2 j j.2; (try simp only [mul0, mul1, Finset.sum_range, eye_eq] at h); /-> i j : P;  h : sitem 14 ↑j ↑i = sitem 14 ↑i ↑j  ⊢ mCᵀ i j = mC i j -/ exact h
lemma e_TC : (mT * mC) = (mC * mT) := by
  ext i j; have h := f_mTC F.out i i.2 j j.2; (try simp only [mul0, mul1, Finset.sum_range, eye_eq] at h); /-> i j : P;  h : ∑ i_1, sitem 1 ↑i ↑i_1 * sitem 14 ↑i_1 ↑j = ∑ i_1, sitem 14 ↑i ↑i_1 * sitem 1 ↑i_1 ↑j  ⊢ (mT * mC) i j = (mC * mT) i j -/ exact h
lemma e_AP : (mA * mP) = (mP * mA) := by
  ext i j; have h := f_mAP F.out i i.2 j j.2; (try simp only [mul0, mul1, Finset.sum_range, eye_eq] at h); /-> i j : P;  h : ∑ i_1, sitem 12 ↑i ↑i_1 * sitem 0 ↑i_1 ↑j = ∑ i_1, sitem 0 ↑i ↑i_1 * sitem 12 ↑i_1 ↑j  ⊢ (mA * mP) i j = (mP * mA) i j -/ exact h
lemma e_qP0 : (mq0 * mP) = (-(mP * mq0)) := by
  ext i j; have h := f_mqP0 F.out i i.2 j j.2; (try simp only [mul0, mul1, Finset.sum_range, eye_eq] at h); /-> i j : P;  h : ∑ i_1, sitem 4 ↑i ↑i_1 * sitem 0 ↑i_1 ↑j = -∑ i_1, sitem 0 ↑i ↑i_1 * sitem 4 ↑i_1 ↑j  ⊢ (mq0 * mP) i j = (-(mP * mq0)) i j -/ exact h
lemma e_qP1 : (mq1 * mP) = (-(mP * mq1)) := …  -- left out, as it's much like another proof
lemma e_qq0 : (mq0 * mq0) = (0 : M1) := by
  ext i j; have h := f_mqq0 F.out i i.2 j j.2; (try simp only [mul0, mul1, Finset.sum_range, eye_eq] at h); /-> i j : P;  h : ∑ i_1, sitem 4 ↑i ↑i_1 * sitem 4 ↑i_1 ↑j = 0  ⊢ (mq0 * mq0) i j = 0 i j -/ exact h
lemma e_qq1 : (mq1 * mq1) = (0 : M1) := …  -- left out, as it's much like another proof
lemma e_qq : (mq1 * mq0) = (-(mq0 * mq1)) := by
  ext i j; have h := f_mqq F.out i i.2 j j.2; (try simp only [mul0, mul1, Finset.sum_range, eye_eq] at h); /-> i j : P;  h : ∑ i_1, sitem 5 ↑i ↑i_1 * sitem 4 ↑i_1 ↑j = -∑ i_1, sitem 4 ↑i ↑i_1 * sitem 5 ↑i_1 ↑j  ⊢ (mq1 * mq0) i j = (-(mq0 * mq1)) i j -/ exact h
lemma e_Tq0 : (mT * mq0) = ((mP * mq1) * mT) := by
  ext i j; have h := f_mTq0 F.out i i.2 j j.2; (try simp only [mul0, mul1, Finset.sum_range, eye_eq] at h); /-> i j : P;  h : ∑ i_1, sitem 1 ↑i ↑i_1 * sitem 4 ↑i_1 ↑j = ∑ i_1, (∑ i_2, sitem 0 ↑i ↑i_2 * sitem 5 ↑i_2 ↑i_1) * sitem 1 ↑i_1 ↑j  ⊢ (mT * mq0) i j = (mP * mq1 * mT) i j -/ exact h
lemma e_Tq1 : (mT * mq1) = ((mP * mq0) * mT) := …  -- left out, as it's much like another proof
lemma e_Jq0 : (mJ * mq0) = (mq1ᵀ * mJ) := by
  ext i j; have h := f_mJq0 F.out i i.2 j j.2; (try simp only [mul0, mul1, Finset.sum_range, eye_eq] at h); /-> i j : P;  h : ∑ i_1, sitem 3 ↑i ↑i_1 * sitem 4 ↑i_1 ↑j = ∑ i_1, sitem 5 ↑i_1 ↑i * sitem 3 ↑i_1 ↑j  ⊢ (mJ * mq0) i j = (mq1ᵀ * mJ) i j -/ exact h
lemma e_Jq1 : (mJ * mq1) = (mq0ᵀ * mJ) := …  -- left out, as it's much like another proof
lemma e_h0 : ((mq0 * mKd) - (mKd * mq0)) = mh0 := by
  ext i j; have h := f_mh0 F.out i i.2 j j.2; (try simp only [mul0, mul1, Finset.sum_range, eye_eq] at h); /-> i j : P;  h : ∑ i_1, sitem 4 ↑i ↑i_1 * sitem 10 ↑i_1 ↑j - ∑ i_1, sitem 10 ↑i ↑i_1 * sitem 4 ↑i_1 ↑j = sitem 6 ↑i ↑j  ⊢ (mq0 * mKd - mKd * mq0) i j = mh0 i j -/ exact h
lemma e_h1 : ((mq1 * mKd) - (mKd * mq1)) = mh1 := …  -- left out, as it's much like another proof
lemma e_qh : ((mq0 * mh1) + (mh1 * mq0)) = mW := by
  ext i j; have h := f_mqh F.out i i.2 j j.2; (try simp only [mul0, mul1, Finset.sum_range, eye_eq] at h); /-> i j : P;  h : ∑ i_1, sitem 4 ↑i ↑i_1 * sitem 7 ↑i_1 ↑j + ∑ i_1, sitem 7 ↑i ↑i_1 * sitem 4 ↑i_1 ↑j = sitem 15 ↑i ↑j  ⊢ (mq0 * mh1 + mh1 * mq0) i j = mW i j -/ exact h
lemma e_KdP : (mKd * mP) = (mP * mKd) := by
  ext i j; have h := f_mKdP F.out i i.2 j j.2; (try simp only [mul0, mul1, Finset.sum_range, eye_eq] at h); /-> i j : P;  h : ∑ i_1, sitem 10 ↑i ↑i_1 * sitem 0 ↑i_1 ↑j = ∑ i_1, sitem 0 ↑i ↑i_1 * sitem 10 ↑i_1 ↑j  ⊢ (mKd * mP) i j = (mP * mKd) i j -/ exact h
lemma e_hP0 : (mh0 * mP) = (-(mP * mh0)) := by
  ext i j; have h := f_mhP0 F.out i i.2 j j.2; (try simp only [mul0, mul1, Finset.sum_range, eye_eq] at h); /-> i j : P;  h : ∑ i_1, sitem 6 ↑i ↑i_1 * sitem 0 ↑i_1 ↑j = -∑ i_1, sitem 0 ↑i ↑i_1 * sitem 6 ↑i_1 ↑j  ⊢ (mh0 * mP) i j = (-(mP * mh0)) i j -/ exact h
lemma e_hP1 : (mh1 * mP) = (-(mP * mh1)) := …  -- left out, as it's much like another proof
lemma e_GP : (mG * mP) = (mP * mG) := by
  ext i j; have h := f_mGP F.out i i.2 j j.2; (try simp only [mul0, mul1, Finset.sum_range, eye_eq] at h); /-> i j : P;  h : ∑ i_1, sitem 8 ↑i ↑i_1 * sitem 0 ↑i_1 ↑j = ∑ i_1, sitem 0 ↑i ↑i_1 * sitem 8 ↑i_1 ↑j  ⊢ (mG * mP) i j = (mP * mG) i j -/ exact h
lemma e_Bt : mBᵀ = mB := by
  ext i j; have h := f_mBt F.out i i.2 j j.2; (try simp only [mul0, mul1, Finset.sum_range, eye_eq] at h); /-> i j : P;  h : sitem 19 ↑j ↑i = sitem 19 ↑i ↑j  ⊢ mBᵀ i j = mB i j -/ exact h
lemma e_TB : (mT * mB) = (mB * mT) := by
  ext i j; have h := f_mTB F.out i i.2 j j.2; (try simp only [mul0, mul1, Finset.sum_range, eye_eq] at h); /-> i j : P;  h : ∑ i_1, sitem 1 ↑i ↑i_1 * sitem 19 ↑i_1 ↑j = ∑ i_1, sitem 19 ↑i ↑i_1 * sitem 1 ↑i_1 ↑j  ⊢ (mT * mB) i j = (mB * mT) i j -/ exact h
lemma e_Piq0 : (mPi * mq0) = (0 : M1) := by
  ext i j; have h := f_mPiq0 F.out i i.2 j j.2; (try simp only [mul0, mul1, Finset.sum_range, eye_eq] at h); /-> i j : P;  h : ∑ i_1, sitem 9 ↑i ↑i_1 * sitem 4 ↑i_1 ↑j = 0  ⊢ (mPi * mq0) i j = 0 i j -/ exact h
lemma e_S2 : ((((1 : M1) - mPi)ᵀ * mR2) * ((1 : M1) - mPi)) = mS2 := by
  ext i j; have h := f_mS2 F.out i i.2 j j.2; (try simp only [mul0, mul1, Finset.sum_range, eye_eq] at h); /-> i j : P;  h : ∑ x, (∑ x_1, ((if x_1 = i then 1 else 0) - sitem 9 ↑x_1 ↑i) * R2 ↑x_1 ↑x) * ((if x = j then 1 else 0) - sitem 9 ↑x ↑j) = S2 ↑i ↑j  ⊢ ((1 - mPi)ᵀ * mR2 * (1 - mPi)) i j = mS2 i j -/ exact h
lemma e_S0 : ((((1 : M1) - mPi)ᵀ * mR0) * ((1 : M1) - mPi)) = mS0 := …  -- left out, as it's much like another proof
lemma e_S1 : ((((1 : M1) - mPi)ᵀ * mR1) * ((1 : M1) - mPi)) = mS1 := …  -- left out, as it's much like another proof
lemma t_R0 : mR0ᵀ = mR0 := Matrix.ext fun i j => (f_R0 F.out).1 i i.2 j j.2
lemma p_R0 : mR0.PosSemidef := of_psd 1 t_R0 (f_R0 F.out).2 fun _ _ => rfl
lemma t_R1 : mR1ᵀ = mR1 := Matrix.ext fun i j => (f_R1 F.out).1 i i.2 j j.2
lemma p_R1 : mR1.PosSemidef := of_psd 1 t_R1 (f_R1 F.out).2 fun _ _ => rfl
lemma t_R2 : mR2ᵀ = mR2 := Matrix.ext fun i j => (f_R2 F.out).1 i i.2 j j.2
lemma p_R2 : mR2.PosSemidef := of_psd 1 t_R2 (f_R2 F.out).2 fun _ _ => rfl
lemma t_GK : mGKᵀ = mGK := Matrix.ext fun i j => (f_GK F.out).1 i i.2 j j.2
lemma p_GK : mGK.PosSemidef := of_psd 1 t_GK (f_GK F.out).2 fun _ _ => rfl
lemma t_EE : mEEᵀ = mEE := Matrix.ext fun i j => (f_EE F.out).1 i i.2 j j.2
lemma p_EE : mEE.PosSemidef := of_psd 1 t_EE (f_EE F.out).2 fun _ _ => rfl
lemma t_M : mMᵀ = mM := Matrix.ext fun i j => (f_M F.out).1 i i.2 j j.2
lemma p_M : mM.PosSemidef := of_psd 1 t_M (f_M F.out).2 fun _ _ => rfl
lemma d_GJG : Dom mG mJ mG := by
  refine .of_psd ?_ ?_ (f_GJG F.out) (fun i j => by simp only [← Fin.coe_modNat, ← Fin.coe_divNat, eye_eq]; rfl) <;>
    first | (simp only [e_Gt, e_Ct, e_Kt, e_At, e_Bt, t_M]; done) | (ext; simp [mgg, gg, mul1, mul_comm])
lemma d_GJC : Dom mG mJ mC := by
  refine .of_psd ?_ ?_ (f_GJC F.out) (fun i j => by simp only [← Fin.coe_modNat, ← Fin.coe_divNat, eye_eq]; rfl) <;>
    first | (simp only [e_Gt, e_Ct, e_Kt, e_At, e_Bt, t_M]; done) | (ext; simp [mgg, gg, mul1, mul_comm])
lemma d_K1G : Dom mK (1 : M1) mG := by
  refine .of_psd ?_ ?_ (f_K1G F.out) (fun i j => by simp only [← Fin.coe_modNat, ← Fin.coe_divNat, eye_eq]; rfl) <;>
    first | (simp only [e_Gt, e_Ct, e_Kt, e_At, e_Bt, t_M]; done) | (ext; simp [mgg, gg, mul1, mul_comm])
lemma d_AGA : Dom mA mG mA := …  -- left out, as it's much like another proof
lemma d_MGg : Dom mM mG mB := …  -- left out, as it's much like another proof
lemma d_gGg : Dom mgg mB mgg := by
  refine .of_psd ?_ ?_ (f_gGg F.out) (fun i j => by simp only [← Fin.coe_modNat, ← Fin.coe_divNat, eye_eq]; rfl) <;>
    first | (simp only [e_Gt, e_Ct, e_Kt, e_At, e_Bt, t_M]; done) | (ext; simp [mgg, gg, mul1, mul_comm])
lemma mGW_eq : mGW = (mG * mW) := by ext i j; refine (GW.eq_1 i j).trans ?_; (try simp only [mul0, mul1, Finset.sum_range]); /-> i j : P  ⊢ ∑ i_1, sitem 8 ↑i ↑i_1 * sitem 15 ↑i_1 ↑j = (mG * mW) i j -/ rfl
lemma mS_eq : mS = (mGW + mGWᵀ) := by ext i j; refine (S.eq_1 i j).trans ?_; (try simp only [mul0, mul1, Finset.sum_range]); /-> i j : P  ⊢ GW ↑i ↑j + GW ↑j ↑i = (mGW + mGWᵀ) i j -/ rfl
lemma mGK_eq : mGK = (((mG * mK) * mG) - mG) := by ext i j; refine (GK.eq_1 i j).trans ?_; (try simp only [mul0, mul1, Finset.sum_range]); /-> i j : P  ⊢ ∑ i_1, (∑ i_2, sitem 8 ↑i ↑i_2 * sitem 13 ↑i_2 ↑i_1) * sitem 8 ↑i_1 ↑j - sitem 8 ↑i ↑j = (mG * mK * mG - mG) i j -/ rfl
lemma mEE_eq : mEE = (mG - (mEᵀ * mE)) := by ext i j; refine (EE.eq_1 i j).trans ?_; (try simp only [mul0, mul1, Finset.sum_range]); /-> i j : P  ⊢ sitem 8 ↑i ↑j - ∑ i_1, sitem 16 ↑i_1 ↑i * sitem 16 ↑i_1 ↑j = (mG - mEᵀ * mE) i j -/ rfl
lemma mM_eq : mM = ((mEᵀ * mmu) * mE) := by ext i j; refine (M.eq_1 i j).trans ?_; (try simp only [mul0, mul1, Finset.sum_range]); /-> i j : P  ⊢ ∑ i_1, (∑ i_2, sitem 16 ↑i_2 ↑i * sitem 18 ↑i_2 ↑i_1) * sitem 16 ↑i_1 ↑j = (mEᵀ * mmu * mE) i j -/ rfl
lemma mEP_eq : mEP = (mE * mPi) := by ext i j; refine (EP.eq_1 i j).trans ?_; (try simp only [mul0, mul1, Finset.sum_range]); /-> i j : P  ⊢ ∑ i_1, sitem 16 ↑i ↑i_1 * sitem 9 ↑i_1 ↑j = (mE * mPi) i j -/ rfl
lemma mGh0_eq : mGh0 = (mG * mh0) := by ext i j; refine (Gh0.eq_1 i j).trans ?_; (try simp only [mul0, mul1, Finset.sum_range]); /-> i j : P  ⊢ ∑ i_1, sitem 8 ↑i ↑i_1 * sitem 6 ↑i_1 ↑j = (mG * mh0) i j -/ rfl
lemma mGh1_eq : mGh1 = (mG * mh1) := by ext i j; refine (Gh1.eq_1 i j).trans ?_; (try simp only [mul0, mul1, Finset.sum_range]); rfl
lemma mL0_eq : mL0 = ((mh0ᵀ * mGh0) + ((mGh0 * mK) * mGh0ᵀ)) := by ext i j; refine (L0.eq_1 i j).trans ?_; (try simp only [mul0, mul1, Finset.sum_range]); /-> i j : P  ⊢ ∑ i_1, sitem 6 ↑i_1 ↑i * Gh0 ↑i_1 ↑j + ∑ i_1, (∑ i_2, Gh0 ↑i ↑i_2 * sitem 13 ↑i_2 ↑i_1) * Gh0 ↑j ↑i_1 = (mh0ᵀ * mGh0 + mGh0 * mK * mGh0ᵀ) i j -/ rfl
lemma mL1_eq : mL1 = ((mh1ᵀ * mGh1) + ((mGh1 * mK) * mGh1ᵀ)) := by ext i j; refine (L1.eq_1 i j).trans ?_; (try simp only [mul0, mul1, Finset.sum_range]); rfl
lemma mL2_eq : mL2 = ((mEᵀ * mdl) * mE) := by ext i j; refine (L2.eq_1 i j).trans ?_; (try simp only [mul0, mul1, Finset.sum_range]); /-> i j : P  ⊢ ∑ i_1, (∑ i_2, sitem 16 ↑i_2 ↑i * sitem 17 ↑i_2 ↑i_1) * sitem 16 ↑i_1 ↑j = (mEᵀ * mdl * mE) i j -/ rfl
lemma mS0_eq : mS0 = ((mS - mL0) - mL0) := by ext i j; refine (S0.eq_1 i j).trans ?_; (try simp only [mul0, mul1, Finset.sum_range]); /-> i j : P  ⊢ S ↑i ↑j - L0 ↑i ↑j - L0 ↑i ↑j = (mS - mL0 - mL0) i j -/ rfl
lemma mS1_eq : mS1 = ((mS - mL1) - mL1) := by ext i j; refine (S1.eq_1 i j).trans ?_; (try simp only [mul0, mul1, Finset.sum_range]); rfl
lemma mS2_eq : mS2 = ((mS - mL2) - mL2) := by ext i j; refine (S2.eq_1 i j).trans ?_; (try simp only [mul0, mul1, Finset.sum_range]); rfl
lemma mR0_eq : mR0 = (mS0 + (mPiᵀ * mPi)) := by ext i j; refine (R0.eq_1 i j).trans ?_; (try simp only [mul0, mul1, Finset.sum_range]); /-> i j : P  ⊢ S0 ↑i ↑j + ∑ i_1, sitem 9 ↑i_1 ↑i * sitem 9 ↑i_1 ↑j = (mS0 + mPiᵀ * mPi) i j -/ rfl
lemma mR1_eq : mR1 = (mS1 + (mPiᵀ * mPi)) := by ext i j; refine (R1.eq_1 i j).trans ?_; (try simp only [mul0, mul1, Finset.sum_range]); rfl
lemma mR2_eq : mR2 = (mS2 + (mPiᵀ * mPi)) := by ext i j; refine (R2.eq_1 i j).trans ?_; (try simp only [mul0, mul1, Finset.sum_range]); rfl
lemma mgg_eq : mgg = (mgᵀ * mg) := by ext i j; refine (gg.eq_1 i j).trans ?_; (try simp only [mul0, mul1, Finset.sum_range]); /-> i j : P  ⊢ ∑ i_1, sitem 11 ↑i_1 ↑i * sitem 11 ↑i_1 ↑j = (mgᵀ * mg) i j -/ rfl
lemma mJP_eq : mJP = (mJ * mP) := by ext i j; refine (JP.eq_1 i j).trans ?_; (try simp only [mul0, mul1, Finset.sum_range]); /-> i j : P  ⊢ ∑ i_1, sitem 3 ↑i ↑i_1 * sitem 0 ↑i_1 ↑j = (mJ * mP) i j -/ rfl

end RF
end
end

section -- R.Susy

/-! The supercharges, and the observable as a preimage of `H vac - vac`. -/
noncomputable section
namespace RF
set_option maxHeartbeats 400000
set_option autoImplicit false
open Finset Numerics Matrix BigOperators

def mq (i : Bool) := bif i then mq1 else mq0
def mh (i : Bool) := bif i then mh1 else mh0
def QQ (n i) := Qn n mP (mq i)
def DD (n) := QQ n false * QQ n true
def UU (e f : E) : M1 := of fun t s => col1 e t s f
def mpo (n) := Lad UU (Pi.single 22 1) n 21
def Kn (n) := Qn n 1 mKd
def Sn (u v : M1) : (n : ℕ) → Mat n | 0 => 0 | n + 1 => kr (Sn u v n) u + kr (tp n u) v

variable [F : Fact Facts] {n : ℕ} {x z : Vec n}

lemma mul_tail {M} [Semigroup M] {a b c : M} (h : a * b = c) (x) : a * (b * x) = c * x := by rw [← h, mul_assoc]
lemma vec_tail {a b c : Mat n} (h : a * b = c) (x) : a *ᵥ b *ᵥ x = c *ᵥ x := by rw [← h, mulVec_mulVec]
lemma QQ_succ (i) : QQ (n + 1) i = kr (QQ n i) mP + kr 1 (mq i) := Qn_succ ..
@[simp] lemma QQ_zero (i) : QQ 0 i = 0 := rfl
lemma mq_eq (i) : mq i * mP = -(mP * mq i) ∧ mq i * mq i = 0 ∧ mJ * mq i = (mq !i)ᵀ * mJ ∧ mT * mq i = mP * mq (!i) * mT ∧
    mq i * mKd = mh i + mKd * mq i ∧ mh i * mP = -(mP * mh i) := by
  cases i; /-> ⊢ mq false * mP = -(mP * mq false) ∧ mq false * mq false = 0 ∧ mJ * mq false = (mq !false)ᵀ * mJ ∧ mT * mq false = (mP * mq !false) * mT ∧ mq false * mKd = mh false + mKd * mq false ∧ mh false * mP = -(mP * mh false) -/ exacts [⟨e_qP0, e_qq0, e_Jq0, e_Tq0, sub_eq_iff_eq_add.1 e_h0, e_hP0⟩, ⟨e_qP1, e_qq1, e_Jq1, e_Tq1, sub_eq_iff_eq_add.1 e_h1, e_hP1⟩]
lemma P_Q (i) : tp n mP * QQ n i = -(QQ n i * tp n mP) := by induction n <;> simp [QQ_succ, tp_succ, mul_add, add_mul, mq_eq, add_comm, *]
lemma Q_sq (i) : QQ n i * QQ n i = 0 := by induction n <;> simp [QQ_succ, mul_add, add_mul, mq_eq, *]
lemma Q_Q : QQ n true * QQ n false = -DD n := by
  induction n <;> simp [DD, QQ_succ, mul_add, add_mul, mq, e_qq, e_qP0, e_qP1, *]; /-> a✝ : QQ n✝ true * QQ n✝ false = -DD n✝  ⊢ -(kr (QQ n✝ false * QQ n✝ true)) (mP * mP) + -(kr (QQ n✝ false)) (mP * mq1) + ((kr (QQ n✝ true)) (mP * mq0) + -(kr 1) (mq0 * mq1)) = -(kr 1) (mq0 * mq1) + -(kr (QQ n✝ false)) (mP * mq1) + ((kr (QQ n✝ true)) (mP * mq0) + -(kr (QQ n✝ false * QQ n✝ true)) (mP * mP)) -/ abel
lemma J_Q (i) : tp n mJ * QQ n i = (QQ n !i)ᵀ * tp n mJ := by induction n <;> simp [QQ_succ, tp_succ, mul_add, add_mul, mq_eq, e_Pt, e_JP, *]
lemma Q_D (i) : QQ n i * DD n = 0 := by cases i <;> simp [DD, mul_tail (Q_sq _), mul_tail Q_Q, mul_assoc, Q_sq]
lemma J_D : tp n mJ * DD n = (DD n)ᵀ * tp n mJ := by simp [DD, mul_tail (J_Q _), mul_assoc, J_Q]
lemma P_D : tp n mP * DD n = DD n * tp n mP := by simp [DD, mul_tail (P_Q _), mul_assoc, P_Q]
lemma P_K : tp n mP * Kn n = Kn n * tp n mP := by unfold Kn; /-> ⊢ tp n mP * Qn n 1 mKd = Qn n 1 mKd * tp n mP -/ induction n <;> simp [Qn_succ, tp_succ, mul_add, add_mul, e_KdP, *]

lemma Q_K (i) : QQ n i *ᵥ Kn n *ᵥ DD n *ᵥ x = Qn n mP (mh i) *ᵥ DD n *ᵥ x := by
  have this (n) : QQ n i * Qn n 1 mKd = Qn n mP (mh i) + Qn n 1 mKd * QQ n i := by
    induction n <;> simp [QQ_succ, Qn_succ, mul_add, add_mul, e_KdP, mq_eq, *]; /-> x : Vec n;  a✝ : QQ n✝ i * Qn n✝ 1 mKd = Qn n✝ mP (mh i) + Qn n✝ 1 mKd * QQ n✝ i  ⊢ (kr (Qn n✝ mP (mh i))) mP + (kr (Qn n✝ 1 mKd * QQ n✝ i)) mP + (kr (Qn n✝ 1 mKd)) (mq i) + ((kr (QQ n✝ i)) (mP * mKd) + ((kr 1) (mh i) + (kr 1) (mKd * mq i))) = (kr (Qn n✝ mP (mh i))) mP + (kr 1) (mh i) + ((kr (Qn n✝ 1 mKd * QQ n✝ i)) mP + (kr (QQ n✝ i)) (mP * mKd) + ((kr (Qn n✝ 1 mKd)) (mq i) + (kr 1) (mKd * mq i))) -/ abel
  simp [Kn, mul_tail (this n), add_mul, mul_assoc, Q_D]
lemma D_K : DD n *ᵥ Kn n *ᵥ DD n *ᵥ x = Qn n 1 mW *ᵥ DD n *ᵥ x := by
  have this (n) : QQ n false * Qn n mP mh1 = Qn n 1 mW - Qn n mP mh1 * QQ n false := by
    induction n <;> simp [QQ_succ, Qn_succ, mul_add, add_mul, mq, e_PP, e_qP0, e_hP1, eq_sub_of_add_eq e_qh, *]; /-> x : Vec n;  a✝ : QQ n✝ false * Qn n✝ mP mh1 = Qn n✝ 1 mW - Qn n✝ mP mh1 * QQ n✝ false  ⊢ (kr (Qn n✝ 1 mW)) 1 - (kr (Qn n✝ mP mh1 * QQ n✝ false)) 1 + -(kr (Qn n✝ mP mh1)) (mP * mq0) + ((kr (QQ n✝ false)) (mP * mh1) + ((kr 1) mW - (kr 1) (mh1 * mq0))) = (kr (Qn n✝ 1 mW)) 1 + (kr 1) mW - ((kr (Qn n✝ mP mh1 * QQ n✝ false)) 1 + -(kr (QQ n✝ false)) (mP * mh1) + ((kr (Qn n✝ mP mh1)) (mP * mq0) + (kr 1) (mh1 * mq0))) -/ abel
  rw [← vec_tail (DD.eq_1 _).symm, Q_K]; /-> ⊢ QQ n false *ᵥ Qn n mP (mh true) *ᵥ DD n *ᵥ x = Qn n 1 mW *ᵥ DD n *ᵥ x -/ simp [mh, mul_tail (this n), sub_mul, mul_assoc, Q_D]

lemma Sn_mono {u v a b : M1} (h : u.PosSemidef) (k : v.PosSemidef) (p : a.PosSemidef) (q : b.PosSemidef) (n) :
    (tp n (u + a) - tp n u).PosSemidef ∧ (Sn u v n).PosSemidef ∧ (Sn (u + a) (v + b) n - Sn u v n).PosSemidef := by
  induction n with | zero => simp [Sn, PosSemidef.zero] | succ n ih => ?_
  --> ih : (tp n (u + a) - tp n u).PosSemidef ∧ PosSemidef (Sn u v n) ∧ PosSemidef (Sn (u + a) (v + b) n - Sn u v n)
  --> ⊢ (tp (n + 1) (u + a) - tp (n + 1) u).PosSemidef ∧ PosSemidef (Sn u v (n + 1)) ∧ PosSemidef (Sn (u + a) (v + b) (n + 1) - Sn u v (n + 1))
  obtain ⟨c, d, e⟩ := ih
  --> c : (tp n (u + a) - tp n u).PosSemidef;  d : PosSemidef (Sn u v n)
  --> e : PosSemidef (Sn (u + a) (v + b) n - Sn u v n)
  have m {X Y : Mat n} {u a : M1} (c : X.PosSemidef) (d : (Y - X).PosSemidef) (h : u.PosSemidef) (p : a.PosSemidef) : (kr Y (u + a) - kr X u).PosSemidef :=
    psd_eq ((kr_psd d (h.add p)).add (kr_psd c p)) (by simp; /-> h✝ : PosSemidef u✝;  p✝ : PosSemidef a✝;  c✝ : (tp n (u✝ + a✝) - tp n u✝).PosSemidef;  d✝ : PosSemidef (Sn u✝ v n);  e : PosSemidef (Sn (u✝ + a✝) (v + b) n - Sn u✝ v n);  X Y : Mat n;  c : PosSemidef X;  d : PosSemidef (Y - X)  ⊢ (kr Y) u + (kr Y) a - (kr X) u = (kr Y) u + (kr Y) a - ((kr X) u + (kr X) a) + (kr X) a -/ abel)
  simp only [Sn, tp_succ, add_sub_add_comm]
  --> ⊢ ((kr (tp n (u + a))) (u + a) - (kr (tp n u)) u).PosSemidef ∧ PosSemidef ((kr (Sn u v n)) u + (kr (tp n u)) v) ∧ PosSemidef ((kr (Sn (u + a) (v + b) n)) (u + a) - (kr (Sn u v n)) u + ((kr (tp n (u + a))) (v + b) - (kr (tp n u)) v))
  exact ⟨m (tp_psd h) c h p, (kr_psd d h).add (kr_psd (tp_psd h) k), (m d e h p).add (m (tp_psd h) c k q)⟩
lemma Sn_eq (n) (u v w : M1) : tp n u * Qn n 1 v = Sn u (u * v) n ∧ Sn u v n * tp n w = Sn (u * w) (v * w) n ∧ (Sn u v n)ᵀ = Sn uᵀ vᵀ n ∧ Sn u (v + w) n = Sn u v n + Sn u w n := by
  induction n <;> simp [Sn, tp_mul, Qn_succ, tp_succ, mul_add, add_mul, *]; /-> a✝ : tp n✝ u * Qn n✝ 1 v = Sn u (u * v) n✝ ∧ Sn u v n✝ * tp n✝ w = Sn (u * w) (v * w) n✝ ∧ (Sn u v n✝)ᵀ = Sn uᵀ vᵀ n✝ ∧ Sn u (v + w) n✝ = Sn u v n✝ + Sn u w n✝  ⊢ (kr (Sn u v n✝)) u + (kr (Sn u w n✝)) u + ((kr (tp n✝ u)) v + (kr (tp n✝ u)) w) = (kr (Sn u v n✝)) u + (kr (tp n✝ u)) v + ((kr (Sn u w n✝)) u + (kr (tp n✝ u)) w) -/ abel
lemma Sn_le {u v : M1} (h : u.PosSemidef) (k : v.PosSemidef) (p : (mG - u).PosSemidef) (q : (mS - v - v).PosSemidef) : qf (Sn u v n) x ≤ x ⬝ᵥ tp n mG *ᵥ Qn n 1 mW *ᵥ x := by
  have a := qf_nonneg (Sn_mono h (k.add k) p q n).2.2 x
  --> a : 0 ≤ qf (Sn (u + (mG - u)) (v + v + (mS - v - v)) n - Sn u (v + v) n) x
  have b := dot_tr (Sn mG (mG * mW) n) x x
  --> b : Sn mG (mG * mW) n *ᵥ x ⬝ᵥ x = x ⬝ᵥ (Sn mG (mG * mW) n)ᵀ *ᵥ x
  simp only [sub_sub, add_sub_cancel, mS_eq, mGW_eq, Sn_eq, qf, sub_mulVec, add_mulVec] at a
  --> a : 0 ≤ x ⬝ᵥ (Sn mG (mG * mW) n *ᵥ x + Sn mG (mG * mW)ᵀ n *ᵥ x - (Sn u v n *ᵥ x + Sn u v n *ᵥ x))
  simp [(Sn_eq n · · 0), qf, e_Gt, dotProduct_comm _ x] at a b ⊢; /-> a : x ⬝ᵥ Sn u v n *ᵥ x + x ⬝ᵥ Sn u v n *ᵥ x ≤ x ⬝ᵥ Sn mG (mG * mW) n *ᵥ x + x ⬝ᵥ Sn mG (mWᵀ * mG) n *ᵥ x;  b : x ⬝ᵥ Sn mG (mG * mW) n *ᵥ x = x ⬝ᵥ Sn mG (mWᵀ * mG) n *ᵥ x  ⊢ x ⬝ᵥ Sn u v n *ᵥ x ≤ x ⬝ᵥ Sn mG (mG * mW) n *ᵥ x -/ linarith

lemma H_small (i) : qf (tp n mG) (Qn n mP (mh i) *ᵥ x) ≤ x ⬝ᵥ tp n mG *ᵥ Qn n 1 mW *ᵥ x := by
  obtain ⟨k, a⟩ : mG ∣ (mh i)ᵀ * mG := (mulVec_injective_iff_isUnit.1 fun x y h => by
    --> x y : P → ℝ;  h : mG *ᵥ x = mG *ᵥ y  ⊢ x = y
    have := d_K1G.sq (x - y) (x - y)
    --> this : ((x - y) ⬝ᵥ 1 *ᵥ (x - y)) ^ 2 ≤ qf mK (x - y) * qf mG (x - y)
    rwa [qf.eq_1 mG, mulVec_sub mG, h, sub_self, dotProduct_zero, mul_zero, sq_nonpos_iff, one_mulVec, dotProduct_self_eq_zero, sub_eq_zero] at this).dvd
  have b : kᵀ * mG = mG * mh i := by simpa [e_Gt] using congrArg transpose a.symm
  have c : (mh i)ᵀ * mP = -(mP * (mh i)ᵀ) := transpose_injective (by simp [e_Pt, mq_eq])
  have d (n) : (Qn n mP k)ᵀ * tp n mG = tp n mG * Qn n mP (mh i) ∧ tp n mG * Qn n mP k = (Qn n mP (mh i))ᵀ * tp n mG := by
    induction n <;> simp [Qn_succ, tp_succ, mul_add, add_mul, e_Pt, e_GP, *]
  have e (n) : Sn mG ((mh i)ᵀ * mG * mh i + kᵀ * mG * k) n = (Qn n mP (mh i))ᵀ * tp n mG * Qn n mP (mh i) + (Qn n mP k)ᵀ * tp n mG * Qn n mP k := by
    induction n with | zero => simp [Sn] | succ n ih => ?_
    --> ih : Sn mG ((mh i)ᵀ * mG * mh i + kᵀ * mG * k) n = (Qn n mP (mh i))ᵀ * tp n mG * Qn n mP (mh i) + (Qn n mP k)ᵀ * tp n mG * Qn n mP k
    --> ⊢ Sn mG ((mh i)ᵀ * mG * mh i + kᵀ * mG * k) (n + 1) = (Qn (n + 1) mP (mh i))ᵀ * tp (n + 1) mG * Qn (n + 1) mP (mh i) + (Qn (n + 1) mP k)ᵀ * tp (n + 1) mG * Qn (n + 1) mP k
    simp only [Sn, ih]; simp [Qn_succ, tp_succ, mul_add, add_mul, e_Pt, d, b]
    simp [mul_assoc, e_GP, mul_tail e_GP, mul_tail e_PP, mul_tail c, ← a, mq_eq]; abel
  have g := psd_conj d_GJG.left (β := P)
  --> g : ∀ (X : Matrix P P ℝ), (Xᵀ * mG * X).PosSemidef
  refine le_trans ?_ (Sn_le d_GJG.left ((g (mh i)).add (g k)) (by simpa using .zero) ?_)
  --> ⊢ qf (tp n mG) (Qn n mP (mh i) *ᵥ x) ≤ qf (Sn mG ((mh i)ᵀ * mG * mh i + kᵀ * mG * k) n) x
  · have := qf_nonneg (psd_conj (tp_psd d_GJG.left) (Qn n mP k)) x
    --> this : 0 ≤ qf ((Qn n mP k)ᵀ * tp n mG * Qn n mP k) x
    rw [e, qf_mul]; /-> ⊢ qf ((Qn n mP (mh i))ᵀ * tp n mG * Qn n mP (mh i)) x ≤ qf ((Qn n mP (mh i))ᵀ * tp n mG * Qn n mP (mh i) + (Qn n mP k)ᵀ * tp n mG * Qn n mP k) x -/ simpa [qf, add_mulVec] using this
  --> ⊢ PosSemidef (mS - ((mh i)ᵀ * mG * mh i + kᵀ * mG * k) - ((mh i)ᵀ * mG * mh i + kᵀ * mG * k))
  have p := psd_conj p_GK k
  --> p : (kᵀ * mGK * k).PosSemidef
  have q : kᵀ * mGK * k = mG * mh i * mK * (mG * mh i)ᵀ - kᵀ * mG * k := by simp [mGK_eq, mul_sub, sub_mul, mul_assoc, mul_tail b, e_Gt, a]
  refine psd_eq ((psd_conj (A := bif i then mR1 else mR0) (by cases i; exacts [p_R0, p_R1]) (1 - mPi)).add (p.add p)) ?_
  --> ⊢ … - ((mh i)ᵀ * mG * mh i + kᵀ * mG * k) = ((1 - mPi)ᵀ * bif i then mR1 else mR0) * (1 - mPi) + (kᵀ * mGK * k + kᵀ * mGK * k)
  rw [q]; /-> ⊢ … = … + (mG * mh i * mK * (mG * mh i)ᵀ - kᵀ * mG * k + (mG * mh i * mK * (mG * mh i)ᵀ - kᵀ * mG * k)) -/ cases i <;> simp only [cond, e_S0, e_S1] <;> simp only [mS0_eq, mS1_eq, mL0_eq, mL1_eq, mGh0_eq, mGh1_eq, mh, cond, mul_assoc] <;> abel

lemma prod_le_sum {α} {s : Finset α} (h : s.Nonempty) {f g : α → ℝ} (a : ∀ i, 0 ≤ f i) (b : ∀ i ∈ s, f i ^ #s ≤ #s * g i) : ∏ i ∈ s, f i ≤ ∑ i ∈ s, g i := by
  have c := h.card_pos
  --> c : 0 < #s
  refine le_trans ?_ ((Real.geom_mean_le_arith_mean_weighted s (fun _ => (#s)⁻¹) (f · ^ #s) (by simp) (by simp [c.ne']) (by simp [a])).trans (sum_le_sum fun i h => ?_))
  --> ⊢ ∏ i ∈ s, f i ≤ ∏ i ∈ s, (f i ^ #s) ^ (↑(#s))⁻¹
  · simp only [Real.pow_rpow_inv_natCast (a _) c.ne', le_rfl]
  --> i : α;  h : i ∈ s  ⊢ (↑(#s))⁻¹ * f i ^ #s ≤ g i
  · exact (inv_mul_le_iff₀ (by positivity)).2 (b i h)

lemma M_small (hn : n < 12) (h : tp n mPi *ᵥ x = 0) : qf (tp n mM) x ≤ kappa * qf (Sn (mEᵀ * mE) mL2 n) x := by
  have f (i : P) := f_weight F.out i i.2
  --> f : ∀ (i : P), (∀ j < 34, sitem 17 (↑i) j = eye (↑i) j * sitem 17 ↑i ↑i ∧ sitem 18 (↑i) j = eye (↑i) j * sitem 18 ↑i ↑i) ∧ 0 ≤ sitem 17 ↑i ↑i ∧ 0 ≤ sitem 18 ↑i ↑i ∧ ((sitem 18 ↑i ↑i = 1 ∧ ∀ j < 34, EP (↑i) j = sitem 16 (↑i) j) ∨ ∀ n < 11, sitem 18 ↑i ↑i ^ (n + 1) ≤ ↑(n + 1) * (kappa * sitem 17 ↑i ↑i))
  have a : mdl = diagonal (fun i : P => sitem 17 i i) ∧ mmu = diagonal fun i : P => sitem 18 i i := by
    constructor <;> ext i j <;> have := (f i).1 j j.2 <;> simp only [eye_eq, boole_mul] at this; /-> i j : P;  this : (sitem 17 ↑i ↑j = if i = j then sitem 17 ↑i ↑i else 0) ∧ sitem 18 ↑i ↑j = if i = j then sitem 18 ↑i ↑i else 0  ⊢ mdl i j = diagonal (fun i => sitem 17 ↑i ↑i) i j -/ exacts [this.1, this.2]
  have k {n} (a b) : @kr n (diagonal a) (diagonal b) = diagonal fun s => a (Fin.init s) * b (s (.last _)) := by
    ext s t; cases s using Fin.snocCases; cases t using Fin.snocCases; /-> xs✝¹ : Fin n → P;  x✝¹ : P;  xs✝ : Fin n → P;  x✝ : P  ⊢ (kr (diagonal a)) (diagonal b) (Fin.snoc xs✝¹ x✝¹) (Fin.snoc xs✝ x✝) = diagonal (fun s => a (Fin.init s) * b (s (Fin.last n))) (Fin.snoc xs✝¹ x✝¹) (Fin.snoc xs✝ x✝) -/ simp [kr_apply, diagonal, ← ite_and, and_comm]
  --> k : ∀ {n : ℕ} (a : (Fin n → P) → ℝ) (b : P → ℝ), (kr (diagonal a)) (diagonal b) = diagonal fun s => a (Fin.init s) * b (s (Fin.last n))
  have b (n) (f : P → ℝ) : tp n (diagonal f) = diagonal (fun s => ∏ k, f (s k)) ∧ Qn n 1 (diagonal f) = diagonal (fun s => ∑ k, f (s k)) := by
    induction n with | zero => simp | succ n ih => ?_
    --> ih : (tp n (diagonal f) = diagonal fun s => ∏ k, f (s k)) ∧ Qn n 1 (diagonal f) = diagonal fun s => ∑ k, f (s k)
    --> ⊢ (tp (n + 1) (diagonal f) = diagonal fun s => ∏ k, f (s k)) ∧ Qn (n + 1) 1 (diagonal f) = diagonal fun s => ∑ k, f (s k)
    rw [tp_succ, Qn_succ, ih.1, ih.2]; simp only [← diagonal_one, k]; /-> ⊢ ((diagonal fun s => (∏ k, f (Fin.init s k)) * f (s (Fin.last n))) = diagonal fun s => ∏ k, f (s k)) ∧ ((diagonal fun s => (∑ k, f (Fin.init s k)) * 1) + diagonal fun s => 1 * f (s (Fin.last n))) = diagonal fun s => ∑ k, f (s k) -/ simp [Fin.prod_univ_castSucc, Fin.sum_univ_castSucc, Fin.init]
  rw [mM_eq, mL2_eq, ← (Sn_eq ..).2.1, ← (Sn_eq _ _ _ 0).1, ← tp_mul, ← tp_mul, ← tp_tr, ← qf_mul, ← qf_mul]
  --> ⊢ qf (tp n mmu) (tp n mE *ᵥ x) ≤ kappa * qf (Qn n 1 mdl) (tp n mE *ᵥ x)
  simp only [a, b, qf, dotProduct, mulVec_diagonal]; rw [Finset.mul_sum]; refine sum_le_sum fun s _ => ?_
  --> s : Fin n → P;  x✝ : s ∈ univ
  --> ⊢ (tp n mE *ᵥ x) s * ((∏ k, sitem 18 ↑(s k) ↑(s k)) * (tp n mE *ᵥ x) s) ≤ kappa * ((tp n mE *ᵥ x) s * ((∑ k, sitem 17 ↑(s k) ↑(s k)) * (tp n mE *ᵥ x) s))
  classical
  obtain ⟨T, e⟩ : ∃ T : Finset _, ∀ k, k ∉ T ↔ sitem 18 (s k) (s k) = 1 ∧ ∀ j < 34, EP (s k) j = sitem 16 (s k) j :=
    ⟨(univ.filter _)ᶜ, fun _ => notMem_compl.trans (mem_filter_univ _)⟩
  --> T : Finset (Fin n)
  --> e : ∀ (k : Fin n), k ∉ T ↔ sitem 18 ↑(s k) ↑(s k) = 1 ∧ ∀ j < 34, EP (↑(s k)) j = sitem 16 (↑(s k)) j
  obtain rfl | p := T.eq_empty_or_nonempty
  --> e : ∀ (k : Fin n), k ∉ ∅ ↔ sitem 18 ↑(s k) ↑(s k) = 1 ∧ ∀ j < 34, EP (↑(s k)) j = sitem 16 (↑(s k)) j
  · suffices (tp n mE *ᵥ x) s = (tp n mEP *ᵥ x) s by simp [this, mEP_eq, ← vec_tail (tp_mul ..), h]
    refine sum_congr rfl fun t _ => congrArg (· * _) ?_
    --> t : Fin n → P;  x✝ : t ∈ univ  ⊢ (fun j => tp n mE s j) t = (fun j => tp n mEP s j) t
    simp only [tp, pk, of_apply, mE, mEP, fun k => ((e k).1 (notMem_empty k)).2 _ (t k).2]
  --> p : T.Nonempty
  suffices ∏ k, sitem 18 (s k) (s k) ≤ kappa * ∑ k, sitem 17 (s k) (s k) by linarith [mul_le_mul_of_nonneg_left this (sq_nonneg ((tp n mE *ᵥ x) s))]
  have := (f_norms F.out).1; have := T.card_le_univ; have := p.card_pos
  --> this✝¹ : 0 ≤ kappa;  this✝ : #T ≤ Fintype.card (Fin n);  this : 0 < #T
  grw [← prod_subset T.subset_univ fun k _ h => ((e k).1 h).1, ← T.sum_le_univ_sum_of_nonneg fun k => (f (s k)).2.1, Finset.mul_sum]
  --> ⊢ ∏ x ∈ T, sitem 18 ↑(s x) ↑(s x) ≤ ∑ i ∈ T, kappa * sitem 17 ↑(s i) ↑(s i)
  refine prod_le_sum p (fun _ => (f _).2.2.1) fun k h => ?_
  --> k : Fin n;  h : k ∈ T  ⊢ sitem 18 ↑(s k) ↑(s k) ^ #T ≤ ↑(#T) * (kappa * sitem 17 ↑(s k) ↑(s k))
  simpa [Nat.sub_add_cancel this, this] using (f (s k)).2.2.2.resolve_left (fun a => (e k).2 a h) (#T - 1) (by simp only [Fintype.card_fin] at *; /-> this : #T ≤ n  ⊢ #T - 1 < 11 -/ omega)

/-- Every site that is not trivial gives a preimage, and their weighted average is smaller than each. -/
lemma K_small (hn : n < 12) (h : tp n mP *ᵥ x = x) : ∃ y, tp n mP *ᵥ y = y ∧ DD n *ᵥ y = DD n *ᵥ x ∧ ∀ i, qf (tp n mG) (QQ n i *ᵥ y) ≤ kappa * qf (tp n mB) (DD n *ᵥ x) := by
  have a (n) : tp n mPi * QQ n false = 0 := by induction n <;> simp [QQ_succ, tp_succ, mul_add, mq, e_Piq0, *]
  have k := (f_norms F.out).1
  --> k : 0 ≤ kappa
  have b (x) : qf (tp n mM) (DD n *ᵥ x) ≤ kappa * (DD n *ᵥ x ⬝ᵥ tp n mG *ᵥ DD n *ᵥ Kn n *ᵥ DD n *ᵥ x) := by
    grw [M_small hn (by simp [DD, mul_tail (a n)]), D_K, Sn_le (by simpa using psd_conj .one mE) _ (mEE_eq ▸ p_EE) (psd_eq (psd_conj p_R2 _) (e_S2.trans mS2_eq).symm)]
    --> ⊢ PosSemidef mL2
    refine psd_eq (psd_conj (psd_eq (.diagonal fun i => (f_weight F.out i.1 i.2).2.1) ?_) _) mL2_eq
    --> ⊢ mdl = diagonal fun i => sitem 17 ↑i ↑i
    ext i j; /-> i j : P  ⊢ mdl i j = diagonal (fun i => sitem 17 ↑i ↑i) i j -/ exact ((f_weight F.out i i.2).1 j j.2).1.trans (by simp [eye_eq, diagonal])
  let V := LinearMap.eqLocus (tp n mP).mulVecLin .id |>.map (DD n).mulVecLin
  have e {y} (h : tp n mP *ᵥ y = y) : tp n mP *ᵥ Kn n *ᵥ DD n *ᵥ y = Kn n *ᵥ DD n *ᵥ y := by simp only [vec_tail P_K, vec_tail P_D, ← mulVec_mulVec, h]
  let f : V →ₗ[ℝ] V := ((DD n).mulVecLin ∘ₗ (Kn n).mulVecLin).restrict (by rintro _ ⟨y, h, rfl⟩; /-> y : (Fin n → P) → ℝ;  h : y ∈ ↑((tp n mP).mulVecLin.eqLocus LinearMap.id)  ⊢ ((DD n).mulVecLin ∘ₗ mulVecLin (Kn n)) ((DD n).mulVecLin y) ∈ V -/ exact ⟨_, e h, rfl⟩)
  have s : Function.Surjective f := f.surjective_of_injective <| (injective_iff_map_eq_zero f).2 <| by
    --> ⊢ ∀ (a : ↥V), f a = 0 → a = 0
    rintro ⟨_, y, _, rfl⟩ h
    --> y : (Fin n → P) → ℝ;  left✝ : y ∈ ↑((tp n mP).mulVecLin.eqLocus LinearMap.id)
    --> h : f ⟨(DD n).mulVecLin y, ⋯⟩ = 0  ⊢ ⟨(DD n).mulVecLin y, ⋯⟩ = 0
    have c := b y; have d := (d_MGg.pow n).sq (DD n *ᵥ y) (DD n *ᵥ y); have g := (d_K1G.pow n).sq (DD n *ᵥ y) (DD n *ᵥ y)
    --> c : qf (tp n mM) (DD n *ᵥ y) ≤ kappa * DD n *ᵥ y ⬝ᵥ tp n mG *ᵥ DD n *ᵥ Kn n *ᵥ DD n *ᵥ y
    --> d : (DD n *ᵥ y ⬝ᵥ tp n mG *ᵥ DD n *ᵥ y) ^ 2 ≤ qf (tp n mM) (DD n *ᵥ y) * qf (tp n mB) (DD n *ᵥ y)
    --> g : (DD n *ᵥ y ⬝ᵥ tp n 1 *ᵥ DD n *ᵥ y) ^ 2 ≤ qf (tp n mK) (DD n *ᵥ y) * qf (tp n mG) (DD n *ᵥ y)
    rw [show DD n *ᵥ Kn n *ᵥ DD n *ᵥ y = 0 from congrArg Subtype.val h, mulVec_zero, dotProduct_zero, mul_zero] at c
    --> c : qf (tp n mM) (DD n *ᵥ y) ≤ 0
    rw [c.antisymm (qf_nonneg (tp_psd p_M) _), zero_mul, sq_nonpos_iff] at d
    --> d : DD n *ᵥ y ⬝ᵥ tp n mG *ᵥ DD n *ᵥ y = 0
    rw [qf.eq_1 (tp n mG), d, mul_zero, sq_nonpos_iff, tp_one, one_mulVec, dotProduct_self_eq_zero] at g; /-> g : DD n *ᵥ y = 0 -/ exact Subtype.ext g
  obtain ⟨⟨_, y, p, rfl⟩, q⟩ := s ⟨_, x, h, rfl⟩
  --> y : (Fin n → P) → ℝ;  p : y ∈ ↑((tp n mP).mulVecLin.eqLocus LinearMap.id)
  --> q : f ⟨(DD n).mulVecLin y, ⋯⟩ = ⟨(DD n).mulVecLin x, ⋯⟩
  replace q : DD n *ᵥ Kn n *ᵥ DD n *ᵥ y = DD n *ᵥ x := congrArg Subtype.val q
  refine ⟨_, e p, q, fun i => ?_⟩
  --> i : Bool  ⊢ qf (tp n mG) (QQ n i *ᵥ Kn n *ᵥ DD n *ᵥ y) ≤ kappa * qf (tp n mB) (DD n *ᵥ x)
  have c := qf_nonneg (tp_psd d_MGg.right) (DD n *ᵥ x); have d := (d_MGg.pow n).sq (DD n *ᵥ y) (DD n *ᵥ x)
  --> c : 0 ≤ qf (tp n mB) (DD n *ᵥ x)
  --> d : (DD n *ᵥ y ⬝ᵥ tp n mG *ᵥ DD n *ᵥ x) ^ 2 ≤ qf (tp n mM) (DD n *ᵥ y) * qf (tp n mB) (DD n *ᵥ x)
  grw [b, q] at d; grw [Q_K, H_small, ← D_K, q]
  --> d : (DD n *ᵥ y ⬝ᵥ tp n mG *ᵥ DD n *ᵥ x) ^ 2 ≤ kappa * DD n *ᵥ y ⬝ᵥ tp n mG *ᵥ DD n *ᵥ x * qf (tp n mB) (DD n *ᵥ x)
  --> ⊢ DD n *ᵥ y ⬝ᵥ tp n mG *ᵥ DD n *ᵥ x ≤ kappa * qf (tp n mB) (DD n *ᵥ x)
  by_contra! g; /-> g : kappa * qf (tp n mB) (DD n *ᵥ x) < DD n *ᵥ y ⬝ᵥ tp n mG *ᵥ DD n *ᵥ x  ⊢ False -/ linarith [mul_pos (sub_pos.2 g) ((mul_nonneg k c).trans_lt g)]

lemma mT_eq (i j) : mT i j = if Ts i = j then 1 else 0 := (f_mT F.out i i.2 j j.2).1.trans (by rw [← Ts_val, eye_eq])
lemma mP_eq : mP = diagonal fun i : P => sitem 0 i i := by ext i j; /-> i j : P  ⊢ mP i j = diagonal (fun i => sitem 0 ↑i ↑i) i j -/ exact (f_mT F.out i i.2 j j.2).2.trans (by simp [eye_eq, diagonal])
lemma mT_mul (u : M1) (i j) : (mT * u) i j = u (Ts i) j ∧ (u * mT) i j = u i (Ts j) :=
  ⟨by simp [mul_apply, mT_eq], by simp [mul_apply, mT_eq, Ts_inv.eq_iff]⟩
lemma Rv_pk {u v : Fin n → M1} (h : ∀ k, mT * u k.rev = v k * mT) : Rv n * pk u = pk v * Rv n := by
  ext t s; rw [Rv_mul, mul_Rv]
  --> t s : Fin n → P  ⊢ pk u (mir Ts t) s = pk v t (mir Ts s)
  exact Fintype.prod_equiv Fin.revPerm _ _ fun k => by simpa [mir, mT_mul] using congrFun₂ (h k.rev) (t k.rev) (s k)
lemma Rv_tp {u v : M1} (h : mT * u = v * mT) : Rv n * tp n u = tp n v * Rv n := Rv_pk fun _ => h
lemma Rv_Q (i) : Rv n * QQ n i = tp n mP * QQ n (!i) * Rv n := by
  simp only [QQ, Qn, Finset.mul_sum, Finset.sum_mul, tp, pk_mul]
  --> ⊢ (∑ i_1, Rv n * pk fun j => if j < i_1 then 1 else if j = i_1 then mq i else mP) = ∑ i_1, (pk fun k => mP * if k < i_1 then 1 else if k = i_1 then mq !i else mP) * Rv n
  refine Fintype.sum_equiv Fin.revPerm _ _ fun k => Rv_pk fun j => ?_
  --> k j : Fin n
  --> ⊢ (mT * if j.rev < k then 1 else if j.rev = k then mq i else mP) = (mP * if j < Fin.revPerm k then 1 else if j = Fin.revPerm k then mq !i else mP) * mT
  rcases lt_trichotomy j k.rev with h | rfl | h
  --> h : j < k.rev
  · simp [Fin.rev_lt_iff, Fin.rev_eq_iff, h, h.ne, h.not_gt, e_TP]
  --> ⊢ (mT * if k.rev.rev < k then 1 else if k.rev.rev = k then mq i else mP) = (mP * if k.rev < Fin.revPerm k then 1 else if k.rev = Fin.revPerm k then mq !i else mP) * mT
  · simp [mq_eq]
  --> h : k.rev < j
  · simp [Fin.rev_lt_iff.1 h, h.ne', h.not_gt, e_PP]

lemma UU_eq (t s) : smU Mbar SF t s = of fun e f => UU e f t s := by
  ext; simp only [smU, Mbar, UU, col1, expect_bool, Fintype.sum_bool, MF, SF, sum_range, of_apply, sum_div, Bool.toNat, cond]; /-> i✝ j✝ : E  ⊢ ∑ g, St ↑i✝ ↑g ↑s * (2⁻¹ * (Mt 1 ↑t ↑g ↑j✝ + Mt 0 ↑t ↑g ↑j✝)) = ∑ i, St ↑i✝ ↑i ↑s * (Mt 1 ↑t ↑i ↑j✝ + Mt 0 ↑t ↑i ↑j✝) / 2 -/ sums 0
lemma HH_eq : HH n = Rv n * mpo n := by ext; /-> i✝ j✝ : Fin n → P  ⊢ HH n i✝ j✝ = (Rv n * mpo n) i✝ j✝ -/ simp [Rv_mul, mpo, Lad_apply, HH, UU_eq]

lemma mpo_comm {a : M1} (X : E → E → ℝ) (h : ∀ e f, ∑ g, X g f • (a * UU e g) = ∑ g, X e g • (UU g f * a))
    (k : ∀ e : E, X 22 e = eye e (22 : E) ∧ X e 21 = eye e (21 : E)) : tp n a * mpo n = mpo n * tp n a := by
  simp only [eye_eq] at k
  --> k : ∀ (e : E), (X 22 e = if e = 22 then 1 else 0) ∧ X e 21 = if e = 21 then 1 else 0
  have := Lad_gauge (n := n) (U := (a * UU · ·)) (V := (UU · · * a)) X h (Pi.single 22 1) 21
  --> this : Lad (fun x1 x2 => UU x1 x2 * a) (fun f => ∑ e, Pi.single 22 1 e * X e f) n 21 = ∑ e, X e 21 • Lad (fun x1 x2 => a * UU x1 x2) (Pi.single 22 1) n e
  simp [k, Pi.single_apply] at this
  --> this : Lad (fun x1 x2 => UU x1 x2 * a) (fun f => if f = 22 then 1 else 0) n 21 = Lad (fun x1 x2 => a * UU x1 x2) (Pi.single 22 1) n 21
  rw [mpo, Lad_left, Lad_right, ← this]; /-> ⊢ Lad (fun x1 x2 => UU x1 x2 * a) (fun f => if f = 22 then 1 else 0) n 21 = Lad (fun x1 x2 => UU x1 x2 * a) (Pi.single 22 1) n 21 -/ simp only [← Pi.single_apply]
lemma F_mpo : tp n mF * mpo n = mpo n * tp n mF := mpo_comm (zed 2 · ·) (fun e f => by
  --> ⊢ ∑ g, zed 2 ↑g ↑f • (mF * UU e g) = ∑ g, zed 2 ↑e ↑g • (UU g f * mF)
  ext t s; have := (f_col F.out e e.2 f f.2 t t.2 s s.2).2.1
  --> t s : P
  --> this : ∑ g ∈ range 23, zed 2 g ↑f * Fcol (↑e) (↑t) (↑s) g = ∑ g ∈ range 23, zed 2 (↑e) g * colF g ↑t ↑s ↑f
  --> ⊢ (∑ g, zed 2 ↑g ↑f • (mF * UU e g)) t s = (∑ g, zed 2 ↑e ↑g • (UU g f * mF)) t s
  simp only [Matrix.sum_apply, Fcol, colF, sum_range] at *; exact this) fun e => ((f_ends F.out).2.2 e e.2).imp_right (·.1)
lemma P_UU (e f : E) : pe e • (mP * UU e f) = pe f • (UU e f * mP) := by
  ext t s; /-> t s : P  ⊢ (pe ↑e • (mP * UU e f)) t s = (pe ↑f • (UU e f * mP)) t s -/ simpa [mP_eq, UU] using (f_col F.out e e.2 f f.2 t t.2 s s.2).1
lemma P_mpo : tp n mP * mpo n = mpo n * tp n mP := mpo_comm (fun e f => if e = f then pe e else 0)
  (fun e f => by simpa [mul_assoc, mul_tail e_PP, e_PP] using congrArg (mP * · * mP) (P_UU e f).symm)
  fun e => by simp only [eye_eq]; /-> ⊢ ((if 22 = e then pe ↑22 else 0) = if e = 22 then 1 else 0) ∧ (if e = 21 then pe ↑e else 0) = if e = 21 then 1 else 0 -/ simp +contextual [(f_ends F.out).1, (f_ends F.out).2.1, eq_comm]
lemma Q_mpo (i) : QQ n i * mpo n = mpo n * QQ n i := by
  have k (e : E) := ((f_ends F.out).2.2 e e.2).2.2 _ (Bool.toNat_lt i)
  --> k : ∀ (e : E), zed i.toNat 22 ↑e = 0 ∧ zed i.toNat (↑e) 21 = 0
  refine (Lad_susy (z := fun e f : E => zed i.toNat e f) P_UU (fun e f => ?_) (by simp [Pi.single_apply, k]) _).trans (by simp [k, (f_ends F.out).1, mpo, QQ])
  --> e f : E
  --> ⊢ ∑ g, zed i.toNat ↑e ↑g • (mP * UU g f) + mq i * UU e f = pe ↑f • (UU e f * mq i) + ∑ g, zed i.toNat ↑g ↑f • UU e g
  ext t s; fact h (f_col F.out e e.2 f f.2 t t.2 s s.2).2.2 _ i.toNat_lt
  --> t s : P
  --> h : ∑ i_1, zed i.toNat ↑e ↑i_1 * (sitem 0 ↑t ↑t * col1 ↑i_1 ↑t ↑s ↑f) + ∑ i_1, sitem (4 + i.toNat) ↑t ↑i_1 * col1 ↑e ↑i_1 ↑s ↑f = pe ↑f * ∑ i_1, col1 ↑e ↑t ↑i_1 ↑f * sitem (4 + i.toNat) ↑i_1 ↑s + ∑ i_1, zed i.toNat ↑i_1 ↑f * col1 ↑e ↑t ↑s ↑i_1
  --> ⊢ (… + mq i * UU e f) t s = (pe ↑f • (UU e f * mq i) + ∑ g, zed i.toNat ↑g ↑f • UU e g) t s
  simp only [Matrix.add_apply, Matrix.sum_apply, Matrix.smul_apply, mP_eq, diagonal_mul]
  --> ⊢ ∑ x, zed i.toNat ↑e ↑x • (sitem 0 ↑t ↑t * UU x f t s) + (mq i * UU e f) t s = pe ↑f • (UU e f * mq i) t s + ∑ x, zed i.toNat ↑x ↑f • UU e x t s
  cases i <;> exact h

lemma H_P : HH n * tp n mP = tp n mP * HH n := by simp [HH_eq, mul_assoc, ← P_mpo, mul_tail (Rv_tp e_TP)]
lemma H_F : HH n * tp n mF = tp n mP * tp n mF * HH n := by simp [HH_eq, mul_assoc, ← F_mpo, mul_tail (Rv_tp e_TF), tp_mul]
lemma H_Q (i) : HH n * QQ n i = tp n mP * QQ n (!i) * HH n := by simp [HH_eq, mul_assoc, ← Q_mpo, mul_tail (Rv_Q _)]
lemma P_P : tp n mP * tp n mP = 1 := by simp [tp_mul, e_PP]
lemma comm_D {X : Mat n} (h : ∀ i, X * QQ n i = tp n mP * QQ n (!i) * X) : X * DD n = DD n * X := by
  simp [DD, h, mul_tail (h _), mul_assoc, mul_tail (P_Q _), mul_tail P_P, mul_tail Q_Q]

def phiL (m n : Bool) (t : P) : ℝ := phi m.toNat n.toNat t
def tauL (m n : Bool) (t : P) : ℝ := tau m.toNat n.toNat t
def eta : (n : ℕ) → Bool → Vec (n + 1)
  | 0, _ => 0
  | n + 1, y => (2⁻¹ : ℝ) • ∑ x, (kv (eta n x) (phiL x y) + kv (vac _) (tauL x y))
def eta2 (n) := (2⁻¹ : ℝ) • ∑ y, eta n y

lemma vac1_eq (t) : vac1 t = vacv t := by simp only [vac1, expect_bool]; /-> ⊢ 2⁻¹ * ∑ s, ice s.toNat ↑t = vacv ↑t -/ simp [(f_vac F.out t t.2).1, inv_mul_eq_div]
lemma vac_succ : vac (n + 1) = kv (vac n) vac1 := by ext; /-> x✝ : Fin (n + 1) → P  ⊢ vac (n + 1) x✝ = (kv (vac n)) vac1 x✝ -/ exact Fin.prod_univ_castSucc _
lemma vecs_eq (m n) : (mP *ᵥ vac1 = vac1 ∧ mJ *ᵥ vac1 = shutL true m n ∧ mq0 *ᵥ vac1 = 0 ∧ mq1 *ᵥ vac1 = 0) ∧ mP *ᵥ phiL m n = phiL m n ∧
    mJ *ᵥ phiL m n = shutL false m n ∧ mq0 *ᵥ phiL m n = 0 ∧ mq1 *ᵥ phiL m n = 0 ∧ mP *ᵥ tauL m n = tauL m n ∧ mJ *ᵥ tauL m n = (meterL m n · / 2) ∧
    mq0 *ᵥ mq1 *ᵥ tauL m n = phiL m n - vac1 := by
  fact h f_vecs F.out _ m.toNat_lt _ n.toNat_lt
  simp only [funext vac1_eq, funext_iff, and_assoc]; exact h
lemma P_vac : tp n mP *ᵥ vac n = vac n := by induction n <;> simp [tp_succ, vac_succ, vecs_eq true true, *]
lemma Q_vac (i) : QQ n i *ᵥ vac n = 0 := by cases i <;> induction n <;> simp [QQ_succ, vac_succ, add_mulVec, mq, vecs_eq true true, *]
lemma P_eta (y) : tp _ mP *ᵥ eta n y = eta n y := by
  induction n generalizing y <;> rw [eta, tp_succ] <;> simp [mulVec_add, mulVec_smul, fun m n => (vecs_eq m n).2, P_vac, *]
lemma D_eta (y) : DD _ *ᵥ eta (n + 1) y + vac _ = (2⁻¹ : ℝ) • ∑ x, kv (DD _ *ᵥ eta n x + vac _) (phiL x y) := by
  rw [vac_succ, DD, QQ_succ, QQ_succ true]
  --> ⊢ (((kr (QQ (n + 1) false)) mP + (kr 1) (mq false)) * ((kr (QQ (n + 1) true)) mP + (kr 1) (mq true))) *ᵥ eta (n + 1) y + (kv (vac (n + 1))) vac1 = …
  simp [eta, DD, ← mulVec_mulVec, mulVec_add, add_mulVec, mulVec_smul, fun m n => (vecs_eq m n).2, Q_vac, mq]; module

lemma H_vac : HH _ *ᵥ vac _ = DD _ *ᵥ eta2 n + vac _ := by
  have f (t : P) (m n : Bool) := (f_vac F.out t t.2).2.2.2 _ m.toNat_lt _ n.toNat_lt
  --> f : ∀ (t : P) (m n : Bool), ea n.toNat 22 = 1 ∧ eb n.toNat (↑t) 21 = vacv ↑t ∧ ∑ f ∈ range 23, eb n.toNat (↑t) f * ea m.toNat f = phi m.toNat n.toNat ↑t
  let W {n} (t : Fin n → P) := chain fun k => of fun e f : E => (ea 1 e * eb 1 (t (Fin.rev k)) f + ea 0 e * eb 0 (t k.rev) f) / 2
  have k (n) (t : Fin (n + 1) → P) (e) : W t e 21 = 2⁻¹ * ∑ y : Bool, ea y.toNat e * (DD (n + 1) *ᵥ eta n y + vac (n + 1)) t := by
    induction n generalizing e with
    --> t : Fin (0 + 1) → P  ⊢ W t e 21 = 2⁻¹ * ∑ y, ea y.toNat ↑e * (DD (0 + 1) *ᵥ eta 0 y + vac (0 + 1)) t
    | zero => simp [W, chain_succ, eta, vac, vac1_eq]; erw [(f _ true true).2.1, (f _ true false).2.1]; /-> ⊢ (ea 1 ↑e * vacv ↑(t 0) + ea 0 ↑e * vacv ↑(t 0)) / 2 = 2⁻¹ * (ea 1 ↑e * vacv ↑(t 0) + ea 0 ↑e * vacv ↑(t 0)) -/ ring
    | succ n ih =>
      --> ih : ∀ (t : Fin (n + 1) → P) (e : E), W t e 21 = 2⁻¹ * ∑ y, ea y.toNat ↑e * (DD (n + 1) *ᵥ eta n y + vac (n + 1)) t
      --> t : Fin (n + 1 + 1) → P
      --> ⊢ W t e 21 = 2⁻¹ * ∑ y, ea y.toNat ↑e * (DD (n + 1 + 1) *ᵥ eta (n + 1) y + vac (n + 1 + 1)) t
      simp only [W]; rw [chain_succ, mul_apply]
      --> ⊢ ∑ j, of (fun e f => (ea 1 ↑e * eb 1 ↑(t (Fin.rev 0)) ↑f + ea 0 ↑e * eb 0 ↑(t (Fin.rev 0)) ↑f) / 2) e j * chain (fun k => of fun e f => (ea 1 ↑e * eb 1 ↑(t k.succ.rev) ↑f + ea 0 ↑e * eb 0 ↑(t k.succ.rev) ↑f) / 2) j 21 = …
      have := ih (Fin.init t)
      --> this : ∀ (e : E), W (Fin.init t) e 21 = 2⁻¹ * ∑ y, ea y.toNat ↑e * (DD (n + 1) *ᵥ eta n y + vac (n + 1)) (Fin.init t)
      simp only [W, Fin.init] at this
      --> this : ∀ (e : E), chain (fun k => of fun e f => (ea 1 ↑e * eb 1 ↑(t k.rev.castSucc) ↑f + ea 0 ↑e * eb 0 ↑(t k.rev.castSucc) ↑f) / 2) e 21 = …
      simp only [Fin.rev_succ, this, D_eta, Fintype.sum_bool, Pi.smul_apply, Pi.add_apply (kv _ _), kv_apply, phiL, ← (f _ _ _).2.2, sum_range, of_apply, smul_eq_mul,
        Finset.mul_sum, ← sum_add_distrib, Fin.rev_zero]
      simp only [Bool.toNat, cond]; sums 0
  ext t
  --> t : Fin (n + 1) → P  ⊢ (HH (n + 1) *ᵥ vac (n + 1)) t = (DD (n + 1) *ᵥ eta2 n + vac (n + 1)) t
  trans W t 22 21
  --> ⊢ (HH (n + 1) *ᵥ vac (n + 1)) t = W t 22 21
  · simp only [mulVec, dotProduct, HH, of_apply, vac, mul_comm _ (∏ _, _), ← smul_eq_mul, ← Matrix.smul_apply, ← chain_smul, ← Matrix.sum_apply]
    --> ⊢ (∑ c, chain fun k => vac1 (c k) • smU Mbar SF (mir Ts t k) (c k)) 22 21 = W t 22 21
    rw [chain_sum fun k s => vac1 s • smU Mbar SF (mir Ts t k) s]
    --> ⊢ chain (fun k => ∑ s, vac1 s • smU Mbar SF (mir Ts t k) s) 22 21 = W t 22 21
    refine congrArg (chain · (22 : E) 21) ?_
    --> ⊢ … = fun k => of fun e f => (ea 1 ↑e * eb 1 ↑(t k.rev) ↑f + ea 0 ↑e * eb 0 ↑(t k.rev) ↑f) / 2
    ext k e f; fact h (f_vac F.out _ (t k.rev).2).2.2.1 e e.2 f f.2
    --> k : Fin (n + 1);  e f : E
    --> h : ∑ i, col1 (↑e) (tws ↑(t k.rev)) ↑i ↑f * vacv ↑i = (ea 1 ↑e * eb 1 ↑(t k.rev) ↑f + ea 0 ↑e * eb 0 ↑(t k.rev) ↑f) / 2
    --> ⊢ (∑ s, vac1 s • smU Mbar SF (mir Ts t k) s) e f = of (fun e f => …) e f
    simp [← h, UU_eq, Matrix.sum_apply, UU, vac1_eq, mir, Ts_val, mul_comm (vacv _)]
  --> ⊢ W t 22 21 = (DD (n + 1) *ᵥ eta2 n + vac (n + 1)) t
  · simp only [k, show (22 : E).1 = 22 from rfl, (f 0 true _).1]; simp [eta2, mulVec_add, mulVec_smul]; /-> ⊢ 2⁻¹ * ((DD (n + 1) *ᵥ eta n true) t + vac (n + 1) t + ((DD (n + 1) *ᵥ eta n false) t + vac (n + 1) t)) = 2⁻¹ * (DD (n + 1) *ᵥ eta n true) t + 2⁻¹ * (DD (n + 1) *ᵥ eta n false) t + vac (n + 1) t -/ ring

lemma J_vac (s) : (tp n mJ *ᵥ vac n) s = ∏ k, shutter 1 0 0 (s k) := by
  induction n; simp [vac]; /-> a✝ : ∀ (s : Fin n✝ → P), (tp n✝ mJ *ᵥ vac n✝) s = ∏ k, shutter 1 0 0 ↑(s k);  s : Fin (n✝ + 1) → P  ⊢ (tp (n✝ + 1) mJ *ᵥ vac (n✝ + 1)) s = ∏ k, shutter 1 0 0 ↑(s k) -/ simp [tp_succ, vac_succ, kv_apply, vecs_eq false false, Fin.prod_univ_castSucc, shutL, Fin.init, *]
lemma expect_snoc (f : (Fin (n + 1) → Bool) → ℝ) : 𝔼 y, f y = 2⁻¹ * ∑ x, 𝔼 y, f (Fin.snoc y x) := by
  rw [← expect_bool, ← Fair.of_bij (Fin.snocEquiv _).bijective, ← univ_product_univ, expect_product]; /-> ⊢ 𝔼 i, 𝔼 j, f ((Fin.snocEquiv fun i => Bool) (i, j)) = 𝔼 y, 𝔼 y_1, f (Fin.snoc y_1 y) -/ rfl

lemma J_eta (y s) : 𝔼 z, obs (Fin.snoc z y) s = 2 * (tp _ mJ *ᵥ eta n y) s := by
  induction n generalizing y with
  --> s : Fin (0 + 1) → P  ⊢ 𝔼 z, obs (Fin.snoc z y) s = 2 * (tp (0 + 1) mJ *ᵥ eta 0 y) s
  | zero => simp [obs, eta]
  | succ n ih =>
    --> ih : ∀ (y : Bool) (s : Fin (n + 1) → P), 𝔼 z, obs (Fin.snoc z y) s = 2 * (tp (n + 1) mJ *ᵥ eta n y) s
    --> s : Fin (n + 1 + 1) → P  ⊢ 𝔼 z, obs (Fin.snoc z y) s = 2 * (tp (n + 1 + 1) mJ *ᵥ eta (n + 1) y) s
    have k (z) : obs (Fin.snoc z y) s = obs z (Fin.init s) * shutL false (z (.last _)) y (s (.last _)) +
        (tp _ mJ *ᵥ vac _) (Fin.init s) * meterL (z (.last _)) y (s (.last _)) := by
      have this (m n t) : shutL true m n t = shutter 1 0 0 t := by rw [← (vecs_eq m n).1.2.1, (vecs_eq false false).1.2.1]; /-> ⊢ shutL true false false t = shutter 1 0 0 ↑t -/ rfl
      rw [J_vac, Fin.prod_univ_succ]
      --> ⊢ obs (Fin.snoc z y) s = … + (shutter 1 0 0 ↑(Fin.init s 0) * ∏ i, shutter 1 0 0 ↑(Fin.init s i.succ)) * …
      simp only [obs, Fin.sum_univ_castSucc, Fin.prod_univ_castSucc, Fin.succ_castSucc, Fin.snoc_castSucc]
      simp [gauge1, (Fin.le_last _).not_gt, (Fin.castSucc_ne_last _).symm, this, Fin.init, ← Finset.sum_mul]; ring
    --> k : ∀ (z : Fin (n + 1) → Bool), obs (Fin.snoc z y) s = obs z (Fin.init s) * shutL false (z (Fin.last n)) y (s (Fin.last (n + 1))) + (tp (n + 1) mJ *ᵥ vac (n + 1)) (Fin.init s) * meterL (z (Fin.last n)) y (s (Fin.last (n + 1)))
    rw [expect_snoc, eta, tp_succ]
    --> ⊢ 2⁻¹ * ∑ x, 𝔼 y_1, obs (Fin.snoc (Fin.snoc y_1 x) y) s = 2 * ((kr (tp (n + 1) mJ)) mJ *ᵥ 2⁻¹ • ∑ x, ((kv (eta n x)) (phiL x y) + (kv (vac (n + 1))) (tauL x y))) s
    simp only [k, Fin.snoc_last, expect_add_distrib, ← expect_mul, ih]
    --> ⊢ 2⁻¹ * ∑ x, (2 * (tp (n + 1) mJ *ᵥ eta n x) (Fin.init s) * shutL false x y (s (Fin.last (n + 1))) + (𝔼 i, (tp (n + 1) mJ *ᵥ vac (n + 1)) (Fin.init s)) * meterL x y (s (Fin.last (n + 1)))) = …
    simp [mulVec_add, mulVec_smul, kv_apply, fun m n => (vecs_eq m n).2]; ring

def JJ (x z : Vec n) := tp n mJ *ᵥ x ⬝ᵥ z

lemma saving_eq (t) : saving n t / 2 = JJ (eta2 n) (HH _ ^ t *ᵥ vac _) := by
  simp only [saving, expect_snoc, J_eta]
  --> ⊢ (fun s => 2⁻¹ * ∑ x, 2 * (tp (n + 1) mJ *ᵥ eta n x) s) ⬝ᵥ HH (n + 1) ^ t *ᵥ vac (n + 1) / 2 = …
  simp [JJ, eta2, mulVec_add, mulVec_smul, dotProduct, sum_div]; /-> ⊢ ∑ i, 2⁻¹ * (2 * (tp (n + 1) mJ *ᵥ eta n true) i + 2 * (tp (n + 1) mJ *ᵥ eta n false) i) * (HH (n + 1) ^ t *ᵥ vac (n + 1)) i / 2 = ∑ x, (2⁻¹ * (tp (n + 1) mJ *ᵥ eta n true) x + 2⁻¹ * (tp (n + 1) mJ *ᵥ eta n false) x) * (HH (n + 1) ^ t *ᵥ vac (n + 1)) x -/ sums 0

lemma eta_vac : JJ (eta2 n) (vac _) = n * first := by
  have a := (f_first F.out).1
  --> a : ∑ t ∈ range 34, shutter 1 0 0 t * vacv t = 1
  have b (m n : Bool) := (f_first F.out).2 _ m.toNat_lt _ n.toNat_lt
  --> b : ∀ (m n : Bool), ∑ t ∈ range 34, shutter 0 m.toNat n.toNat t * vacv t = 1 ∧ ∑ t ∈ range 34, meter 1 n.toNat t * vacv t + ∑ t ∈ range 34, meter 0 n.toNat t * vacv t = 4 * first
  simp only [sum_range] at a b
  --> a : ∑ i, shutter 1 0 0 ↑i * vacv ↑i = 1
  --> b : ∀ (m n : Bool), ∑ i, shutter 0 m.toNat n.toNat ↑i * vacv ↑i = 1 ∧ ∑ i, meter 1 n.toNat ↑i * vacv ↑i + ∑ i, meter 0 n.toNat ↑i * vacv ↑i = 4 * first
  have c (n) : tp n mJ *ᵥ vac n ⬝ᵥ vac n = 1 := by
    simpa [dotProduct, J_vac, vac, vac1_eq, prod_mul_distrib, a] using (Fintype.prod_sum fun (_ : Fin n) (t : P) => shutter 1 0 0 t * vacv t).symm
  have d (n y) : tp _ mJ *ᵥ eta n y ⬝ᵥ vac _ = n * first := by
    induction n generalizing y with | zero => simp [eta] | succ n ih => ?_
    --> ih : ∀ (y : Bool), tp (n + 1) mJ *ᵥ eta n y ⬝ᵥ vac (n + 1) = ↑n * first
    --> ⊢ tp (n + 1 + 1) mJ *ᵥ eta (n + 1) y ⬝ᵥ vac (n + 1 + 1) = ↑(n + 1) * first
    rw [eta, tp_succ, vac_succ (n := n + 1)]; simp [mulVec_add, mulVec_smul, fun m n => (vecs_eq m n).2, *]
    --> ⊢ 2⁻¹ * (↑n * first * shutL false true y ⬝ᵥ vac1) + 2⁻¹ * (fun x => meterL true y x / 2) ⬝ᵥ vac1 + (2⁻¹ * (↑n * first * shutL false false y ⬝ᵥ vac1) + 2⁻¹ * (fun x => meterL false y x / 2) ⬝ᵥ vac1) = (↑n + 1) * first
    simp only [dotProduct, shutL, meterL, vac1_eq, div_mul_eq_mul_div, ← sum_div]
    --> ⊢ 2⁻¹ * (↑n * first * ∑ i, shutter false.toNat true.toNat y.toNat ↑i * vacv ↑i) + 2⁻¹ * ((∑ i, meter true.toNat y.toNat ↑i * vacv ↑i) / 2) + (2⁻¹ * (↑n * first * ∑ i, shutter false.toNat false.toNat y.toNat ↑i * vacv ↑i) + 2⁻¹ * ((∑ i, meter false.toNat y.toNat ↑i * vacv ↑i) / 2)) = (↑n + 1) * first
    erw [(b true y).1, (b false y).1]; simp; /-> ⊢ 2⁻¹ * (↑n * first) + 2⁻¹ * ((∑ x, meter 1 y.toNat ↑x * vacv ↑x) / 2) + (2⁻¹ * (↑n * first) + 2⁻¹ * ((∑ x, meter 0 y.toNat ↑x * vacv ↑x) / 2)) = (↑n + 1) * first -/ linarith [(b y y).2]
  --> d : ∀ (n : ℕ) (y : Bool), tp (n + 1) mJ *ᵥ eta n y ⬝ᵥ vac (n + 1) = ↑n * first
  simp [JJ, eta2, mulVec_add, mulVec_smul, d]; /-> ⊢ 2⁻¹ * (↑n * first) + 2⁻¹ * (↑n * first) = ↑n * first -/ ring

end RF
end
end

section -- R.Block

namespace RF
open Matrix Finset Numerics
lemma psd_blocks {n} {M : ℕ → ℕ → ℝ} {q p s : ℕ → ℕ} {e : ℕ → ℕ → ℕ} (h : ∀ c < 5, psd (s c) fun i j => M (e c i) (e c j))
    (k : ∀ i < n, q i < 5 ∧ p i < s (q i) ∧ e (q i) (p i) = i ∧ ∀ j < n, q j = q i ∨ M i j = 0) : psd n M := fun x => by
  refine (sum_nonneg fun c hc => h c (mem_range.1 hc) fun a => ∑ i ∈ range n, if p i = a then if q i = c then x i else 0 else 0).trans_eq ?_
  --> ⊢ (∑ i ∈ range 5, ∑ i_1 ∈ range (s i), ∑ j ∈ range (s i), (∑ i_2 ∈ range n, if p i_2 = i_1 then if q i_2 = i then x i_2 else 0 else 0) * (fun i_2 j => M (e i i_2) (e i j)) i_1 j * ∑ i_2 ∈ range n, if p i_2 = j then if q i_2 = i then x i_2 else 0 else 0) = …
  trans ∑ i ∈ range n, ∑ j ∈ range n, ∑ c ∈ range 5, ∑ a ∈ range (s c), ∑ b ∈ range (s c),
    (if p i = a then if q i = c then x i else 0 else 0) * M (e c a) (e c b) * (if p j = b then if q j = c then x j else 0 else 0)
  --> ⊢ … = ∑ i ∈ range n, ∑ j ∈ range n, ∑ c ∈ range 5, ∑ a ∈ range (s c), ∑ b ∈ range (s c), (if p i = a then if q i = c then x i else 0 else 0) * M (e c a) (e c b) * if p j = b then if q j = c then x j else 0 else 0
  · simp only [sum_comm (s := range n) (t := range 5)]; refine sum_congr rfl fun c _ => ?_
    --> c : ℕ;  x✝ : c ∈ range 5
    --> ⊢ (∑ x_1 ∈ range (s c), ∑ x_2 ∈ range (s c), (∑ i ∈ range n, if p i = x_1 then if q i = c then x i else 0 else 0) * M (e c x_1) (e c x_2) * ∑ i ∈ range n, if p i = x_2 then if q i = c then x i else 0 else 0) = ∑ x_1 ∈ range n, ∑ x_2 ∈ range n, ∑ a ∈ range (s c), ∑ b ∈ range (s c), (if p x_1 = a then if q x_1 = c then x x_1 else 0 else 0) * M (e c a) (e c b) * if p x_2 = b then if q x_2 = c then x x_2 else 0 else 0
    simp only [sum_comm (s := range n) (t := range (s c))]; /-> ⊢ … = ∑ x_1 ∈ range (s c), ∑ y ∈ range (s c), ∑ x_2 ∈ range n, ∑ x_3 ∈ range n, (if p x_2 = x_1 then if q x_2 = c then x x_2 else 0 else 0) * M (e c x_1) (e c y) * if p x_3 = y then if q x_3 = c then x x_3 else 0 else 0 -/ simp only [← Finset.mul_sum, ← Finset.sum_mul] <;> (congr! 2; ring)
  --> ⊢ (∑ i ∈ range n, ∑ j ∈ range n, ∑ c ∈ range 5, ∑ a ∈ range (s c), ∑ b ∈ range (s c), (if p i = a then if q i = c then x i else 0 else 0) * M (e c a) (e c b) * if p j = b then if q j = c then x j else 0 else 0) = …
  refine sum_congr rfl fun i hi => sum_congr rfl fun j hj => ?_
  --> i : ℕ;  hi : i ∈ range n;  j : ℕ;  hj : j ∈ range n  ⊢ (∑ c ∈ range 5, …) = x i * M i j * x j
  rw [mem_range] at hi hj; obtain ⟨a, b, c, d⟩ := k i hi; obtain ⟨-, u, v, -⟩ := k j hj
  --> hi : i < n;  hj : j < n;  a : q i < 5;  b : p i < s (q i);  c : e (q i) (p i) = i
  --> d : ∀ j < n, q j = q i ∨ M i j = 0;  u : p j < s (q j);  v : e (q j) (p j) = j
  rw [sum_eq_single_of_mem (q i) (mem_range.2 a) fun _ _ h => by simp [h.symm]]
  --> ⊢ (∑ a ∈ range (s (q i)), ∑ b ∈ range (s (q i)), (if p i = a then if q i = q i then x i else 0 else 0) * M (e (q i) a) (e (q i) b) * if p j = b then if q j = q i then x j else 0 else 0) = x i * M i j * x j
  by_cases z : q j = q i
  --> z : q j = q i
  · rw [z] at u v; /-> u : p j < s (q i);  v : e (q i) (p j) = j -/ simp [z, b, c, u, v] <;> ring
  --> z : ¬q j = q i
  · simp [z, (d j hj).resolve_left z]
lemma nz_guard (s : Finset ℕ) (f : ℕ → ℕ) (g : ℕ → ℝ) {d} {e : ∀ o, Decidable (f o = 0)} :
    @ite _ (∑ o ∈ s, f o = 0) d 0 (∑ o ∈ s, @ite _ _ (e o) 0 (g o)) = ∑ o ∈ s, @ite _ _ (e o) 0 (g o) :=
  ite_eq_right_iff.2 fun h => (sum_eq_zero fun o p => if_pos (sum_eq_zero_iff.1 h o p)).symm
lemma psd_super (F : Facts) (n) (hn : n < 16) (h : ¬(3 < n ∧ n % 2 = 1)) : psd (sup_n (n / 4)) fun i j => sup_gap (n / 2 % 2) (n / 4) i j + (-1) ^ n * sup_gap (n / 2 % 2) (n / 4 + 4) i j :=
  have b : sup_n (n / 4) ≤ 1225 := by unfold sup_n side_n; /-> ⊢ ((if n / 4 % 4 = 3 ∨ n / 4 % 4 = 1 ∧ 0 = 0 then 23 else 35) * if n / 4 % 4 = 3 ∨ n / 4 % 4 = 1 ∧ 1 = 0 then 23 else 35) ≤ 1225 -/ split_ifs <;> simp
  psd_blocks (M := sup_mat n) (q := sup_sym (n / 4) 0) (p := sup_pos (n / 4)) (fun c hc => (f_super F n hn c hc).resolve_left h)
    fun i hi => ((f_sorted F n hn i (hi.trans_le b)).resolve_left h).resolve_left hi.not_ge

end RF
end

section -- R.Schat

/-! Hilbert-Schmidt norms of products of two matrix product operators, from supersolutions. -/
noncomputable section
namespace RF
set_option maxHeartbeats 400000
set_option autoImplicit false
open Finset Numerics Matrix BigOperators Chance

open Lean in
def factors : Expr → List Expr
  | .app (.app (.app (.app (.app (.app (.const ``HMul.hMul _) (.const ``Real _)) _) _) _) a) b => factors a ++ factors b
  | e => [e]
open Lean in
def peel : Expr → ℕ × Expr
  | e@(.app f (.lam _ _ b _)) => if f.isAppOf ``Finset.sum then let r := peel b; (r.1 + 1, r.2) else (0, e)
  | e => (0, e)
open Lean in
def shade (c : ℕ → UInt64) : Expr → UInt64
  | .bvar i => c i
  | .app f a => if f.isAppOf ``Fin.val || f.isAppOf ``OfNat.ofNat && f.getAppNumArgs == 1 then shade c a
    else if f.isAppOf ``OfNat.ofNat then shade c f else if [``HMul.hMul, ``HAdd.hAdd].any (f.isAppOfArity · 3) then 5 else mixHash (shade c f) (shade c a)
  | .mdata _ e => shade c e
  | e => e.hash
def colours (e : Lean.Expr) : List UInt64 :=
  let (n, b) := peel e
  ((fun c : List UInt64 => (List.range n).map fun v => ((factors b).map fun f => hash <| toString <| shade (fun i => if i == v then 1 else c.getD i 0) f).sum)^[4] []).reverse

open Lean Elab Tactic in
elab "sum_step" : tactic => withMainContext do
  let some (_, a, b) := (← instantiateMVars (← getMainTarget)).consumeMData.eq? | failure
  let some i := (colours b).head?.bind (colours a).idxOf? | failure
  evalTactic (← `(tactic| ((conv_lhs => pull_sum $(quote i)); try refine Finset.sum_congr rfl fun _ _ => ?_)))
/-- Proves two nested sums of products equal, matching their variables by colour refinement. -/
macro "einsum" : tactic => `(tactic| ((try simp only [Finset.mul_sum, Finset.sum_mul]); (repeat sum_step); all_goals ring1))

variable {n k : ℕ} {α : Type} [Fintype α]

def Sep (u : Draw → α → ℝ) (b : ℝ) : Prop := 0 ≤ b ∧ ∀ (x : α → ℝ) i, x i ≠ 0 → Ex (fun d => if ∑ i, u d i * x i = 0 then 1 else 0) b

lemma sep_one (n) : Sep (fun d (a : Fin n) => randint d a 4294967296) 4294967296⁻¹ := by
  suffices ∀ N : ℕ, 0 < N → Sep (fun d (a : Fin n) => randint d a N) N⁻¹ by simpa using this 4294967296
  refine fun N h => ⟨by positivity, fun x i hi => ((unif_randint N h Fin.val_injective).ex (fun u => if ∑ i, (u i).1 * x i = 0 then 1 else 0) fun _ => by positivity).le ?_⟩
  --> N : ℕ;  h : 0 < N;  x : Fin n → ℝ;  i : Fin n;  hi : x i ≠ 0
  --> ⊢ (𝔼 a, if ∑ i, ↑↑(a i) * x i = 0 then 1 else 0) ≤ (↑N)⁻¹
  have : NeZero N := ⟨h.ne'⟩
  rw [← Fair.of_bij (Equiv.funSplitAt i _).symm.bijective, ← univ_product_univ, expect_product, expect_comm]
  --> ⊢ (𝔼 j, 𝔼 i_1, if ∑ i_2, ↑↑((Equiv.funSplitAt i (Fin N)).symm (i_1, j) i_2) * x i_2 = 0 then 1 else 0) ≤ (↑N)⁻¹
  refine expect_le univ_nonempty fun u _ => ?_
  --> u : { j // j ≠ i } → Fin N;  x✝ : u ∈ univ
  --> ⊢ (𝔼 i_1, if ∑ i_2, ↑↑((Equiv.funSplitAt i (Fin N)).symm (i_1, u) i_2) * x i_2 = 0 then 1 else 0) ≤ (↑N)⁻¹
  rw [Fintype.expect_eq_sum_div_card, sum_boole, Fintype.card_fin, ← one_div]
  --> ⊢ ↑(#{x_1 | ∑ i_1, ↑↑((Equiv.funSplitAt i (Fin N)).symm (x_1, u) i_1) * x i_1 = 0}) / ↑N ≤ 1 / ↑N
  gcongr; norm_cast
  --> ⊢ #{x_1 | ∑ i_1, ↑↑((Equiv.funSplitAt i (Fin N)).symm (x_1, u) i_1) * x i_1 = 0} ≤ 1
  refine card_le_one.2 fun a ha b hb => ?_
  --> a : Fin N;  ha : a ∈ {x_1 | ∑ i_1, ↑↑((Equiv.funSplitAt i (Fin N)).symm (x_1, u) i_1) * x i_1 = 0}
  --> b : Fin N;  hb : b ∈ {x_1 | ∑ i_1, ↑↑((Equiv.funSplitAt i (Fin N)).symm (x_1, u) i_1) * x i_1 = 0}
  --> ⊢ a = b
  have := congrArg₂ (· - ·) (mem_filter.1 ha).2 (mem_filter.1 hb).2
  --> this : ∑ i_1, ↑↑((Equiv.funSplitAt i (Fin N)).symm (a, u) i_1) * x i_1 - ∑ i_1, ↑↑((Equiv.funSplitAt i (Fin N)).symm (b, u) i_1) * x i_1 = 0 - 0
  simp only [← sum_sub_distrib] at this
  --> this : ∑ x_1, (↑↑((Equiv.funSplitAt i (Fin N)).symm (a, u) x_1) * x x_1 - ↑↑((Equiv.funSplitAt i (Fin N)).symm (b, u) x_1) * x x_1) = 0 - 0
  rw [Fintype.sum_eq_single i (by simp +contextual)] at this
  --> this : ↑↑((Equiv.funSplitAt i (Fin N)).symm (a, u) i) * x i - ↑↑((Equiv.funSplitAt i (Fin N)).symm (b, u) i) * x i = 0 - 0
  simpa [sub_eq_zero, hi, Fin.val_inj] using this

lemma Sep.cons {u : Draw → α → ℝ} {b} (h : Sep u b) (n) : Sep (fun d (a : Fin n × α) => randint d a.1 4294967296 * u (part d 0) a.2) (4294967296⁻¹ + b) := by
  refine ⟨by linarith [h.1], fun x i hi => ?_⟩
  --> x : Fin n × α → ℝ;  i : Fin n × α;  hi : x i ≠ 0
  --> ⊢ Ex (fun d => if ∑ i, … d i * x i = 0 then 1 else 0) (4294967296⁻¹ + b)
  refine (Ex.bind (X := fun d (a : Fin n) => randint d a 4294967296) (f := fun v d => if ∑ i, u d i * ∑ a, v a * x (a, i) = 0 then 1 else 0)
    (b := fun v => (if ∑ a, v a * x (a, i.2) = 0 then 1 else 0) + b) 0 (by fun_prop) (by simp [randint, uniform, graft]) (fun v => ?_)
    (((sep_one n).2 (fun a => x (a, i.2)) i.1 hi).add h.1)).mono (fun d => by simp [Fintype.sum_prod_type_right, Finset.mul_sum, mul_assoc, mul_left_comm]) le_rfl
  --> v : Fin n → ℕ
  --> ⊢ Ex (fun d => if ∑ i, u d i * ∑ a, ↑(v a) * x (a, i) = 0 then 1 else 0) ((if ∑ a, ↑(v a) * x (a, i.2) = 0 then 1 else 0) + b)
  split_ifs with e
  --> e : ∑ a, ↑(v a) * x (a, i.2) = 0
  --> ⊢ Ex (fun d => if ∑ i, u d i * ∑ a, ↑(v a) * x (a, i) = 0 then 1 else 0) (1 + b)
  exacts [(Ex.const zero_le_one).mono (fun _ => by split_ifs <;> simp) (by linarith [h.1]), (h.2 _ _ e).le (by simp)]

def Pos (X : α → α → ℝ) : Prop := ∀ x : α → ℝ, 0 ≤ ∑ i, ∑ j, x i * X i j * x j
def hsq (L : α → Mat n) (A K : Mat n) (X : α → α → ℝ) : ℝ := ∑ a, ∑ b, X a b * trace ((L a)ᵀ * A * L b * K)

lemma hsq_nonneg (L : α → Mat n) {A K X} (a : PosSemidef A) (b : PosSemidef K) (h : Pos X) : 0 ≤ hsq L A K X := by
  obtain ⟨_, u, rfl⟩ := posSemidef_iff_eq_sum_vecMulVec.1 a
  --> u : Fin w✝ → (Fin n → P) → ℝ;  a : (∑ i, vecMulVec (u i) (star (u i))).PosSemidef
  --> ⊢ 0 ≤ hsq L (∑ i, vecMulVec (u i) (star (u i))) K X
  obtain ⟨_, v, rfl⟩ := posSemidef_iff_eq_sum_vecMulVec.1 b
  --> u : Fin w✝¹ → (Fin n → P) → ℝ;  v : Fin w✝ → (Fin n → P) → ℝ
  --> b : (∑ i, vecMulVec (v i) (star (v i))).PosSemidef
  --> ⊢ 0 ≤ hsq L (∑ i, vecMulVec (u i) (star (u i))) (∑ i, vecMulVec (v i) (star (v i))) X
  refine (Fintype.sum_nonneg fun i => Fintype.sum_nonneg fun j => h fun a => u i ⬝ᵥ L a *ᵥ v j).trans_eq ?_
  --> ⊢ ∑ i, ∑ i_1, ∑ i_2, ∑ j, u i ⬝ᵥ L i_2 *ᵥ v i_1 * X i_2 j * u i ⬝ᵥ L j *ᵥ v i_1 = …
  simp [hsq, Finset.mul_sum, mul_vecMulVec, ← mulVec_mulVec, dot_tr, sum_mulVec, vecMulVec_mulVec, sum_dotProduct]
  --> ⊢ ∑ x, ∑ i, ∑ i_1, ∑ j, u x ⬝ᵥ L i_1 *ᵥ v i * X i_1 j * u x ⬝ᵥ L j *ᵥ v i = ∑ x, ∑ x_1, ∑ x_2, ∑ i, X x x_1 * (u i ⬝ᵥ L x_1 *ᵥ v x_2 * u i ⬝ᵥ L x *ᵥ v x_2)
  sums 2 2 1 0

def Dual (X Y : α → α → ℝ) := Pos (X + Y) ∧ Pos (X - Y)

lemma hsq_pair (L : α → Mat n) {A B K X Y} (a : PosSemidef (A + B) ∧ PosSemidef (A - B)) (b : PosSemidef K) (h : Dual X Y) : |hsq L B K Y| ≤ hsq L A K X := by
  have p := add_nonneg (hsq_nonneg L a.1 b h.1) (hsq_nonneg L a.2 b h.2)
  --> p : 0 ≤ hsq L (A + B) K (X + Y) + hsq L (A - B) K (X - Y)
  have q := add_nonneg (hsq_nonneg L a.1 b h.2) (hsq_nonneg L a.2 b h.1)
  --> q : 0 ≤ hsq L (A + B) K (X - Y) + hsq L (A - B) K (X + Y)
  simp only [hsq, Pi.add_apply, Pi.sub_apply, add_mul, mul_add, sub_mul, mul_sub, trace_add, trace_sub, sum_add_distrib, sum_sub_distrib] at p q ⊢
  --> ⊢ |∑ a, ∑ b, Y a b * ((L a)ᵀ * B * L b * K).trace| ≤ ∑ a, ∑ b, X a b * ((L a)ᵀ * A * L b * K).trace
  exact abs_le.2 ⟨by linarith, by linarith⟩

def flow (U : α → α → M1) (A : M1) (X : α → α → ℝ) (a b : α) : ℝ := ∑ c, ∑ d, X c d * trace ((U a c)ᵀ * A * U b d * mK)
def hsn (U : α → α → M1) (l : α → ℝ) (n : ℕ) (A : M1) := hsq (Lad U l n) (tp n A) (tp n mK)

lemma hsn_succ (U : α → α → M1) (l A X) : hsn U l (n + 1) A X = hsn U l n A (flow U A X) := by
  have (X : Mat n) (u) : trace (kr X u) = trace X * trace u := by simp [trace, sum_snoc, kr_apply, sum_mul_sum]
  simp [hsn, hsq, flow, Lad, tp_succ, transpose_sum, Finset.sum_mul, Finset.mul_sum, this]; /-> ⊢ ∑ x, ∑ x_1, ∑ x_2, ∑ i, X x x_1 * (((Lad U l n i)ᵀ * tp n A * Lad U l n x_2 * tp n mK).trace * ((U i x)ᵀ * A * U x_2 x_1 * mK).trace) = ∑ x, ∑ b, ∑ x_1, ∑ i, X x_1 i * ((U x x_1)ᵀ * A * U b i * mK).trace * ((Lad U l n x)ᵀ * tp n A * Lad U l n b * tp n mK).trace -/ sums 3 2 0 0

variable [F : Fact Facts]

lemma super_bound (U : α → α → M1) (l) {A B : M1} {X Y G H} {p q : ℝ} (a : ∀ n, PosSemidef (tp n A + tp n B) ∧ PosSemidef (tp n A - tp n B)) (b : |q| ≤ p)
    (h0 : Dual (G - flow U A X) (H - flow U B Y)) (h1 : Dual (p • G - flow U A G) (q • H - flow U B H)) :
    hsn U l (n + 2) A X - hsn U l (n + 2) B Y ≤ p ^ n * hsn U l 0 A (flow U A G) - q ^ n * hsn U l 0 B (flow U B H) := by
  have k {X Y} (h : Dual X Y) (n) : |hsn U l n B Y| ≤ hsn U l n A X := hsq_pair _ (a n) (tp_psd d_K1G.left) h
  have s (n A X Y) : hsn U l n A (X - Y) = hsn U l n A X - hsn U l n A Y := by simp [hsn, hsq, sub_mul]
  have t (n A X) (p : ℝ) : hsn U l n A (p • X) = p * hsn U l n A X := by simp [hsn, hsq, Finset.mul_sum, mul_assoc]
  replace h0 := k h0 (n + 1); replace h1 := k h1
  --> h0 : |hsn U l (n + 1) B (H - flow U B Y)| ≤ hsn U l (n + 1) A (G - flow U A X)
  --> h1 : ∀ (n : ℕ), |hsn U l n B (q • H - flow U B H)| ≤ hsn U l n A (p • G - flow U A G)
  simp only [s, t, ← hsn_succ, abs_le] at h0 h1 b ⊢
  --> h0 : -(hsn U l (n + 1) A G - hsn U l (n + 1 + 1) A X) ≤ hsn U l (n + 1) B H - hsn U l (n + 1 + 1) B Y ∧ hsn U l (n + 1) B H - hsn U l (n + 1 + 1) B Y ≤ hsn U l (n + 1) A G - hsn U l (n + 1 + 1) A X
  --> h1 : ∀ (n : ℕ), -(p * hsn U l n A G - hsn U l (n + 1) A G) ≤ q * hsn U l n B H - hsn U l (n + 1) B H ∧ q * hsn U l n B H - hsn U l (n + 1) B H ≤ p * hsn U l n A G - hsn U l (n + 1) A G
  --> b : -p ≤ q ∧ q ≤ p
  --> ⊢ hsn U l (n + 2) A X - hsn U l (n + 2) B Y ≤ p ^ n * hsn U l (0 + 1) A G - q ^ n * hsn U l (0 + 1) B H
  suffices |q ^ n * hsn U l 1 B H - hsn U l (n + 1) B H| ≤ p ^ n * hsn U l 1 A G - hsn U l (n + 1) A G by linarith [h0.2, (abs_le.1 this).2]
  clear h0 k s t
  induction n with
  --> ⊢ |q ^ 0 * hsn U l 1 B H - hsn U l (0 + 1) B H| ≤ p ^ 0 * hsn U l 1 A G - hsn U l (0 + 1) A G
  | zero => simp
  --> ih : |q ^ n * hsn U l 1 B H - hsn U l (n + 1) B H| ≤ p ^ n * hsn U l 1 A G - hsn U l (n + 1) A G
  --> ⊢ |q ^ (n + 1) * hsn U l 1 B H - hsn U l (n + 1 + 1) B H| ≤ p ^ (n + 1) * hsn U l 1 A G - hsn U l (n + 1 + 1) A G
  | succ n ih => obtain ⟨u, v⟩ := abs_le.1 ih; rw [abs_le, pow_succ, pow_succ]; /-> u : -(p ^ n * hsn U l 1 A G - hsn U l (n + 1) A G) ≤ q ^ n * hsn U l 1 B H - hsn U l (n + 1) B H;  v : q ^ n * hsn U l 1 B H - hsn U l (n + 1) B H ≤ p ^ n * hsn U l 1 A G - hsn U l (n + 1) A G  ⊢ -(p ^ n * p * hsn U l 1 A G - hsn U l (n + 1 + 1) A G) ≤ q ^ n * q * hsn U l 1 B H - hsn U l (n + 1 + 1) B H ∧ q ^ n * q * hsn U l 1 B H - hsn U l (n + 1 + 1) B H ≤ p ^ n * p * hsn U l 1 A G - hsn U l (n + 1 + 1) A G -/ constructor <;> nlinarith [(h1 (n + 1)).1, (h1 (n + 1)).2, b.1, b.2]

def colM (n : ℕ) (C : ℕ → ℕ → ℕ → ℕ → ℝ) (a c : Fin n) : M1 := of fun o m => C a o m c
def lft {n} (a : Fin n) : ℝ := if a.1 + 1 = n then 1 else 0
def OP (n m : ℕ) (C : ℕ → ℕ → ℕ → ℕ → ℝ) (r : ℕ → ℝ) : Mat n := ∑ c : Fin m, r c • Lad (colM m C) lft n c
abbrev B2 (c : ℕ) := Fin (side_n c 0) × Fin (side_n c 1)
def WW (c : ℕ) (a b : B2 c) : M1 := colM _ (leg c 0) a.1 b.1 * (colM _ (leg c 1) a.2 b.2)ᵀ
def XS (n c : ℕ) : Mat n := OP n (side_n c 0) (leg c 0) (leg_end c 0) * (OP n (side_n c 1) (leg c 1) (leg_end c 1))ᵀ
def outM (k : ℕ) : M1 := of fun i j => outer k 0 i j
def flat {c} (f : ℕ → ℕ → ℝ) (a b : B2 c) : ℝ := f (a.2 + side_n c 1 * a.1) (b.2 + side_n c 1 * b.1)
def ends2 (c : ℕ) (a b : B2 c) : ℝ := leg_end c 0 a.1 * leg_end c 1 a.2 * (leg_end c 0 b.1 * leg_end c 1 b.2)
def hf (k s a b c d m n : ℕ) : ℝ := ∑ o : P, ∑ i : P, leg (k % 4) s a o m c * outer k s o i * leg (k % 4) s b i n d

lemma flow_eq (X a b) : flow (WW (k % 4)) (outM k) X a b = ∑ c, ∑ d, X c d * ∑ m : P, ∑ n : P, hf k 0 a.1 b.1 c.1 d.1 m n * hf k 1 a.2 b.2 c.2 d.2 m n := by
  have (o i : P) : outer k 1 o i = mK i o := by rw [← e_Kt]; /-> ⊢ outer k 1 ↑o ↑i = mKᵀ i o -/ rfl
  unfold flow; congr! 3
  --> a✝¹ : x✝¹ ∈ univ;  a✝ : x✝ ∈ univ
  --> ⊢ ((WW (k % 4) a x✝¹)ᵀ * outM k * WW (k % 4) b x✝ * mK).trace = ∑ m, ∑ n, hf k 0 ↑a.1 ↑b.1 ↑x✝¹.1 ↑x✝.1 ↑m ↑n * hf k 1 ↑a.2 ↑b.2 ↑x✝¹.2 ↑x✝.2 ↑m ↑n
  simp only [trace, Matrix.diag, WW, mul_apply, transpose_apply, hf, this, colM, outM, of_apply]; /-> ⊢ ∑ i, ∑ x, (∑ x_1, (∑ j, (∑ j_1, leg (k % 4) 0 ↑a.1 ↑j ↑j_1 ↑x✝¹.1 * leg (k % 4) 1 ↑a.2 ↑i ↑j_1 ↑x✝¹.2) * outer k 0 ↑j ↑x_1) * ∑ j, leg (k % 4) 0 ↑b.1 ↑x_1 ↑j ↑x✝.1 * leg (k % 4) 1 ↑b.2 ↑x ↑j ↑x✝.2) * mK x i = ∑ x, ∑ n, (∑ o, ∑ i, leg (k % 4) 0 ↑a.1 ↑o ↑x ↑x✝¹.1 * outer k 0 ↑o ↑i * leg (k % 4) 0 ↑b.1 ↑i ↑n ↑x✝.1) * ∑ x_1, ∑ x_2, leg (k % 4) 1 ↑a.2 ↑x_1 ↑x ↑x✝¹.2 * mK x_2 x_1 * leg (k % 4) 1 ↑b.2 ↑x_2 ↑n ↑x✝.2 -/ einsum

lemma XS_eq (c A) : trace ((XS n c)ᵀ * tp n A * XS n c * tp n mK) = hsn (WW c) (fun a => lft a.1 * lft a.2) n A (ends2 c) := by
  have : XS n c = ∑ a : B2 c, (leg_end c 0 a.1 * leg_end c 1 a.2) • Lad (WW c) (fun a => lft a.1 * lft a.2) n a := by
    simp only [XS, OP, transpose_sum, transpose_smul, Lad_tr, sum_mul_sum, smul_mul_smul_comm, Lad_mul, Fintype.sum_prod_type]; /-> ⊢ ∑ x, ∑ x_1, (leg_end c 0 ↑x * leg_end c 1 ↑x_1) • Lad (fun a b => colM (side_n c 0) (leg c 0) a.1 b.1 * (colM (side_n c 1) (leg c 1) a.2 b.2)ᵀ) (fun a => lft a.1 * lft a.2) n (x, x_1) = ∑ x, ∑ x_1, (leg_end c 0 ↑x * leg_end c 1 ↑x_1) • Lad (WW c) (fun a => lft a.1 * lft a.2) n (x, x_1) -/ rfl
  simp [this, hsn, hsq, ends2, transpose_sum, Finset.sum_mul, Finset.mul_sum]; /-> ⊢ ∑ x, ∑ i, leg_end c 0 ↑x.1 * leg_end c 1 ↑x.2 * (leg_end c 0 ↑i.1 * leg_end c 1 ↑i.2 * ((Lad (WW c) (fun a => lft a.1 * lft a.2) n i)ᵀ * tp n A * Lad (WW c) (fun a => lft a.1 * lft a.2) n x * tp n mK).trace) = ∑ a, ∑ b, leg_end c 0 ↑a.1 * leg_end c 1 ↑a.2 * (leg_end c 0 ↑b.1 * leg_end c 1 ↑b.2) * ((Lad (WW c) (fun a => lft a.1 * lft a.2) n a)ᵀ * tp n A * Lad (WW c) (fun a => lft a.1 * lft a.2) n b * tp n mK).trace -/ sums 1 0

lemma skip_zero (x y : ℝ) {d} : @ite _ ((if x = 0 then 0 else 1) = 0) d 0 (x * y) = x * y := by simp +contextual
lemma sparse_sum {m c} {p a : ℕ → ℕ} {f : ℕ → ℝ} (hm : ∀ i, p i < m) (g : ℕ → ℝ) (h : ∀ j < m, (if m ≤ j ∨ f j = 0 then 0 else 1) = 0 ∨ a j < c ∧ p (a j) = j) (k : ∀ i < c, a (p i) = i) :
    ∑ i ∈ range c, g (p i) * (if c ≤ i then 0 else f (p i)) = ∑ j ∈ range m, f j * g j := by
  refine sum_of_injOn p (fun _ => ?_) (fun _ => ?_) (fun j => ?_) ?_ <;> simp <;> grind

lemma side_pos (c s) : 0 < side_n c s := by unfold side_n; /-> ⊢ 0 < if c = 3 ∨ c = 1 ∧ s = 0 then 23 else 35 -/ split <;> simp
lemma pair_eq {m} (a : Fin m) (b : Fin n) : (b + n * a) / n = a ∧ (b + n * a) % n = b ∧ b + n * a < m * n ∧ ¬ m * n ≤ b + n * a := by
  simpa [Nat.add_mul_div_left _ _ b.pos, Nat.mod_eq_of_lt] using (finProdFinEquiv (a, b)).2
lemma sum_pairs {M} [AddCommMonoid M] (m n) (f : ℕ → M) : ∑ i ∈ range (m * n), f i = ∑ a : Fin m, ∑ b : Fin n, f (b + n * a) := by
  rw [sum_range, ← finProdFinEquiv.sum_comp, Fintype.sum_prod_type]; /-> ⊢ ∑ x, ∑ y, f ↑(finProdFinEquiv (x, y)) = ∑ a, ∑ b, f (↑b + n * ↑a) -/ rfl

lemma Ex.absurd {f b} (h : Ex f b) (k : ∀ d, Passes d → 1 ≤ f d) : 1 < 10 ^ 9 * b := h.markov one_pos k (lucky F.out)

lemma outM_zero (h : ¬ k < 5) : outM k = 0 := by ext; simp (disch := omega) only [outM, of_apply, outer, if_neg]; /-> i✝ j✝ : P  ⊢ 0 = 0 i✝ j✝ -/ rfl

lemma flow_image (hk : k < 5) : flow (WW (k % 4)) (outM k) (flat (sup_get 0 k)) = flat (sup_image k) := by
  ext a b; by_contra h
  --> a b : B2 (k % 4)
  --> h : ¬flow (WW (k % 4)) (outM k) (flat (sup_get 0 k)) a b = flat (Numerics.sup_image k) a b  ⊢ False
  refine absurd ((((((sep_one _).cons _).cons _).cons _).2 (fun i => (flow (WW (k % 4)) (outM k) (flat (sup_get 0 k)) - flat (sup_image k) : B2 _ → B2 _ → ℝ) (i.1, i.2.1) i.2.2)
    (a.1, a.2, b) (sub_ne_zero.2 h)).absurd fun d hd => (if_pos ?_).ge) (by norm_num)
  --> d : Draw;  hd : Passes d
  --> ⊢ ∑ i, (fun d a => ↑(randint d (↑a.1) 4294967296) * (↑(randint (part d 0) (↑a.2.1) 4294967296) * (↑(randint (part (part d 0) 0) (↑a.2.2.1) 4294967296) * ↑(randint (part (part (part d 0) 0) 0) (↑a.2.2.2) 4294967296)))) d i * (flow (WW (k % 4)) (outM k) (flat (sup_get 0 k)) - flat (Numerics.sup_image k)) (i.1, i.2.1) i.2.2 = 0
  have e := t_super hd k hk
  --> e : sup_test k d = 1
  unfold sup_test at e
  extract_lets u v v0 w x x0 y p0 p q at e
  --> u : ℕ → ℕ → ℝ;  v : ℕ → ℕ → ℕ → ℕ → ℕ → ℝ;  v0 : ℕ → ℕ → ℕ → ℕ → ℕ → ℕ;  w x : ℕ → ℕ → ℕ → ℕ → ℝ
  --> x0 : ℕ → ℕ → ℕ → ℕ → ℕ;  y p0 p : ℕ → ℕ → ℕ;  q : ℕ → ℕ → ℝ
  obtain ⟨e1, e0, e2⟩ := (Ne.ite_eq_left_iff one_ne_zero).1 e
  --> e1 : (∑ r ∈ range (side_n (k % 4) 1 * side_n (k % 4) 1), ∑ j ∈ range (side_n (k % 4) 0 * side_n (k % 4) 0), if y r j = 0 ∨ sup_test.pat y r j - 1 < sup_test.pat y r 1224 ∧ p r (sup_test.pat y r j - 1) = j then 0 else 1) = 0
  --> e0 : (∑ r ∈ range (side_n (k % 4) 1 * side_n (k % 4) 1), ∑ i ∈ range (sup_test.pat y r 1224), if sup_test.pat y r (p r i) - 1 = i then 0 else 1) = 0
  clear e h
  have d0 (d a) : deeper d 0 a = randint d a 4294967296 := by rw [deeper, if_pos rfl]
  have d1 (d n a) : deeper d (n + 1) a = deeper (part d 0) n a := by rw [deeper, if_neg n.succ_ne_zero, Nat.add_sub_cancel]
  simp only [sum_eq_zero_iff, Ne.ite_eq_left_iff Nat.zero_ne_one, mem_range] at e1 e0
  --> e1 : ∀ i < side_n (k % 4) 1 * side_n (k % 4) 1, ∀ i_1 < side_n (k % 4) 0 * side_n (k % 4) 0, y i i_1 = 0 ∨ sup_test.pat y i i_1 - 1 < sup_test.pat y i 1224 ∧ p i (sup_test.pat y i i_1 - 1) = i_1
  --> e0 : ∀ i < side_n (k % 4) 1 * side_n (k % 4) 1, ∀ i_1 < sup_test.pat y i 1224, sup_test.pat y i (p i i_1) - 1 = i_1
  simp only [x0, skip_zero] at e2
  rw [sum_congr rfl fun m _ => sum_congr rfl fun i hi => sum_congr rfl fun n _ => congrArg (x 1 m n i * ·)
    (show ∑ j ∈ range (sup_test.pat y i 1224), x 0 m n (p i j) * q i j = _ from
      sparse_sum (p := p i) (f := sup_row k i) (fun _ => Nat.mod_lt _ (Nat.mul_pos (side_pos ..) (side_pos ..))) (x 0 m n) (e1 i (mem_range.1 hi)) (e0 i (mem_range.1 hi)))] at e2
  --> e2 : ∑ m ∈ range 34, ∑ i ∈ range (side_n (k % 4) 1 * side_n (k % 4) 1), ∑ n ∈ range 34, x 1 m n i * ∑ j ∈ range (side_n (k % 4) 0 * side_n (k % 4) 0), sup_row k i j * x 0 m n j = ∑ a ∈ range (side_n (k % 4) 0), ∑ b ∈ range (side_n (k % 4) 1), ∑ c ∈ range (side_n (k % 4) 0), ∑ e ∈ range (side_n (k % 4) 1), u 0 a * (u 1 b * (u 2 c * u 3 e)) * Numerics.sup_image k (b + side_n (k % 4) 1 * a) (e + side_n (k % 4) 1 * c)
  have e3 (s m n) (c e : Fin (side_n (k % 4) s)) : x s m n (e + side_n (k % 4) s * c) =
      ∑ a : Fin (side_n (k % 4) s), ∑ b : Fin (side_n (k % 4) s), u s a * u (s + 2) b * hf k s a b c e m n := by
    simp only [x, nz_guard]; simp only [v0, skip_zero]; simp only [pair_eq, if_false, w, v, (Fin.is_lt _).not_ge, sum_range, hf, mul_one, mul_zero, add_zero]; /-> ⊢ ∑ i, (∑ x, u s ↑x * leg (k % 4) s (↑x) (↑i) m ↑c) * ∑ x, outer k s ↑i ↑x * ∑ x_1, u (s + 2) ↑x_1 * leg (k % 4) s (↑x_1) (↑x) n ↑e = ∑ a, ∑ b, u s ↑a * u (s + 2) ↑b * ∑ o, ∑ i, leg (k % 4) s (↑a) (↑o) m ↑c * outer k s ↑o ↑i * leg (k % 4) s (↑b) (↑i) n ↑e -/ einsum
  clear e1 e0 x0 p0 p q y; clear_value x
  simp only [Pi.sub_apply, mul_sub, sum_sub_distrib, sub_eq_zero, flow_eq, Fintype.sum_prod_type, flat]
  refine .trans ?_ (e2.trans (by simp [sum_range, u, d0, d1]))
  simp only [sum_pairs, e3, sup_row, pair_eq, Nat.mod_eq_of_lt (Fin.is_lt _)]
  simp [sum_range, u, d0, d1]
  einsum

lemma bprev_spec (k s a c j) : bprev k s a c j ≤ j ∧ ∀ i < j, bprev k s a c j ≤ i → bhalf k s a c (i / 34) (i % 34) = 0 := by
  induction j <;> rw [bprev] <;> simp [bnz]; /-> a✝ : bprev k s a c n✝ ≤ n✝ ∧ ∀ i < n✝, bprev k s a c n✝ ≤ i → bhalf k s a c (i / 34) (i % 34) = 0  ⊢ (if bhalf k s a c (n✝ / 34) (n✝ % 34) = 0 then bprev k s a c n✝ else n✝ + 1) ≤ n✝ + 1 ∧ ∀ i ≤ n✝, (if bhalf k s a c (n✝ / 34) (n✝ % 34) = 0 then bprev k s a c n✝ else n✝ + 1) ≤ i → bhalf k s a c (i / 34) (i % 34) = 0 -/ grind

lemma bsum_eq (k a b c e j) : bsum k a b c e j = ∑ i ∈ range j, bhalf k 0 a c (i / 34) (i % 34) * bhalf k 1 b e (i / 34) (i % 34) := by
  induction j using Nat.case_strong_induction_on <;> rw [bsum] <;> simp
  --> a✝ : ∀ m ≤ n✝, bsum k a b c e m = ∑ i ∈ range m, bhalf k 0 a c (i / 34) (i % 34) * bhalf k 1 b e (i / 34) (i % 34)
  --> ⊢ bsum k a b c e (min n✝ (bprev k 0 a c (bprev k 1 b e n✝))) + bhalf k 0 a c (n✝ / 34) (n✝ % 34) * bhalf k 1 b e (n✝ / 34) (n✝ % 34) = ∑ i ∈ range (n✝ + 1), …
  rename_i j ih
  --> ih : ∀ m ≤ j, bsum k a b c e m = ∑ i ∈ range m, bhalf k 0 a c (i / 34) (i % 34) * bhalf k 1 b e (i / 34) (i % 34)
  --> ⊢ bsum k a b c e (min j (bprev k 0 a c (bprev k 1 b e j))) + bhalf k 0 a c (j / 34) (j % 34) * bhalf k 1 b e (j / 34) (j % 34) = ∑ i ∈ range (j + 1), …
  rw [ih _ (by simp), sum_range_succ, add_left_inj]
  --> ⊢ ∑ i ∈ range …, … = ∑ x ∈ range j, bhalf k 0 a c (x / 34) (x % 34) * bhalf k 1 b e (x / 34) (x % 34)
  refine sum_subset (by simp) fun i p q => ?_
  --> i : ℕ;  p : i ∈ range j;  q : i ∉ range (min j (bprev k 0 a c (bprev k 1 b e j)))
  --> ⊢ bhalf k 0 a c (i / 34) (i % 34) * bhalf k 1 b e (i / 34) (i % 34) = 0
  have := (bprev_spec k 1 b e j).2 i; have := (bprev_spec k 0 a c (bprev k 1 b e j)).2 i
  --> this✝ : i < j → bprev k 1 b e j ≤ i → bhalf k 1 b e (i / 34) (i % 34) = 0
  --> this : i < bprev k 1 b e j → bprev k 0 a c (bprev k 1 b e j) ≤ i → bhalf k 0 a c (i / 34) (i % 34) = 0
  clear ih; grind

lemma bhalf_eq (k s a c m n) : bhalf k s a c m n = ∑ o ∈ range 34, bdot (k % 4) s a m o * bout k s c n o := by
  unfold bhalf; rw [nz_guard]; /-> ⊢ (∑ o ∈ range 34, if bdot_nz (k % 4) s a m o = 0 then 0 else …) = ∑ o ∈ range 34, bdot (k % 4) s a m o * bout k s c n o -/ exact sum_congr rfl fun _ _ => skip_zero ..
attribute [local irreducible] bhalf bnz in
lemma flow_ends (hk : k < 5) (a b) : flow (WW (k % 4)) (outM k) (ends2 _) a b = flat (fun i j => sup_low k (min i j) (max i j)) a b := by
  have e (a b c e) := (bsum_eq k a b c e 1156).trans (sum_pairs 34 34 _)
  --> e : ∀ (a b c e : ℕ), bsum k a b c e 1156 = ∑ a_1, ∑ b_1, bhalf k 0 a c ((↑b_1 + 34 * ↑a_1) / 34) ((↑b_1 + 34 * ↑a_1) % 34) * bhalf k 1 b e ((↑b_1 + 34 * ↑a_1) / 34) ((↑b_1 + 34 * ↑a_1) % 34)
  simp only [pair_eq] at e

  --> e : ∀ (a b c e : ℕ), bsum k a b c e 1156 = ∑ x, ∑ x_1, bhalf k 0 a c ↑x ↑x_1 * bhalf k 1 b e ↑x ↑x_1
  trans bsum k a.1 a.2 b.1 b.2 1156
  --> ⊢ flow (WW (k % 4)) (outM k) (ends2 (k % 4)) a b = bsum k (↑a.1) (↑a.2) (↑b.1) (↑b.2) 1156
  · simp only [e, flow_eq, Fintype.sum_prod_type, ends2, hf, bhalf_eq]; simp only [bout, bdot, sum_range, (Fin.is_lt _).not_ge, if_false]
    einsum
  --> ⊢ bsum k (↑a.1) (↑a.2) (↑b.1) (↑b.2) 1156 = flat (fun i j => sup_low k (min i j) (max i j)) a b
  simp only [flat, min_def, max_def]
  --> ⊢ … = sup_low k (if ↑a.2 + side_n (k % 4) 1 * ↑a.1 ≤ ↑b.2 + side_n (k % 4) 1 * ↑b.1 then ↑a.2 + side_n (k % 4) 1 * ↑a.1 else ↑b.2 + side_n (k % 4) 1 * ↑b.1) (if ↑a.2 + side_n (k % 4) 1 * ↑a.1 ≤ ↑b.2 + side_n (k % 4) 1 * ↑b.1 then ↑b.2 + side_n (k % 4) 1 * ↑b.1 else ↑a.2 + side_n (k % 4) 1 * ↑a.1)
  split_ifs with h
  --> h : ↑a.2 + side_n (k % 4) 1 * ↑a.1 ≤ ↑b.2 + side_n (k % 4) 1 * ↑b.1
  --> ⊢ … = sup_low k (↑a.2 + side_n (k % 4) 1 * ↑a.1) (↑b.2 + side_n (k % 4) 1 * ↑b.1)
  · simp only [sup_low, h, sup_n, pair_eq, and_self, if_true]
  --> h : ¬↑a.2 + side_n (k % 4) 1 * ↑a.1 ≤ ↑b.2 + side_n (k % 4) 1 * ↑b.1
  --> ⊢ … = sup_low k (↑b.2 + side_n (k % 4) 1 * ↑b.1) (↑a.2 + side_n (k % 4) 1 * ↑a.1)
  simp only [sup_low, le_of_not_ge h, sup_n, pair_eq, and_self, if_true, e]
  --> ⊢ ∑ x, ∑ x_1, bhalf k 0 ↑a.1 ↑b.1 ↑x ↑x_1 * bhalf k 1 ↑a.2 ↑b.2 ↑x ↑x_1 = ∑ x, ∑ x_1, bhalf k 0 ↑b.1 ↑a.1 ↑x ↑x_1 * bhalf k 1 ↑b.2 ↑a.2 ↑x ↑x_1
  rw [sum_comm]; refine sum_congr rfl fun m p => sum_congr rfl fun n q => ?_
  --> m : Fin 34;  p : m ∈ univ;  n : Fin 34;  q : n ∈ univ
  --> ⊢ bhalf k 0 ↑a.1 ↑b.1 ↑n ↑m * bhalf k 1 ↑a.2 ↑b.2 ↑n ↑m = bhalf k 0 ↑b.1 ↑a.1 ↑m ↑n * bhalf k 1 ↑b.2 ↑a.2 ↑m ↑n
  rw [f_bsym F.out k hk 0 two_pos _ a.1.2 _ b.1.2 n n.2 m m.2, f_bsym F.out k hk 1 one_lt_two _ a.2.2 _ b.2.2 n n.2 m m.2]

lemma hs_bound (c) (hc : c < 4) (a : ∀ n, PosSemidef (tp n (outM c) + tp n (outM (c + 4))) ∧ PosSemidef (tp n (outM c) - tp n (outM (c + 4)))) :
    let Z k := trace ((XS (n + 2) c)ᵀ * tp (n + 2) (outM k) * XS (n + 2) c * tp (n + 2) mK); Z c - Z (c + 4) ≤ sup_end c n - sup_end (c + 4) n := by
  have e (k) (h : k % 4 = c) : flat (sup_get 0 k) - flow (WW c) (outM k) (ends2 c) = flat (sup_gap 0 k) ∧ flow (WW c) (outM k) (flat (sup_get 0 k)) = flat (sup_image k) := by
    subst h
    --> hc : k % 4 < 4
    --> a : ∀ (n : ℕ), (tp n (outM (k % 4)) + tp n (outM (k % 4 + 4))).PosSemidef ∧ (tp n (outM (k % 4)) - tp n (outM (k % 4 + 4))).PosSemidef
    --> ⊢ flat (sup_get 0 k) - flow (WW (k % 4)) (outM k) (ends2 (k % 4)) = flat (sup_gap 0 k) ∧ flow (WW (k % 4)) (outM k) (flat (sup_get 0 k)) = flat (Numerics.sup_image k)
    by_cases h : k < 5
    --> h : k < 5
    · exact ⟨by ext; simp [flow_ends h, flat, sup_gap, h], flow_image h⟩
    --> h : ¬k < 5
    · constructor <;> ext <;> simp [flow, flat, outM_zero h, sup_gap, Numerics.sup_image, sup_get, h]
  have p (z) (hz : z < 2) : Dual (@flat c (sup_gap z c)) (flat (sup_gap z (c + 4))) := by
    have k (s) (hs : s < 2) (h : c = 0 ∨ s = 0) : Pos (@flat c (sup_gap z c) + (-1 : ℝ) ^ (4 * c + 2 * z + s) • flat (sup_gap z (c + 4))) := fun x => by
      --> s : ℕ;  hs : s < 2;  h : c = 0 ∨ s = 0;  x : B2 c → ℝ
      --> ⊢ 0 ≤ ∑ i, ∑ j, x i * (flat (sup_gap z c) + (-1) ^ (4 * c + 2 * z + s) • flat (sup_gap z (c + 4))) i j * x j
      refine (psd_super F.out (4 * c + 2 * z + s) (by omega) (by omega) fun i => x (⟨i / side_n c 1 % _, Nat.mod_lt _ (side_pos ..)⟩, ⟨i % _, Nat.mod_lt _ (side_pos ..)⟩)).trans_eq ?_
      --> ⊢ ∑ i ∈ range (sup_n ((4 * c + 2 * z + s) / 4)), ∑ j ∈ range (sup_n ((4 * c + 2 * z + s) / 4)), x (⟨i / side_n c 1 % side_n c 0, ⋯⟩, ⟨i % side_n c 1, ⋯⟩) * (fun i j => sup_gap ((4 * c + 2 * z + s) / 2 % 2) ((4 * c + 2 * z + s) / 4) i j + (-1) ^ (4 * c + 2 * z + s) * sup_gap ((4 * c + 2 * z + s) / 2 % 2) ((4 * c + 2 * z + s) / 4 + 4) i j) i j * x (⟨j / side_n c 1 % side_n c 0, ⋯⟩, ⟨j % side_n c 1, ⋯⟩) = …
      rw [show (4 * c + 2 * z + s) / 4 = c by omega, show (4 * c + 2 * z + s) / 2 % 2 = z by omega]
      --> ⊢ ∑ i ∈ range (sup_n c), ∑ j ∈ range (sup_n c), … * (fun i j => sup_gap z c i j + (-1) ^ (4 * c + 2 * z + s) * sup_gap z (c + 4) i j) i j * … = …
      simp only [sup_n, Nat.mod_eq_of_lt hc, sum_pairs, pair_eq]; /-> ⊢ ∑ x_1, ∑ x_2, ∑ x_3, ∑ x_4, x (⟨↑x_1 % side_n c 0, ⋯⟩, ⟨↑x_2, ⋯⟩) * (sup_gap z c (↑x_2 + side_n c 1 * ↑x_1) (↑x_4 + side_n c 1 * ↑x_3) + (-1) ^ (4 * c + 2 * z + s) * sup_gap z (c + 4) (↑x_2 + side_n c 1 * ↑x_1) (↑x_4 + side_n c 1 * ↑x_3)) * x (⟨↑x_3 % side_n c 0, ⋯⟩, ⟨↑x_4, ⋯⟩) = … -/ simp [flat, Nat.mod_eq_of_lt, Fintype.sum_prod_type]
    norm_num [pow_add, pow_mul] at k
    --> k : ∀ s ≤ 1, c = 0 ∨ s = 0 → Pos (flat (sup_gap z c) + (-1) ^ s • flat (sup_gap z (c + 4)))
    refine ⟨by simpa using k 0, ?_⟩
    --> ⊢ Pos (flat (sup_gap z c) - flat (sup_gap z (c + 4)))
    rcases c with _ | c
    --> hc : 0 < 4
    --> a : ∀ (n : ℕ), (tp n (outM 0) + tp n (outM (0 + 4))).PosSemidef ∧ (tp n (outM 0) - tp n (outM (0 + 4))).PosSemidef
    --> e : ∀ (k : ℕ), k % 4 = 0 → flat (sup_get 0 k) - flow (WW 0) (outM k) (ends2 0) = flat (sup_gap 0 k) ∧ flow (WW 0) (outM k) (flat (sup_get 0 k)) = flat (Numerics.sup_image k)
    --> k : ∀ s ≤ 1, 0 = 0 ∨ s = 0 → Pos (flat (sup_gap z 0) + (-1) ^ s • flat (sup_gap z (0 + 4)))
    --> ⊢ Pos (flat (sup_gap z 0) - flat (sup_gap z (0 + 4)))
    · simpa [sub_eq_add_neg] using k 1
    --> hc : c + 1 < 4
    --> a : ∀ (n : ℕ), (tp n (outM (c + 1)) + tp n (outM (c + 1 + 4))).PosSemidef ∧ (tp n (outM (c + 1)) - tp n (outM (c + 1 + 4))).PosSemidef
    --> e : ∀ (k : ℕ), k % 4 = c + 1 → flat (sup_get 0 k) - flow (WW (c + 1)) (outM k) (ends2 (c + 1)) = flat (sup_gap 0 k) ∧ flow (WW (c + 1)) (outM k) (flat (sup_get 0 k)) = flat (Numerics.sup_image k)
    --> k : ∀ s ≤ 1, c + 1 = 0 ∨ s = 0 → Pos (flat (sup_gap z (c + 1)) + (-1) ^ s • flat (sup_gap z (c + 1 + 4)))
    --> ⊢ Pos (flat (sup_gap z (c + 1)) - flat (sup_gap z (c + 1 + 4)))
    · simpa [show @flat (c + 1) (sup_gap z (c + 1 + 4)) = 0 by ext; simp [flat, sup_gap, sup_get, add_assoc]] using k 0
  have q (k) : rate k • @flat c (sup_get 0 k) - flat (sup_image k) = flat (sup_gap 1 k) := by ext; /-> x✝¹ x✝ : B2 c  ⊢ (rate k • flat (sup_get 0 k) - flat (Numerics.sup_image k)) x✝¹ x✝ = flat (sup_gap 1 k) x✝¹ x✝ -/ simp [flat, Numerics.sup_image, sup_gap]
  have r (A f) : hsn (WW c) (fun a => lft a.1 * lft a.2) 0 A (flat f) = f (sup_n c - 1) (sup_n c - 1) := by
    have this (s a) : @lft (side_n c s) a = if a = ⟨_, Nat.sub_one_lt (side_pos ..).ne'⟩ then 1 else 0 := if_congr (by simp only [Fin.ext_iff]; omega) rfl rfl
    --> this : ∀ (s : ℕ) (a : Fin (side_n c s)), lft a = if a = ⟨side_n c s - 1, ⋯⟩ then 1 else 0
    simp [hsn, hsq, Lad, trace, this, Fintype.sum_prod_type, flat, -ite_smul]
    --> ⊢ f (side_n c 1 - 1 + side_n c 1 * (side_n c 0 - 1)) (side_n c 1 - 1 + side_n c 1 * (side_n c 0 - 1)) = f (sup_n c - 1) (sup_n c - 1)
    interval_cases c <;> simp [sup_n, side_n]
  have e1 := e c (by omega); have e2 := e (c + 4) (by omega)
  --> e1 : flat (sup_get 0 c) - flow (WW c) (outM c) (ends2 c) = flat (sup_gap 0 c) ∧ flow (WW c) (outM c) (flat (sup_get 0 c)) = flat (Numerics.sup_image c)
  --> e2 : flat (sup_get 0 (c + 4)) - flow (WW c) (outM (c + 4)) (ends2 c) = flat (sup_gap 0 (c + 4)) ∧ flow (WW c) (outM (c + 4)) (flat (sup_get 0 (c + 4))) = flat (Numerics.sup_image (c + 4))
  simp only [XS_eq]
  --> ⊢ hsn (WW c) (fun a => lft a.1 * lft a.2) (n + 2) (outM c) (ends2 c) - hsn (WW c) (fun a => lft a.1 * lft a.2) (n + 2) (outM (c + 4)) (ends2 c) ≤ sup_end c n - sup_end (c + 4) n
  exact (super_bound _ _ (G := flat (sup_get 0 c)) (H := flat (sup_get 0 (c + 4))) a (((f_norms F.out).2 0 two_pos).2.2 c hc).2.1 (by simp only [e1, e2]; /-> ⊢ Dual (flat (sup_gap 0 c)) (flat (sup_gap 0 (c + 4))) -/ exact p 0 two_pos)
    (by simp only [e1, e2, q]; exact p 1 one_lt_two)).trans_eq (by simp only [e1, e2, r, sup_end, sup_n, Nat.add_mod_right])

end RF
end
end

section -- R.Spec

/-! An approximate fixed point gives the energy of a strip to second order. -/
noncomputable section
namespace RF
set_option maxHeartbeats 400000
set_option autoImplicit false
open Finset Numerics Matrix

variable [F : Fact Facts] {n : ℕ} {x z : Vec n}

lemma Lad_rev {α} [Fintype α] [DecidableEq α] (U : α → α → M1) (e f) :
    Rv n * Lad U (Pi.single e 1) n f * Rv n = Lad (fun e f => (U f e).submatrix Ts Ts) (Pi.single f 1) n e := by
  ext; simp [mul_Rv, Rv_mul, Lad_apply]; rw [← transpose_apply (chain _), chain_rev]; simp only [mir, Fin.rev_rev]; /-> i✝ j✝ : Fin n → P  ⊢ chain (fun k => (of fun e f => U e f (Ts (i✝ k)) (Ts (j✝ k)))ᵀ) f e = chain (fun k => of fun e f => U f e (Ts (i✝ k)) (Ts (j✝ k))) f e -/ rfl

lemma J_H : tp n mJ * HH n = (tp n mJ * HH n)ᵀ * tp n mP := by
  have a : tp n mJ * HH n = Rv n * Lad (mJP * UU · ·) (Pi.single 22 1) n 21 := by
    rw [← Lad_left, mul_tail (Rv_tp (v := mJ) (by simp [mJP_eq, mul_tail e_TJ, mul_assoc, e_TP, mul_tail e_PP])), HH_eq, mul_assoc, mpo]
  have k (e : E) : zed 3 (22 : E) e = eye e (21 : E) ∧ zed 3 e (22 : E) = eye e (21 : E) := (f_herm F.out e e.2 e e.2).imp_right (·.1)
  have b := Lad_gauge (n := n) (U := (mJP * UU · ·)) (V := fun e f => (mJP * UU f e)ᵀ.submatrix Ts Ts * mP) (zed 3 · ·) (fun e f => by
    --> e f : E
    --> ⊢ ∑ g, zed 3 ↑g ↑f • (mJP * UU e g) = ∑ g, zed 3 ↑e ↑g • ((mJP * UU f g)ᵀ.submatrix Ts Ts * mP)
    ext t s; have := (f_herm F.out e e.2 f f.2).2.2 t t.2 s s.2
    --> t s : P
    --> this : ∑ g ∈ range 23, zed 3 g ↑f * Jcol (↑e) (↑t) (↑s) g = ∑ g ∈ range 23, zed 3 (↑e) g * (Jcol (↑f) (tws ↑s) (tws ↑t) g * sitem 0 ↑s ↑s)
    --> ⊢ (∑ g, zed 3 ↑g ↑f • (mJP * UU e g)) t s = (∑ g, zed 3 ↑e ↑g • ((mJP * UU f g)ᵀ.submatrix Ts Ts * mP)) t s
    simp only [Matrix.sum_apply, Jcol, sum_range, ← Ts_val, Matrix.smul_apply, mP_eq, mul_diagonal] at this ⊢; exact this) (Pi.single 22 1) 22
  --> b : Lad (fun e f => (mJP * UU f e)ᵀ.submatrix Ts Ts * mP) (fun f => ∑ e, Pi.single 22 1 e * zed 3 ↑e ↑f) n 22 = ∑ e, zed 3 ↑e ↑22 • Lad (fun x1 x2 => mJP * UU x1 x2) (Pi.single 22 1) n e
  simp only [k, eye_eq, Pi.single_apply, boole_mul, ite_smul, zero_smul, one_smul, Fintype.sum_ite_eq'] at b
  --> b : Lad … (fun f => if f = 21 then 1 else 0) n 22 = Lad (fun x1 x2 => mJP * UU x1 x2) (Pi.single 22 1) n 21
  simp only [← Pi.single_apply] at b
  --> b : Lad … (fun f => Pi.single 21 1 f) n 22 = …
  conv_lhs => rw [a, ← b, ← Lad_right, ← Lad_rev fun e f => (mJP * UU e f)ᵀ, ← Lad_tr]
  --> ⊢ Rv n * (Rv n * (Lad (fun e f => mJP * UU e f) (Pi.single 22 1) n 21)ᵀ * Rv n * tp n mP) = (tp n mJ * HH n)ᵀ * tp n mP
  simp [a, mul_assoc, mul_tail Rv_Rv, Rv_tr]

lemma OP_one : OP n 23 col0 (regauge 0 · 21) = mpo n := by
  refine (Lad_gauge (V := UU) (fun e f : E => regauge 0 e f) (fun e f => ?_) _ 21).symm.trans (congrArg (Lad UU · n 21) ?_)
  --> e f : E  ⊢ ∑ g, regauge 0 ↑g ↑f • colM 23 col0 e g = ∑ g, regauge 0 ↑e ↑g • UU g f
  · ext t s; /-> t s : P  ⊢ (∑ g, regauge 0 ↑g ↑f • colM 23 col0 e g) t s = (∑ g, regauge 0 ↑e ↑g • UU g f) t s -/ simpa [Matrix.sum_apply, colg, sum_range, colM, UU] using (f_regauge F.out e e.2 f f.2).2 t t.2 s s.2
  --> ⊢ (fun f => ∑ e, lft e * regauge 0 ↑e ↑f) = Pi.single 22 1
  · ext e; /-> e : E  ⊢ ∑ e_1, lft e_1 * regauge 0 ↑e_1 ↑e = Pi.single 22 1 e -/ simp [lft, show ∀ e : E, e.1 = 22 ↔ e = 22 by decide, (f_regauge F.out e e.2 e e.2).1, eye, Pi.single_apply]

lemma OP_two : OP n 35 col2 (Rh · 22 21) = HH n * HH n := by
  have b (t e f) : Mbar t e f = Mb t e f := by simp only [Mbar, expect_bool]; /-> ⊢ 2⁻¹ * ∑ s, MF s t e f = Mb ↑t ↑e ↑f -/ simp [Mb, MF, inv_mul_eq_div]
  have m (t : P) (e f : E) := (f_mirror F.out).2.2.2 t t.2 e e.2 f f.2
  --> m : ∀ (t : P) (e f : E), St (twe ↑e) (twe ↑f) (tws ↑t) = St ↑f ↑e ↑t ∧ ∀ s < 2, Mt s (tws ↑t) (twe ↑e) (twe ↑f) = Mt s ↑t ↑f ↑e
  have c := smU_mirror Te_inv (P := Ts) (M := Mbar) (S := SF) (by simp [b, Mb, Ts_val, Te_val, (m ..).2]) (by simp [SF, Ts_val, Te_val, (m ..).1])
  --> c : ∀ (t s : P) (e f : E), smU Mbar SF (Ts t) (Ts s) (Te f) (Te e) = msU Mbar SF t s e f
  have d (e f t s) : UU e f t s = smU Mbar SF t s e f := by simp [UU_eq]
  have w (e : E) (h : ¬ e.1 < 21) : Te e = e := Fin.ext (by simpa [h, Te_val] using ((f_mirror F.out).2.1 e e.2).2)
  have g := Lad_gauge (n := n) (U := fun e f => (UU f e).submatrix Ts Ts) (V := fun e f => of fun t s => msU Mbar SF t s e f)
    (fun e f => if e = Te f then 1 else 0) (fun e f => by ext; simp [← Te_inv.eq_iff (x := e), ← c, d, Te_inv _]) (Pi.single 21 1) 22
  --> g : Lad (fun e f => of fun t s => msU Mbar SF t s e f) (fun f => ∑ e, Pi.single 21 1 e * if e = Te f then 1 else 0) n 22 = ∑ e, (if e = Te 22 then 1 else 0) • Lad (fun e f => submatrix (UU f e) Ts Ts) (Pi.single 21 1) n e
  simp [w 22, Pi.single_apply, Te_inv.eq_iff, w 21] at g
  --> g : Lad … (fun f => if f = 21 then 1 else 0) n 22 = Lad … (Pi.single 21 1) n 22
  rw [HH_eq, ← mul_assoc, mpo, Lad_rev, ← g, Lad_mul]
  --> ⊢ (OP n 35 col2 fun x => Rh x 22 21) = Lad (fun a b => (of fun t s => msU Mbar SF t s a.1 b.1) * UU a.2 b.2) (fun a => (if a.1 = 21 then 1 else 0) * Pi.single 22 1 a.2) n (22, 21)
  refine (Lad_gauge (fun (c : Fin 35) (f : E × E) => Rh c f.1 f.2) (fun j f => ?_) _ (22, 21)).symm.trans (congrArg (Lad _ · n _) ?_)
  --> j : Fin 35;  f : E × E
  --> ⊢ ∑ g, Rh ↑g ↑f.1 ↑f.2 • colM 35 col2 j g = ∑ g, Rh ↑j ↑g.1 ↑g.2 • ((of fun t s => msU Mbar SF t s g.1 f.1) * UU g.2 f.2)
  · have a (a o i c) : col2 a o i c = ∑ g ∈ range 23, ∑ k ∈ range 23, RhM a o g k * SLh i c g k :=
      sum_congr rfl fun g _ => ite_eq_right_iff.2 fun h => (sum_eq_zero fun k hk => by have := (sum_eq_zero_iff (M := ℕ)).1 (by exact h) k hk; simpa [RhM0, SLh0, or_iff_not_imp_left] using this).symm
    ext t s
    --> t s : P  ⊢ (∑ g, Rh ↑g ↑f.1 ↑f.2 • colM 35 col2 j g) t s = (∑ g, …) t s
    fact h (f_cross F.out _ f.1.2 _ f.2.2).2
    --> h : ∀ (k k_1 : Fin 23), ∑ i, St ↑k ↑f.1 ↑i * Mb ↑i ↑k_1 ↑f.2 = ∑ i, Lh ↑k ↑k_1 ↑i * Rh ↑i ↑f.1 ↑f.2
    trans ∑ g : E, ∑ k : E, ∑ e : E, RhM j t g k * St g e s * ∑ c : Fin 35, Lh k e c * Rh c f.1 f.2
    --> ⊢ … = ∑ g, ∑ k, ∑ e, RhM ↑j ↑t ↑g ↑k * St ↑g ↑e ↑s * ∑ c, Lh ↑k ↑e ↑c * Rh ↑c ↑f.1 ↑f.2
    · simp [Matrix.sum_apply, colM, a, SLh, sum_range]; /-> ⊢ ∑ c, Rh ↑c ↑f.1 ↑f.2 * ∑ i, ∑ i_1, RhM ↑j ↑t ↑i ↑i_1 * ∑ i_2, St ↑i ↑i_2 ↑s * Lh ↑i_1 ↑i_2 ↑c = … -/ einsum
    --> ⊢ ∑ g, ∑ k, ∑ e, RhM ↑j ↑t ↑g ↑k * St ↑g ↑e ↑s * ∑ c, Lh ↑k ↑e ↑c * Rh ↑c ↑f.1 ↑f.2 = …
    simp only [← h, Matrix.sum_apply, Matrix.smul_apply, mul_apply, submatrix_apply, d, c]
    --> ⊢ ∑ x, ∑ x_1, ∑ x_2, RhM ↑j ↑t ↑x ↑x_1 * St ↑x ↑x_2 ↑s * ∑ i, St ↑x_1 ↑f.1 ↑i * Mb ↑i ↑x_2 ↑f.2 = ∑ x, Rh ↑j ↑x.1 ↑x.2 • ∑ x_1, of (fun t s => msU Mbar SF t s x.1 f.1) t x_1 * smU Mbar SF x_1 s x.2 f.2
    simp [msU, smU, b, SF, RhM, sum_range, Fintype.sum_prod_type]; /-> ⊢ ∑ x, ∑ x_1, ∑ x_2, (∑ i, Rh ↑j ↑i ↑x * Mb ↑t ↑i ↑x_1) * St ↑x ↑x_2 ↑s * … = ∑ x, ∑ x_1, Rh ↑j ↑x ↑x_1 * ∑ x_2, (∑ x_3, Mb ↑t ↑x ↑x_3 * St ↑x_3 ↑f.1 ↑x_2) * ∑ x, St ↑x_1 ↑x ↑s * Mb ↑x_2 ↑x ↑f.2 -/ einsum
  --> ⊢ (fun f => ∑ e, lft e * Rh ↑e ↑f.1 ↑f.2) = fun a => (if a.1 = 21 then 1 else 0) * Pi.single 22 1 a.2
  · ext ⟨e, f⟩; /-> e f : E  ⊢ ∑ e_1, lft e_1 * Rh ↑e_1 ↑(e, f).1 ↑(e, f).2 = (if (e, f).1 = 21 then 1 else 0) * Pi.single 22 1 (e, f).2 -/ simp [lft, show ∀ e : Fin 35, e.1 = 34 ↔ e = 34 by decide, (f_cross F.out e e.2 f f.2).1, eye, Pi.single_apply, @Fin.ext_iff 23]

lemma OP_tr (m C r) : (OP n m (fun a o i c => C a i o c) r)ᵀ = OP n m C r := by simp only [OP, transpose_sum, transpose_smul, Lad_tr]; /-> ⊢ ∑ i, r ↑i • Lad (fun e f => (colM m (fun a o i c => C a i o c) e f)ᵀ) lft n i = ∑ c, r ↑c • Lad (colM m C) lft n c -/ rfl
lemma OP_mul (m C r) : (OP n m C r)ᵀ * tp n mC = OP n m (fun a o i c => ∑ k ∈ range 34, C a k o c * sitem 14 k i) r := by
  simp only [OP, transpose_sum, transpose_smul, Lad_tr, Finset.sum_mul, smul_mul_assoc, Lad_right, sum_range]; /-> ⊢ ∑ x, r ↑x • Lad (fun x1 x2 => (colM m C x1 x2)ᵀ * mC) lft n x = ∑ x, r ↑x • Lad (colM m fun a o i c => ∑ i_1, C a (↑i_1) o c * sitem 14 (↑i_1) i) lft n x -/ rfl

lemma XS_all : XS n 0 = HH n ^ 4 ∧ XS n 1 = mpo n * HH n ^ 2 ∧ XS n 2 = (HH n ^ 2)ᵀ * tp n mC * HH n ^ 2 ∧ XS n 3 = (mpo n)ᵀ * tp n mC * mpo n := by
  rw [pow_add _ 2 2, sq, ← OP_two, ← OP_one, OP_mul, OP_mul]
  and_intros <;> exact congrArg₂ _ rfl (OP_tr ..)

def IsOdd (x : Vec n) : Prop := tp n mP *ᵥ x = -x
def nG (x : Vec n) := qf (tp n mG) x
lemma nG_nonneg (x : Vec n) : 0 ≤ nG x := qf_nonneg (tp_psd d_GJG.left) x
lemma nG_F : nG (tp n mF *ᵥ x) = nG x := by simp [nG, qf_mul, tp_mul, e_FG]
lemma qf_Rv {u} (h : mT * u = u * mT) : qf (tp n u) (Rv n *ᵥ x) = qf (tp n u) x := by simp [qf_mul, Rv_tr, Rv_tp h, mul_assoc, Rv_Rv]
lemma H_pow (j) : HH n ^ (j + 1) *ᵥ x = HH n *ᵥ HH n ^ j *ᵥ x := by simp [pow_succ']
lemma P_pow (j) : tp n mP *ᵥ HH n ^ j *ᵥ x = HH n ^ (j : ℕ) *ᵥ tp n mP *ᵥ x := by simp [(Commute.pow_left H_P j).eq]
lemma IsOdd.pow (h : IsOdd x) (j : ℕ) : IsOdd (HH n ^ j *ᵥ x) := by rw [IsOdd, P_pow, h, mulVec_neg]
lemma IsOdd.flip (h : IsOdd x) : IsOdd (tp n mF *ᵥ x) := by rw [IsOdd, ← mulVec_neg, ← h]; /-> ⊢ tp n mP *ᵥ tp n mF *ᵥ x = tp n mF *ᵥ tp n mP *ᵥ x -/ simp [tp_mul, ← e_FF, mul_assoc]
lemma IsOdd.H_F (h : IsOdd x) (j : ℕ) : HH n ^ j *ᵥ tp n mF *ᵥ x = (-1 : ℝ) ^ j • tp n mF *ᵥ HH n ^ j *ᵥ x := by
  induction j with
  --> ⊢ HH n ^ 0 *ᵥ tp n mF *ᵥ x = (-1) ^ 0 • tp n mF *ᵥ HH n ^ 0 *ᵥ x
  | zero => simp
  --> ih : HH n ^ j *ᵥ tp n mF *ᵥ x = (-1) ^ j • tp n mF *ᵥ HH n ^ j *ᵥ x
  --> ⊢ HH n ^ (j + 1) *ᵥ tp n mF *ᵥ x = (-1) ^ (j + 1) • tp n mF *ᵥ HH n ^ (j + 1) *ᵥ x
  | succ j ih => rw [H_pow, ih, mulVec_smul, vec_tail RF.H_F, ← mulVec_mulVec, ← H_pow, ← mulVec_mulVec, (h.pow _).flip]; /-> ⊢ (-1) ^ j • -(tp n mF *ᵥ HH n ^ (j + 1) *ᵥ x) = (-1) ^ (j + 1) • tp n mF *ᵥ HH n ^ (j + 1) *ᵥ x -/ module

lemma IsOdd.bessel (h : IsOdd x) {A : Mat n} (a : A.PosSemidef) (X : Mat n) : qf A (X *ᵥ x) + qf A (X *ᵥ tp n mF *ᵥ x) ≤ nG x * trace (Xᵀ * A * X * tp n mK) := by
  rw [qf_mul A, qf_mul A]
  --> ⊢ qf (Xᵀ * A * X) x + qf (Xᵀ * A * X) (tp n mF *ᵥ x) ≤ nG x * (Xᵀ * A * X * tp n mK).trace
  obtain ⟨_, u, e⟩ := posSemidef_iff_eq_sum_vecMulVec.1 (psd_conj a X)
  --> u : Fin w✝ → (Fin n → P) → ℝ;  e : Xᵀ * A * X = ∑ i, vecMulVec (u i) (star (u i))
  have s (y) : y ⬝ᵥ tp n mG *ᵥ x = x ⬝ᵥ tp n mG *ᵥ y := by rw [dotProduct_comm, dot_tr, tp_tr, e_Gt]
  have o : tp n mF *ᵥ x ⬝ᵥ tp n mG *ᵥ tp n mP *ᵥ x = x ⬝ᵥ tp n mG *ᵥ tp n mF *ᵥ x := by simp [dot_tr, tp_mul, ← e_FF, ← mul_assoc, e_FG]
  rw [h, mulVec_neg, dotProduct_neg, s, CharZero.neg_eq_self_iff] at o
  --> o : x ⬝ᵥ tp n mG *ᵥ tp n mF *ᵥ x = 0
  have m := @nG_F _ n x
  --> m : nG (tp n mF *ᵥ x) = nG x
  generalize tp n mF *ᵥ x = y at *
  --> y : (Fin n → P) → ℝ;  o : x ⬝ᵥ tp n mG *ᵥ y = 0;  m : nG y = nG x
  --> ⊢ qf (Xᵀ * A * X) x + qf (Xᵀ * A * X) y ≤ nG x * (Xᵀ * A * X * tp n mK).trace
  simp [e, qf, sum_mulVec, dotProduct_sum, trace_mul_comm _ (tp n mK), Finset.mul_sum, ← sum_add_distrib, vecMulVec_mulVec, mul_vecMulVec, dotProduct_comm _ (u _)]
  --> ⊢ ∑ x_1, (u x_1 ⬝ᵥ x * u x_1 ⬝ᵥ x + u x_1 ⬝ᵥ y * u x_1 ⬝ᵥ y) ≤ ∑ i, nG x * u i ⬝ᵥ tp n mK *ᵥ u i
  refine sum_le_sum fun i _ => ?_
  --> i : Fin w✝;  x✝ : i ∈ univ
  --> ⊢ u i ⬝ᵥ x * u i ⬝ᵥ x + u i ⬝ᵥ y * u i ⬝ᵥ y ≤ nG x * u i ⬝ᵥ tp n mK *ᵥ u i
  have k := (d_K1G.pow n).sq (u i) ((u i ⬝ᵥ x) • x + (u i ⬝ᵥ y) • y)
  --> k : (u i ⬝ᵥ tp n 1 *ᵥ ((u i ⬝ᵥ x) • x + (u i ⬝ᵥ y) • y)) ^ 2 ≤ qf (tp n mK) (u i) * qf (tp n mG) ((u i ⬝ᵥ x) • x + (u i ⬝ᵥ y) • y)
  have l := mul_nonneg (nG_nonneg x) (qf_nonneg (d_K1G.pow n).left (u i))
  --> l : 0 ≤ nG x * qf (tp n mK) (u i)
  simp only [nG, qf] at m l ⊢
  --> m : y ⬝ᵥ tp n mG *ᵥ y = x ⬝ᵥ tp n mG *ᵥ x;  l : 0 ≤ x ⬝ᵥ tp n mG *ᵥ x * u i ⬝ᵥ tp n mK *ᵥ u i
  --> ⊢ u i ⬝ᵥ x * u i ⬝ᵥ x + u i ⬝ᵥ y * u i ⬝ᵥ y ≤ x ⬝ᵥ tp n mG *ᵥ x * u i ⬝ᵥ tp n mK *ᵥ u i
  simp [qf, mulVec_add, mulVec_smul, s y, o, m] at k
  --> k : (u i ⬝ᵥ x * u i ⬝ᵥ x + u i ⬝ᵥ y * u i ⬝ᵥ y) ^ 2 ≤ u i ⬝ᵥ tp n mK *ᵥ u i * (u i ⬝ᵥ x * (u i ⬝ᵥ x * x ⬝ᵥ tp n mG *ᵥ x) + u i ⬝ᵥ y * (u i ⬝ᵥ y * x ⬝ᵥ tp n mG *ᵥ x))
  by_contra! c; /-> c : x ⬝ᵥ tp n mG *ᵥ x * u i ⬝ᵥ tp n mK *ᵥ u i < u i ⬝ᵥ x * u i ⬝ᵥ x + u i ⬝ᵥ y * u i ⬝ᵥ y  ⊢ False -/ linarith [mul_pos (sub_pos.2 c) (l.trans_lt c)]

lemma hs_plain (hn : n < 2) (c) (hc : c < 4) (h0 : 0 < c) {A} (e : outM c = A) (a : A.PosSemidef) {x : Vec (n + 10)} (h : IsOdd x) :
    qf (tp _ A) (XS _ c *ᵥ x) + qf (tp _ A) (XS _ c *ᵥ tp _ mF *ᵥ x) ≤ nG x * (2 * nrm n c ^ if c < 2 then 2 else 4) := by
  have z : outM (c + 4) = 0 := outM_zero (by omega)
  have := (hs_bound c hc fun n => by rw [z, e]; cases n <;> simp [tp_succ 0, tp_psd a, PosSemidef.zero, PosSemidef.add, PosSemidef.one]).trans ((((f_norms F.out).2 n hn).2.2 c hc).2.2)
  --> this : (fun k => ((XS (n + 8 + 2) c)ᵀ * tp (n + 8 + 2) (outM k) * XS (n + 8 + 2) c * tp (n + 8 + 2) mK).trace) c - (fun k => ((XS (n + 8 + 2) c)ᵀ * tp (n + 8 + 2) (outM k) * XS (n + 8 + 2) c * tp (n + 8 + 2) mK).trace) (c + 4) ≤ ↑(if c = 0 then 4 else 2) * nrm n c ^ if c < 2 then 2 else 4
  exact (h.bessel (tp_psd a) _).trans (mul_le_mul_of_nonneg_left (by simpa [z, e, tp_succ 0, h0.ne'] using this) (nG_nonneg _))

lemma contract (hn : n < 2) {x : Vec (n + 10)} (h : IsOdd x) : nG (HH _ ^ 4 *ᵥ x) ≤ nrm n 0 ^ 2 * nG x := by
  have e : outM 0 = mA ∧ outM (0 + 4) = mP * mA := ⟨rfl, by ext; rw [mP_eq, diagonal_mul]; /-> i✝ j✝ : P  ⊢ outM (0 + 4) i✝ j✝ = sitem 0 ↑i✝ ↑i✝ * mA i✝ j✝ -/ rfl⟩
  have a (n) : PosSemidef (tp n mA + tp n (mP * mA)) ∧ PosSemidef (tp n mA - tp n (mP * mA)) := by
    have k (X : Mat n) := (psd_conj (tp_psd d_AGA.left) X).smul (a := (2⁻¹ : ℝ)) (by simp)
    --> k : ∀ (X : Mat n), (2⁻¹ • (Xᵀ * tp n mA * X)).PosSemidef
    refine ⟨psd_eq (k (1 + tp n mP)) ?_, psd_eq (k (1 - tp n mP)) ?_⟩ <;>
      simp [add_mul, mul_add, sub_mul, mul_sub, tp_mul, e_Pt, mul_assoc, e_AP, mul_tail e_PP] <;> module
  have b := mul_le_mul_of_nonneg_left ((hs_bound 0 four_pos (by simpa only [e] using a)).trans ((((f_norms F.out).2 n hn).2.2 0 four_pos).2.2)) (nG_nonneg x)
  --> b : nG x * ((fun k => ((XS (n + 8 + 2) 0)ᵀ * tp (n + 8 + 2) (outM k) * XS (n + 8 + 2) 0 * tp (n + 8 + 2) mK).trace) 0 - (fun k => ((XS (n + 8 + 2) 0)ᵀ * tp (n + 8 + 2) (outM k) * XS (n + 8 + 2) 0 * tp (n + 8 + 2) mK).trace) (0 + 4)) ≤ nG x * (↑(if 0 = 0 then 4 else 2) * nrm n 0 ^ if 0 < 2 then 2 else 4)
  have c {y : Vec (n + 10)} (h : IsOdd y) : 2 * nG y ≤ qf (tp _ mA - tp _ (mP * mA)) y := by
    grw [nG, (d_AGA.pow _).le, ← e_AP, ← tp_mul, qf, qf, sub_mulVec, ← mulVec_mulVec]; rw [h]; /-> ⊢ 2 * y ⬝ᵥ tp (n + 10) mA *ᵥ y ≤ y ⬝ᵥ (tp (n + 10) mA *ᵥ y - tp (n + 10) mA *ᵥ -y) -/ simp [mulVec_neg, two_mul]
  --> c : ∀ {y : Vec (n + 10)}, IsOdd y → 2 * nG y ≤ qf (tp (n + 10) mA - tp (n + 10) (mP * mA)) y
  have d := (add_le_add (c (h.pow 4)) (c (h.flip.pow 4))).trans (h.bessel (a _).2 _)
  --> d : 2 * nG (HH (n + 10) ^ 4 *ᵥ x) + 2 * nG (HH (n + 10) ^ 4 *ᵥ tp (n + 10) mF *ᵥ x) ≤ nG x * ((HH (n + 10) ^ 4)ᵀ * (tp (n + 10) mA - tp (n + 10) (mP * mA)) * HH (n + 10) ^ 4 * tp (n + 10) mK).trace
  rw [h.H_F, show (-1 : ℝ) ^ 4 = 1 by norm_num, one_smul, nG_F] at d
  --> d : 2 * nG (HH (n + 10) ^ 4 *ᵥ x) + 2 * nG (HH (n + 10) ^ 4 *ᵥ x) ≤ …
  simp only [e, XS_all, mul_sub, sub_mul, trace_sub, if_true, Nat.zero_lt_two, Nat.cast_ofNat] at b d
  --> b : nG x * ((HH (n + 8 + 2) ^ 4)ᵀ * tp (n + 8 + 2) mA * HH (n + 8 + 2) ^ 4 * tp (n + 8 + 2) mK).trace - nG x * ((HH (n + 8 + 2) ^ 4)ᵀ * tp (n + 8 + 2) (mP * mA) * HH (n + 8 + 2) ^ 4 * tp (n + 8 + 2) mK).trace ≤ nG x * (4 * nrm n 0 ^ 2)
  --> d : … ≤ nG x * ((HH (n + 10) ^ 4)ᵀ * tp (n + 10) mA * HH (n + 10) ^ 4 * tp (n + 10) mK).trace - nG x * ((HH (n + 10) ^ 4)ᵀ * tp (n + 10) (mP * mA) * HH (n + 10) ^ 4 * tp (n + 10) mK).trace
  linarith

def cc (n : ℕ) : ℕ → ℝ | 0 => 1 | 1 => nrm n 3 | 2 => nrm n 2 | 3 => nrm n 1 | j + 4 => cc n j * nrm n 0

lemma cc_nonneg (hn : n < 2) (j) : 0 ≤ cc n j := by fun_induction cc n j <;> simp [fun k h => (((f_norms F.out).2 n hn).2.2 k h).1, mul_nonneg, *]
lemma cc_sum (hn : n < 2) (t) : ∑ j ∈ range t, cc n j ≤ total n := by
  obtain ⟨a, b, c⟩ := (f_norms F.out).2 n hn
  --> a : 0 ≤ total n;  b : 1 + nrm n 3 + nrm n 2 + nrm n 1 + total n * nrm n 0 ≤ total n
  --> c : ∀ k < 4, 0 ≤ nrm n k ∧ |rate (k + 4)| ≤ rate k ∧ sup_end k (n + 8) - sup_end (k + 4) (n + 8) ≤ ↑(if k = 0 then 4 else 2) * nrm n k ^ if k < 2 then 2 else 4
  induction t with
  --> ⊢ ∑ j ∈ range 0, cc n j ≤ total n
  | zero => exact a
  | succ t ih =>
    --> ih : ∑ j ∈ range t, cc n j ≤ total n  ⊢ ∑ j ∈ range (t + 1), cc n j ≤ total n
    refine (sum_mono_set_of_nonneg (cc_nonneg hn) (range_mono (show _ ≤ t + 4 by omega))).trans ?_
    --> ⊢ (fun s => ∑ x ∈ s, cc n x) (range (t + 4)) ≤ total n
    simp only [sum_range_succ', cc, ← Finset.sum_mul]; /-> ⊢ (∑ x ∈ range t, cc n x) * nrm n 0 + nrm n 1 + nrm n 2 + nrm n 3 + 1 ≤ total n -/ nlinarith [(c 0 four_pos).1]

lemma odd_bound (hn : n < 2) (j) {x z : Vec (n + 10)} (h : IsOdd x) : (z ⬝ᵥ tp _ mJ *ᵥ HH _ ^ j *ᵥ x) ^ 2 ≤ nG z * (cc n j ^ 2 * nG x) := by
  have p := nG_nonneg z; have q := nG_nonneg x
  --> p : 0 ≤ nG z;  q : 0 ≤ nG x
  have a (j : ℕ) {b} (k : qf (tp _ mC) (HH _ ^ j *ᵥ x) + qf (tp _ mC) (HH _ ^ j *ᵥ tp _ mF *ᵥ x) ≤ 2 * b) : (z ⬝ᵥ tp _ mJ *ᵥ HH _ ^ j *ᵥ x) ^ 2 ≤ nG z * b := by
    have := add_le_add ((d_GJC.pow _).sq (tp _ mF *ᵥ z) (HH _ ^ j *ᵥ tp _ mF *ᵥ x)) ((d_GJC.pow _).sq z (HH _ ^ j *ᵥ x))
    --> this : (tp (n + 10) mF *ᵥ z ⬝ᵥ tp (n + 10) mJ *ᵥ HH (n + 10) ^ j *ᵥ tp (n + 10) mF *ᵥ x) ^ 2 + (z ⬝ᵥ tp (n + 10) mJ *ᵥ HH (n + 10) ^ j *ᵥ x) ^ 2 ≤ qf (tp (n + 10) mG) (tp (n + 10) mF *ᵥ z) * qf (tp (n + 10) mC) (HH (n + 10) ^ j *ᵥ tp (n + 10) mF *ᵥ x) + qf (tp (n + 10) mG) z * qf (tp (n + 10) mC) (HH (n + 10) ^ j *ᵥ x)
    grw [← nG, ← nG, nG_F, ← mul_add, add_comm (qf ..), k] at this
    --> this : … ≤ nG z * (2 * b)
    rw [h.H_F, mulVec_smul, dotProduct_smul, dot_tr, tp_tr, vec_tail (tp_mul ..), vec_tail (tp_mul ..), e_FJ, ← vec_tail (tp_mul ..), h.pow] at this
    --> this : ((-1) ^ j • (z ⬝ᵥ tp (n + 10) mJ *ᵥ -(HH (n + 10) ^ j *ᵥ x))) ^ 2 + … ≤ nG z * (2 * b)
    simp only [smul_eq_mul, mul_pow, pow_right_comm _ j, neg_sq, one_pow, mulVec_neg, dotProduct_neg] at this; /-> this : 1 * … + (z ⬝ᵥ tp (n + 10) mJ *ᵥ HH (n + 10) ^ j *ᵥ x) ^ 2 ≤ nG z * (2 * b) -/ linarith
  --> a : ∀ (j : ℕ) {b : ℝ}, qf (tp (n + 10) mC) (HH (n + 10) ^ j *ᵥ x) + qf (tp (n + 10) mC) (HH (n + 10) ^ j *ᵥ tp (n + 10) mF *ᵥ x) ≤ 2 * b → (z ⬝ᵥ tp (n + 10) mJ *ᵥ HH (n + 10) ^ j *ᵥ x) ^ 2 ≤ nG z * b
  have b (c) (hc : c < 4) (h0 : 1 < c) (e : outM c = mK) {X : Mat _} (k : XS _ c = Xᵀ * tp (n + 10) mC * X) :
      qf (tp _ mC) (X *ᵥ x) + qf (tp _ mC) (X *ᵥ tp _ mF *ᵥ x) ≤ 2 * (nrm n c ^ 2 * nG x) := by
    have l (y : Vec (n + 10)) : qf (XS _ c) y ^ 2 ≤ qf (tp _ mK) (XS _ c *ᵥ y) * nG y := le_trans (by simp [qf, dotProduct_comm]) ((d_K1G.pow _).sq ..)
    --> l : ∀ (y : Vec (n + 10)), qf (XS (n + 10) c) y ^ 2 ≤ qf (tp (n + 10) mK) (XS (n + 10) c *ᵥ y) * nG y
    have := add_le_add (l x) (l (tp _ mF *ᵥ x))
    --> this : qf (XS (n + 10) c) x ^ 2 + qf (XS (n + 10) c) (tp (n + 10) mF *ᵥ x) ^ 2 ≤ qf (tp (n + 10) mK) (XS (n + 10) c *ᵥ x) * nG x + qf (tp (n + 10) mK) (XS (n + 10) c *ᵥ tp (n + 10) mF *ᵥ x) * nG (tp (n + 10) mF *ᵥ x)
    grw [nG_F, ← add_mul, hs_plain hn c hc (by omega) e d_K1G.left h, if_neg (by omega)] at this
    --> this : qf (XS (n + 10) c) x ^ 2 + qf (XS (n + 10) c) (tp (n + 10) mF *ᵥ x) ^ 2 ≤ nG x * (2 * nrm n c ^ 4) * nG x
    rw [qf_mul _ X, qf_mul _ X, ← k]
    --> ⊢ qf (XS (n + 10) c) x + qf (XS (n + 10) c) (tp (n + 10) mF *ᵥ x) ≤ 2 * (nrm n c ^ 2 * nG x)
    exact le_of_sq_le_sq (by linarith [sq_nonneg (qf (XS _ c) x - qf (XS _ c) (tp _ mF *ᵥ x))]) (by positivity)
  --> b : ∀ c < 4, 1 < c → outM c = mK → ∀ {X : Mat (n + 10)}, XS (n + 10) c = Xᵀ * tp (n + 10) mC * X → qf (tp (n + 10) mC) (X *ᵥ x) + qf (tp (n + 10) mC) (X *ᵥ tp (n + 10) mF *ᵥ x) ≤ 2 * (nrm n c ^ 2 * nG x)
  match j with
  --> ⊢ (z ⬝ᵥ tp (n + 10) mJ *ᵥ HH (n + 10) ^ 0 *ᵥ x) ^ 2 ≤ nG z * (cc n 0 ^ 2 * nG x)
  | 0 => simpa [cc, nG] using (d_GJG.pow _).sq z x
  --> ⊢ (z ⬝ᵥ tp (n + 10) mJ *ᵥ HH (n + 10) ^ 1 *ᵥ x) ^ 2 ≤ nG z * (cc n 1 ^ 2 * nG x)
  | 1 => exact a _ (by simp only [pow_one, HH_eq, ← mulVec_mulVec, qf_Rv e_TC]; /-> ⊢ qf (tp (n + 10) mC) (mpo (n + 10) *ᵥ x) + qf (tp (n + 10) mC) (mpo (n + 10) *ᵥ tp (n + 10) mF *ᵥ x) ≤ 2 * (cc n 1 ^ 2 * nG x) -/ exact b 3 (by simp) (by simp) rfl XS_all.2.2.2)
  --> ⊢ (z ⬝ᵥ tp (n + 10) mJ *ᵥ HH (n + 10) ^ 2 *ᵥ x) ^ 2 ≤ nG z * (cc n 2 ^ 2 * nG x)
  | 2 => exact a _ (b 2 (by simp) (by simp) rfl XS_all.2.2.1)
  | 3 =>
    --> ⊢ (z ⬝ᵥ tp (n + 10) mJ *ᵥ HH (n + 10) ^ 3 *ᵥ x) ^ 2 ≤ nG z * (cc n 3 ^ 2 * nG x)
    have := hs_plain hn 1 (by simp) one_pos (A := mC) rfl d_GJC.right h
    --> this : qf (tp (n + 10) mC) (XS (n + 10) 1 *ᵥ x) + qf (tp (n + 10) mC) (XS (n + 10) 1 *ᵥ tp (n + 10) mF *ᵥ x) ≤ nG x * (2 * nrm n 1 ^ if 1 < 2 then 2 else 4)
    rw [XS_all.2.1, if_pos one_lt_two] at this
    --> this : qf (tp (n + 10) mC) ((mpo (n + 10) * HH (n + 10) ^ 2) *ᵥ x) + qf (tp (n + 10) mC) ((mpo (n + 10) * HH (n + 10) ^ 2) *ᵥ tp (n + 10) mF *ᵥ x) ≤ nG x * (2 * nrm n 1 ^ 2)
    exact a _ (by simp only [H_pow 2, ← vec_tail HH_eq.symm, ← mulVec_mulVec, qf_Rv e_TC, cc] at this ⊢; /-> this : qf (tp (n + 10) mC) (mpo (n + 10) *ᵥ HH (n + 10) ^ 2 *ᵥ x) + qf (tp (n + 10) mC) (mpo (n + 10) *ᵥ HH (n + 10) ^ 2 *ᵥ tp (n + 10) mF *ᵥ x) ≤ nG x * (2 * nrm n 1 ^ 2)  ⊢ qf (tp (n + 10) mC) (mpo (n + 10) *ᵥ HH (n + 10) ^ 2 *ᵥ x) + qf (tp (n + 10) mC) (mpo (n + 10) *ᵥ HH (n + 10) ^ 2 *ᵥ tp (n + 10) mF *ᵥ x) ≤ 2 * (nrm n 1 ^ 2 * nG x) -/ linarith)
  --> ⊢ (z ⬝ᵥ tp (n + 10) mJ *ᵥ HH (n + 10) ^ (j + 4) *ᵥ x) ^ 2 ≤ nG z * (cc n (j + 4) ^ 2 * nG x)
  | j + 4 => grw [pow_add, ← mulVec_mulVec, odd_bound hn j (h.pow 4), contract hn h, cc]; /-> ⊢ nG z * (cc n j ^ 2 * (nrm n 0 ^ 2 * nG x)) ≤ nG z * ((cc n j * nrm n 0) ^ 2 * nG x) -/ linarith

lemma JJ_comm (x z : Vec n) : JJ x z = JJ z x := by rw [JJ, dot_tr, tp_tr, e_Jt, dotProduct_comm, JJ]
lemma JJ_D (x z : Vec n) : JJ x (DD n *ᵥ z) = JJ z (DD n *ᵥ x) := by rw [JJ_comm, JJ, vec_tail J_D, ← mulVec_mulVec, dot_tr]; /-> ⊢ tp n mJ *ᵥ z ⬝ᵥ (DD n)ᵀᵀ *ᵥ x = JJ z (DD n *ᵥ x) -/ rfl
lemma D_pow (j : ℕ) : DD n *ᵥ HH n ^ j *ᵥ x = HH n ^ j *ᵥ DD n *ᵥ x := by simp [(Commute.pow_left (comm_D H_Q) j).eq]
lemma odd_Q (h : tp n mP *ᵥ x = x) (i) : IsOdd (QQ n i *ᵥ x) := by rw [IsOdd, vec_tail (P_Q i), neg_mulVec, ← mulVec_mulVec, h]

def nW (x : Vec n) := qf (tp n mB) x
lemma nW_nonneg (x : Vec n) : 0 ≤ nW x := qf_nonneg (tp_psd d_MGg.right) x
lemma even_bound (hn : n < 2) (j) {x z : Vec (n + 10)} (hz : tp _ mP *ᵥ z = z) (h : tp _ mP *ᵥ x = x) :
    |JJ z (DD _ *ᵥ HH _ ^ j *ᵥ x)| ≤ cc n j * (kappa * √(nW (DD _ *ᵥ z) * nW (DD _ *ᵥ x))) := by
  have a {x : Vec (n + 10)} (h : tp _ mP *ᵥ x = x) (i) : ∃ k, QQ _ i *ᵥ HH _ ^ j *ᵥ x = (-1 : ℝ) ^ j • HH _ ^ j *ᵥ QQ _ k *ᵥ x := by
    induction j generalizing i with
    --> ⊢ ∃ k, QQ (n + 10) i *ᵥ HH (n + 10) ^ 0 *ᵥ x = (-1) ^ 0 • HH (n + 10) ^ 0 *ᵥ QQ (n + 10) k *ᵥ x
    | zero => exact ⟨i, by simp⟩
    | succ j ih =>
      --> ih : ∀ (i : Bool), ∃ k, QQ (n + 10) i *ᵥ HH (n + 10) ^ j *ᵥ x = (-1) ^ j • HH (n + 10) ^ j *ᵥ QQ (n + 10) k *ᵥ x
      --> ⊢ ∃ k, QQ (n + 10) i *ᵥ HH (n + 10) ^ (j + 1) *ᵥ x = (-1) ^ (j + 1) • HH (n + 10) ^ (j + 1) *ᵥ QQ (n + 10) k *ᵥ x
      obtain ⟨k, e⟩ := ih !i
      --> k : Bool
      --> e : (QQ (n + 10) !i) *ᵥ HH (n + 10) ^ j *ᵥ x = (-1) ^ j • HH (n + 10) ^ j *ᵥ QQ (n + 10) k *ᵥ x
      have := vec_tail (H_Q !i) (HH _ ^ j *ᵥ x)
      --> this : HH (n + 10) *ᵥ (QQ (n + 10) !i) *ᵥ HH (n + 10) ^ j *ᵥ x = ((tp (n + 10) mP * QQ (n + 10) !!i) * HH (n + 10)) *ᵥ HH (n + 10) ^ j *ᵥ x
      rw [e, mulVec_smul, ← H_pow, ← mulVec_mulVec, ← H_pow, ← mulVec_mulVec, odd_Q (by rw [P_pow, h]), Bool.not_not] at this
      --> this : (-1) ^ j • HH (n + 10) ^ (j + 1) *ᵥ QQ (n + 10) k *ᵥ x = -(QQ (n + 10) i *ᵥ HH (n + 10) ^ (j + 1) *ᵥ x)
      exact ⟨k, by linear_combination (norm := module) this⟩
  --> a : ∀ {x : Vec (n + 10)}, tp (n + 10) mP *ᵥ x = x → ∀ (i : Bool), ∃ k, QQ (n + 10) i *ᵥ HH (n + 10) ^ j *ᵥ x = (-1) ^ j • HH (n + 10) ^ j *ᵥ QQ (n + 10) k *ᵥ x
  obtain ⟨u, c, b, s⟩ := K_small (by omega) h; obtain ⟨v, -, d, t⟩ := K_small (by omega) hz
  --> u : (Fin (n + 10) → P) → ℝ;  c : tp (n + 10) mP *ᵥ u = u;  b : DD (n + 10) *ᵥ u = DD (n + 10) *ᵥ x
  --> s : ∀ (i : Bool), qf (tp (n + 10) mG) (QQ (n + 10) i *ᵥ u) ≤ kappa * qf (tp (n + 10) mB) (DD (n + 10) *ᵥ x)
  --> v : (Fin (n + 10) → P) → ℝ;  d : DD (n + 10) *ᵥ v = DD (n + 10) *ᵥ z
  --> t : ∀ (i : Bool), qf (tp (n + 10) mG) (QQ (n + 10) i *ᵥ v) ≤ kappa * qf (tp (n + 10) mB) (DD (n + 10) *ᵥ z)
  obtain ⟨k, e⟩ := a c true
  --> k : Bool
  --> e : QQ (n + 10) true *ᵥ HH (n + 10) ^ j *ᵥ u = (-1) ^ j • HH (n + 10) ^ j *ᵥ QQ (n + 10) k *ᵥ u
  have := cc_nonneg hn j; have := (f_norms F.out).1; have := nW_nonneg (DD _ *ᵥ z); have := nW_nonneg (DD _ *ᵥ x); have := nG_nonneg (QQ _ k *ᵥ u)
  --> this✝³ : 0 ≤ cc n j;  this✝² : 0 ≤ kappa;  this✝¹ : 0 ≤ nW (DD (n + 10) *ᵥ z)
  --> this✝ : 0 ≤ nW (DD (n + 10) *ᵥ x);  this : 0 ≤ nG (QQ (n + 10) k *ᵥ u)
  conv_lhs => rw [D_pow, ← b, ← D_pow, JJ_D, ← d, JJ_D, JJ_comm, JJ, ← vec_tail (DD.eq_1 _).symm, e, vec_tail (J_Q _), ← mulVec_mulVec, dot_tr, dotProduct_comm]
  --> ⊢ |(QQ (n + 10) !false)ᵀᵀ *ᵥ v ⬝ᵥ tp (n + 10) mJ *ᵥ (-1) ^ j • HH (n + 10) ^ j *ᵥ QQ (n + 10) k *ᵥ u| ≤ …
  refine abs_le_of_sq_le_sq ?_ (by positivity)
  --> ⊢ ((QQ (n + 10) !false)ᵀᵀ *ᵥ v ⬝ᵥ …) ^ 2 ≤ (cc n j * …) ^ 2
  simp only [mulVec_smul, dotProduct_smul, smul_eq_mul, mul_pow, pow_right_comm _ j, neg_sq, one_pow, transpose_transpose]
  --> ⊢ 1 * ((QQ (n + 10) !false) *ᵥ v ⬝ᵥ tp (n + 10) mJ *ᵥ …) ^ 2 ≤ cc n j ^ 2 * (kappa ^ 2 * … ^ 2)
  simp only [← nG.eq_1, ← nW.eq_1] at s t; have := nG_nonneg (QQ _ (!false) *ᵥ v)
  --> s : ∀ (i : Bool), nG (QQ (n + 10) i *ᵥ u) ≤ kappa * nW (DD (n + 10) *ᵥ x)
  --> t : ∀ (i : Bool), nG (QQ (n + 10) i *ᵥ v) ≤ kappa * nW (DD (n + 10) *ᵥ z)
  --> this : 0 ≤ nG ((QQ (n + 10) !false) *ᵥ v)
  grw [odd_bound hn j (odd_Q c k), s, t, Real.sq_sqrt (by positivity)]; /-> ⊢ 1 * (kappa * nW (DD (n + 10) *ᵥ z) * (cc n j ^ 2 * (kappa * nW (DD (n + 10) *ᵥ x)))) ≤ cc n j ^ 2 * (kappa ^ 2 * …) -/ linarith

theorem second_order (hn : n < 2) (a) (ha : a < 2) {y : Vec (n + 10)} (hy : tp _ mP *ᵥ y = y) {ψ} (hψ : ψ = DD _ *ᵥ y + vac _) {e ε R}
    (h1 : |(n + 9) * first + JJ y (HH _ *ᵥ (ψ + vac _)) - JJ y (ψ + vac _) - e| ≤ ε) (h2 : nW (HH _ *ᵥ ψ - ψ) ≤ R) :
    StripEnergy (2 * (a + 1)) (2 * (a + 1 + (n + 9))) e (ε + total n * (kappa * R)) := by
  have k0 := (f_norms F.out).1; have k1 := ((f_norms F.out).2 n hn).1
  --> k0 : 0 ≤ kappa;  k1 : 0 ≤ total n
  have k2 := (nW_nonneg _).trans h2; have k3 := (abs_nonneg _).trans h1
  --> k2 : 0 ≤ R;  k3 : 0 ≤ ε
  obtain ⟨r, hr⟩ : ∃ r, r = eta2 (n + 9) + HH _ *ᵥ y - y := ⟨_, rfl⟩
  --> r : Vec (n + 9 + 1);  hr : r = eta2 (n + 9) + HH (n + 10) *ᵥ y - y
  have r0 : tp _ mP *ᵥ r = r := by simp [hr, eta2, mulVec_add, mulVec_sub, mulVec_smul, P_eta, vec_tail H_P.symm, ← mulVec_mulVec, hy]
  --> r0 : tp (n + 9 + 1) mP *ᵥ r = r
  have dh (x : Vec (n + 10)) : HH _ *ᵥ DD _ *ᵥ x = DD _ *ᵥ HH _ *ᵥ x := by simp [comm_D H_Q]
  --> dh : ∀ (x : Vec (n + 10)), HH (n + 10) *ᵥ DD (n + 10) *ᵥ x = DD (n + 10) *ᵥ HH (n + 10) *ᵥ x
  rw [show HH _ *ᵥ ψ - ψ = DD _ *ᵥ r by simp only [hψ, hr, mulVec_add, mulVec_sub, H_vac, dh]; abel] at h2
  --> h2 : nW (DD (n + 9 + 1) *ᵥ r) ≤ R
  let d (t) := ∑ j ∈ range t, HH _ ^ j *ᵥ r - HH _ ^ t *ᵥ y
  have d1 (t) : HH _ *ᵥ d t = d (t + 1) - r := by simp [d, sum_range_succ', mulVec_sub, mulVec_sum, pow_succ']; /-> ⊢ ∑ x ∈ range t, (HH (n + 9 + 1) * HH (n + 9 + 1) ^ x) *ᵥ r - (HH (n + 9 + 1) * HH (n + 10) ^ t) *ᵥ y = ∑ x ∈ range t, (HH (n + 9 + 1) * HH (n + 9 + 1) ^ x) *ᵥ r + r - (HH (n + 10) * HH (n + 10) ^ t) *ᵥ y - r -/ abel
  --> d1 : ∀ (t : ℕ), HH (n + 9 + 1) *ᵥ d t = d (t + 1) - r
  have d2 (t) : HH _ ^ t *ᵥ vac _ = ψ + DD _ *ᵥ d t := by
    induction t with
    --> ⊢ HH (n + 10) ^ 0 *ᵥ vac (n + 10) = ψ + DD (n + 9 + 1) *ᵥ d 0
    | zero => simp [d, hψ, mulVec_neg]
    --> ih : HH (n + 10) ^ t *ᵥ vac (n + 10) = ψ + DD (n + 9 + 1) *ᵥ d t
    --> ⊢ HH (n + 10) ^ (t + 1) *ᵥ vac (n + 10) = ψ + DD (n + 9 + 1) *ᵥ d (t + 1)
    | succ t ih => simp only [H_pow, ih, hψ, mulVec_add, dh, d1, H_vac, hr, mulVec_sub]; /-> ⊢ DD (n + 10) *ᵥ HH (n + 10) *ᵥ y + (DD (n + 9 + 1) *ᵥ eta2 (n + 9) + vac (n + 9 + 1)) + (DD (n + 10) *ᵥ d (t + 1) - (DD (n + 10) *ᵥ eta2 (n + 9) + DD (n + 10) *ᵥ HH (n + 10) *ᵥ y - DD (n + 10) *ᵥ y)) = DD (n + 10) *ᵥ y + vac (n + 10) + DD (n + 9 + 1) *ᵥ d (t + 1) -/ abel
  --> d2 : ∀ (t : ℕ), HH (n + 10) ^ t *ᵥ vac (n + 10) = ψ + DD (n + 9 + 1) *ᵥ d t
  have J1 (x y z : Vec (n + 10)) : JJ x (y + z) = JJ x y + JJ x z ∧ JJ x (y - z) = JJ x y - JJ x z ∧ JJ (x + y) z = JJ x z + JJ y z ∧ JJ (x - y) z = JJ x z - JJ y z := by
    simp [JJ, mulVec_add, mulVec_sub]
  have J2 (x) : JJ (HH _ *ᵥ y) x = JJ y (HH _ *ᵥ x) := by rw [JJ, vec_tail J_H, ← mulVec_mulVec, hy]; /-> ⊢ (tp (n + 10) mJ * HH (n + 10))ᵀ *ᵥ y ⬝ᵥ x = JJ y (HH (n + 10) *ᵥ x) -/ simp [JJ, dot_tr, e_Jt]
  --> J2 : ∀ (x : Vec (n + 10)), JJ (HH (n + 10) *ᵥ y) x = JJ y (HH (n + 10) *ᵥ x)
  let B (z x : Vec (n + 10)) (j : ℕ) := JJ z (DD _ *ᵥ HH _ ^ j *ᵥ x)
  have d3 (t) : saving (n + 9) t / 2 - e = (n + 9) * first + JJ y (HH _ *ᵥ (ψ + vac _)) - JJ y (ψ + vac _) - e + ∑ j ∈ range t, B r r j - B r y t - B y (eta2 _) t := by
    have a : ∑ j ∈ range t, B r r j = JJ r (DD _ *ᵥ d t) + B r y t := by simp [B, d, JJ, mulVec_sub, mulVec_sum, dotProduct_sum]
    --> ha : a✝ < 2;  a : ∑ j ∈ range t, B r r j = JJ r (DD (n + 9 + 1) *ᵥ d t) + B r y t
    have b : d (t + 1) = d t + HH _ ^ t *ᵥ eta2 _ := by simp only [d, sum_range_succ, hr, mulVec_add, mulVec_sub, pow_succ, mulVec_mulVec]; abel
    --> b : d (t + 1) = d t + HH (n + 9 + 1) ^ t *ᵥ eta2 (n + 9)
    rw [a]
    --> ⊢ saving (n + 9) t / 2 - e = … + (JJ r (DD (n + 9 + 1) *ᵥ d t) + B r y t) - B r y t - B y (eta2 (n + 9)) t
    simp only [saving_eq, d2, B, hr, J1, J2, dh, d1, b, hψ, mulVec_add, mulVec_sub, H_vac, eta_vac, JJ_D _ y]; push_cast; ring
  --> d3 : ∀ (t : ℕ), saving (n + 9) t / 2 - e = (↑n + 9) * first + JJ y (HH (n + 10) *ᵥ (ψ + vac (n + 10))) - JJ y (ψ + vac (n + 10)) - e + ∑ j ∈ range t, B r r j - B r y t - B y (eta2 (n + 9)) t
  have p : tp _ mP *ᵥ eta2 (n + 9) = eta2 _ := by simp [eta2, mulVec_add, mulVec_smul, P_eta]
  --> p : tp (n + 9 + 1) mP *ᵥ eta2 (n + 9) = eta2 (n + 9)
  refine strip_energy a (by omega) (by positivity) (C := total n * (kappa * √(nW (DD _ *ᵥ r) * nW (DD _ *ᵥ y))) +
    total n * (kappa * √(nW (DD _ *ᵥ y) * nW (DD _ *ᵥ eta2 (n + 9))))) fun T => ?_
  --> T : ℕ
  --> ⊢ ∑ t ∈ range T, |saving (n + 9) t / 2 - e| ≤ total n * (kappa * √(nW (DD (n + 9 + 1) *ᵥ r) * nW (DD (n + 10) *ᵥ y))) + total n * (kappa * √(nW (DD (n + 10) *ᵥ y) * nW (DD (n + 9 + 1) *ᵥ eta2 (n + 9)))) + ↑T * (ε + total n * (kappa * R))
  have k (t) : |∑ j ∈ range t, B r r j| ≤ total n * (kappa * R) := by
    grw [abs_sum_le_sum_abs, sum_le_sum fun j _ => even_bound hn j r0 r0, ← Finset.sum_mul, cc_sum hn, Real.sqrt_mul_self (nW_nonneg _), h2]
  grw [sum_le_sum fun t _ => (congrArg abs (d3 t)).trans_le ((abs_sub ..).trans (add_le_add ((abs_sub ..).trans (add_le_add
    ((abs_add_le ..).trans (add_le_add h1 (k t))) (even_bound hn t r0 hy))) (even_bound hn t hy p)))]
  --> ⊢ ∑ i ∈ range T, (ε + total n * (kappa * R) + cc n i * (kappa * √(nW (DD (n + 10) *ᵥ r) * nW (DD (n + 10) *ᵥ y))) + cc n i * (kappa * √(nW (DD (n + 10) *ᵥ y) * nW (DD (n + 10) *ᵥ eta2 (n + 9))))) ≤ …
  grw [sum_add_distrib, sum_add_distrib, sum_const, ← Finset.sum_mul, ← Finset.sum_mul, cc_sum hn, card_range, nsmul_eq_mul]; /-> ⊢ ↑T * (ε + total n * (kappa * R)) + total n * … + total n * … ≤ … -/ linarith

end RF
end
end

section -- R.Join

/-! A row cut into a left part and the mirror image of a right part. -/
noncomputable section
namespace RF
set_option maxHeartbeats 400000
set_option autoImplicit false
open Finset Numerics Matrix BigOperators

variable {a b N : ℕ}
def nth (s : Fin N → P) (k : ℕ) : P := if h : k < N then s ⟨k, h⟩ else 0
def hd (a : ℕ) (s : Fin N → P) (k : Fin a) : P := nth s k
def jn (N : ℕ) : Vec a →ₗ[ℝ] Vec b →ₗ[ℝ] Vec N := by
  refine .mk₂ ℝ (fun x z s => x (hd a s) * z (hd b (mir Ts s))) ?_ ?_ ?_ ?_ <;> intros <;> ext <;> simp <;> ring
def jm (N : ℕ) : Mat a →ₗ[ℝ] Mat b →ₗ[ℝ] Mat N := by
  refine .mk₂ ℝ (fun X Z => of fun t s => X (hd a t) (hd a s) * Z (hd b (mir Ts t)) (hd b (mir Ts s))) ?_ ?_ ?_ ?_ <;> intros <;> ext <;> simp <;> ring
lemma jn_apply (x : Vec a) (z : Vec b) (s) : jn N x z s = x (hd a s) * z (hd b (mir Ts s)) := rfl
lemma hd_self (s) : hd N s = s := by ext; /-> x✝ : Fin N  ⊢ ↑(hd N s x✝) = ↑(s x✝) -/ simp [hd, nth]
lemma hd_succ (s : Fin N → P) : hd (a + 1) s = Fin.snoc (hd a s) (nth s a) := (Fin.snoc_init_self _).symm
lemma jm_one (X) : jm N X (1 : Mat 0) = X := by ext; /-> i✝ j✝ : Fin N → P  ⊢ ((jm N) X) 1 i✝ j✝ = X i✝ j✝ -/ simp [jm, hd_self, one_apply, eq_iff_true_of_subsingleton]

variable [F : Fact Facts]
lemma nth_mir (h : a + 1 + b = N) (s : Fin N → P) : nth (mir Ts s) b = Ts (nth s a) := by
  simp (disch := omega) only [nth, dif_pos, mir, Fin.rev]; congr; /-> ⊢ N - (b + 1) = a -/ omega
lemma jm_move (h : a + 1 + b = N) (X : Mat a) (Z : Mat b) (u) : jm N (kr X u) Z = jm N X (kr Z (u.submatrix Ts Ts)) := by
  ext; simp [jm, kr_apply, hd_succ, nth_mir h, Ts_inv _]; /-> i✝ j✝ : Fin N → P  ⊢ X (hd a i✝) (hd a j✝) * u (nth i✝ a) (nth j✝ a) * Z (hd b (mir Ts i✝)) (hd b (mir Ts j✝)) = X (hd a i✝) (hd a j✝) * (Z (hd b (mir Ts i✝)) (hd b (mir Ts j✝)) * u (nth i✝ a) (nth j✝ a)) -/ ring
lemma jn_move (h : a + 1 + b = N) (x : Vec a) (z : Vec b) (u) : jn N x (kv z u) = jn N (kv x fun s => u (Ts s)) z := by
  ext; simp [jn, kv_apply, hd_succ, nth_mir h]; /-> x✝ : Fin N → P  ⊢ x (hd a x✝) * (z (hd b (mir Ts x✝)) * u (Ts (nth x✝ a))) = x (hd a x✝) * u (Ts (nth x✝ a)) * z (hd b (mir Ts x✝)) -/ ring
lemma sum_join (h : a + b = N) (f : _ → _ → ℝ) : ∑ s : Fin N → P, f (hd a s) (hd b (mir Ts s)) = ∑ u, ∑ v, f u v := by
  induction b generalizing a with
  --> h : a + 0 = N;  f : (Fin a → P) → (Fin 0 → P) → ℝ
  --> ⊢ ∑ s, f (hd a s) (hd 0 (mir Ts s)) = ∑ u, ∑ v, f u v
  | zero => obtain rfl : a = N := h; simp [hd_self]; /-> ⊢ ∑ x, f x (hd 0 (mir Ts x)) = ∑ x, f x default -/ congr!
  | succ b ih =>
    --> ih : ∀ {a : ℕ}, a + b = N → ∀ (f : (Fin a → P) → (Fin b → P) → ℝ), ∑ s, f (hd a s) (hd b (mir Ts s)) = ∑ u, ∑ v, f u v
    --> h : a + (b + 1) = N;  f : (Fin a → P) → (Fin (b + 1) → P) → ℝ
    --> ⊢ ∑ s, f (hd a s) (hd (b + 1) (mir Ts s)) = ∑ u, ∑ v, f u v
    have h : a + 1 + b = N := by omega
    have := ih h fun u v => f (Fin.init u) (Fin.snoc v (Ts (u (.last _))))
    --> this : ∑ s, f (Fin.init (hd (a + 1) s)) (Fin.snoc (hd b (mir Ts s)) (Ts (hd (a + 1) s (Fin.last a)))) = ∑ u, ∑ v, f (Fin.init u) (Fin.snoc v (Ts (u (Fin.last a))))
    simp [hd_succ, sum_snoc, nth_mir h] at this ⊢
    --> this : ∑ x, f (hd a x) (Fin.snoc (hd b (mir Ts x)) (Ts (nth x a))) = ∑ x, ∑ x_1, ∑ x_2, f x (Fin.snoc x_2 (Ts x_1))
    --> ⊢ ∑ x, f (hd a x) (Fin.snoc (hd b (mir Ts x)) (Ts (nth x a))) = ∑ x, ∑ s, ∑ a, f x (Fin.snoc s a)
    rw [this]; congr! 1; rw [sum_comm]; congr! 1; /-> x✝¹ : Fin a → P;  a✝¹ : x✝¹ ∈ univ;  x✝ : Fin b → P;  a✝ : x✝ ∈ univ  ⊢ ∑ x, f x✝¹ (Fin.snoc x✝ (Ts x)) = ∑ a, f x✝¹ (Fin.snoc x✝ a) -/ exact Fintype.sum_bijective _ Ts_inv.bijective _ _ fun _ => rfl
lemma jn_dot (h : a + b = N) (x y : Vec a) (z w : Vec b) : jn N x z ⬝ᵥ jn N y w = (x ⬝ᵥ y) * (z ⬝ᵥ w) := by
  simp only [dotProduct, sum_mul_sum, ← sum_join h, jn_apply]; /-> ⊢ ∑ i, x (hd a i) * z (hd b (mir Ts i)) * (y (hd a i) * w (hd b (mir Ts i))) = ∑ s, x (hd a s) * y (hd a s) * (z (hd b (mir Ts s)) * w (hd b (mir Ts s))) -/ sums 0
lemma jm_jn (h : a + b = N) (X Z) (x : Vec a) (z : Vec b) : jm N X Z *ᵥ jn N x z = jn N (X *ᵥ x) (Z *ᵥ z) := funext fun _ => jn_dot h (X _) x (Z _) z
lemma Rv_jn (x : Vec a) (z : Vec b) : Rv N *ᵥ jn N x z = jn N z x := by ext; /-> x✝ : Fin N → P  ⊢ (Rv N *ᵥ ((jn N) x) z) x✝ = ((jn N) z) x x✝ -/ simp [Rv_vec, jn_apply, mir_mir Ts_inv _, mul_comm]
lemma sub_T {u v : M1} (h : mT * u = v * mT) : u.submatrix Ts Ts = v := by ext i j; /-> i j : P  ⊢ submatrix u Ts Ts i j = v i j -/ simpa [mT_mul, Ts_inv _] using congrFun₂ h i (Ts j)

lemma tp_cut (h : a + b = N) (u : M1) : tp N u = jm N (tp a u) (tp b (u.submatrix Ts Ts)) := by
  induction b generalizing a with
  --> h : a + 0 = N  ⊢ tp N u = ((jm N) (tp a u)) (tp 0 (submatrix u Ts Ts))
  | zero => obtain rfl : a = N := h; /-> ⊢ tp a u = ((jm a) (tp a u)) (tp 0 (submatrix u Ts Ts)) -/ simp [jm_one]
  --> ih : ∀ {a : ℕ}, a + b = N → tp N u = ((jm N) (tp a u)) (tp b (submatrix u Ts Ts))
  --> h : a + (b + 1) = N  ⊢ tp N u = ((jm N) (tp a u)) (tp (b + 1) (submatrix u Ts Ts))
  | succ b ih => rw [@ih (a + 1), tp_succ, jm_move, tp_succ] <;> omega
lemma vac_cut (h : a + b = N) : vac N = jn N (vac a) (vac b) := by
  induction b generalizing a with
  --> h : a + 0 = N  ⊢ vac N = ((jn N) (vac a)) (vac 0)
  | zero => obtain rfl : a = N := h; ext; /-> x✝ : Fin a → P  ⊢ vac a x✝ = ((jn a) (vac a)) (vac 0) x✝ -/ simp [jn, hd_self, vac]
  --> ih : ∀ {a : ℕ}, a + b = N → vac N = ((jn N) (vac a)) (vac b);  h : a + (b + 1) = N
  --> ⊢ vac N = ((jn N) (vac a)) (vac (b + 1))
  | succ b ih => have h : a + 1 + b = N := (by omega); simp [ih h, vac_succ, jn_move h, funext vac1_eq, Ts_val, (f_vac F.out _ (Fin.is_lt _)).2.1]
lemma Q_cut (h : a + b = N) (i) : QQ N i = jm N (QQ a i) (tp b mP) + jm N (1 : Mat a) (tp b mP * QQ b !i) := by
  induction b generalizing a with
  --> h : a + 0 = N  ⊢ QQ N i = ((jm N) (QQ a i)) (tp 0 mP) + ((jm N) 1) (tp 0 mP * QQ 0 !i)
  | zero => obtain rfl : a = N := h; /-> ⊢ QQ a i = ((jm a) (QQ a i)) (tp 0 mP) + ((jm a) 1) (tp 0 mP * QQ 0 !i) -/ simp [jm_one]
  | succ b ih =>
    --> ih : ∀ {a : ℕ}, a + b = N → QQ N i = ((jm N) (QQ a i)) (tp b mP) + ((jm N) 1) (tp b mP * QQ b !i)
    --> h : a + (b + 1) = N
    --> ⊢ QQ N i = ((jm N) (QQ a i)) (tp (b + 1) mP) + ((jm N) 1) (tp (b + 1) mP * QQ (b + 1) !i)
    have h : a + 1 + b = N := by omega
    rw [ih h, ← kr_one]; simp [QQ_succ, tp_succ, jm_move h, sub_T e_TP, sub_T (mq_eq i).2.2.2.1, sub_T (u := 1) (v := 1), mul_add, e_PP]; /-> ⊢ ((jm N) (QQ a i)) ((kr (tp b mP)) mP) + ((jm N) 1) ((kr (tp b mP)) (mP * mq !i)) + ((jm N) 1) ((kr (tp b mP * QQ b !i)) 1) = ((jm N) (QQ a i)) ((kr (tp b mP)) mP) + (((jm N) 1) ((kr (tp b mP * QQ b !i)) 1) + ((jm N) 1) ((kr (tp b mP)) (mP * mq !i))) -/ abel
lemma Lad_cut (h : a + b = N) (U : P → P → M1) (l f) : Lad U l N f = ∑ e, jm N (Lad U l a e) (Lad (fun e f => (U f e).submatrix Ts Ts) (Pi.single f 1) b e) := by
  induction b generalizing a with
  --> h : a + 0 = N
  --> ⊢ Lad U l N f = ∑ e, ((jm N) (Lad U l a e)) (Lad (fun e f => submatrix (U f e) Ts Ts) (Pi.single f 1) 0 e)
  | zero => obtain rfl : a = N := h; /-> ⊢ Lad U l a f = ∑ e, ((jm a) (Lad U l a e)) (Lad (fun e f => submatrix (U f e) Ts Ts) (Pi.single f 1) 0 e) -/ simp [Lad, jm_one]
  --> ih : ∀ {a : ℕ}, a + b = N → Lad U l N f = ∑ e, ((jm N) (Lad U l a e)) (Lad (fun e f => submatrix (U f e) Ts Ts) (Pi.single f 1) b e)
  --> h : a + (b + 1) = N
  --> ⊢ Lad U l N f = ∑ e, ((jm N) (Lad U l a e)) (Lad (fun e f => submatrix (U f e) Ts Ts) (Pi.single f 1) (b + 1) e)
  | succ b ih => have h : a + 1 + b = N := (by omega); simpa [ih h, Lad, jm_move h] using sum_comm

def OO (n : ℕ) : Fin 4 → Mat n := ![1, (2⁻¹ : ℝ) • QQ n false, (2⁻¹ : ℝ) • QQ n true, (4⁻¹ : ℝ) • DD n]
def UM (l j : Fin 4) : M1 := if l = j then (if l = 1 ∨ l = 2 then mP else 1) else if j < 3 then (if l = 0 then (2⁻¹ : ℝ) • mq (j = 2) else 0) else
  (if l = 0 then 4 else 2 : ℝ)⁻¹ • ((if l = 1 then mP else mq0) * if l = 2 then mP else mq1)

lemma UM_eq (l j) (f : ℕ → ℝ) : UM l j *ᵥ (f ·) = fun s : P => spread l j s * f (shuffle l j s) := by
  ext s; obtain ⟨a, b⟩ := (f_weave F.out s s.2).2.2 l l.2 j j.2
  --> s : P;  a : shuffle ↑l ↑j ↑s < 34
  --> b : ∀ u < 34, umat (↑l) (↑j) (↑s) u = spread ↑l ↑j ↑s * eye (shuffle ↑l ↑j ↑s) u
  --> ⊢ (UM l j *ᵥ fun x => f ↑x) s = spread ↑l ↑j ↑s * f (shuffle ↑l ↑j ↑s)
  have this (u : P) : UM l j s u = umat l j s u := by
    fin_cases l <;> fin_cases j <;> simp [UM, mq, umat, eye_eq, one_apply, mP, mq0, mq1, inv_mul_eq_div, mul_apply, sum_range]
  simp [mulVec, dotProduct, this, b, eye_eq ⟨_, a⟩]

lemma OO_succ (j) : OO (a + 1) j = ∑ l, kr (OO a l) (UM l j) := by
  fin_cases j <;> simp [Fin.sum_univ_four, OO, UM, DD, QQ_succ, mq, mul_add, add_mul, e_PP, kr_one, smul_smul] <;> norm_num <;> abel
lemma OO_mul (l i) : OO a l * OO a (i - l) = turn4 l i • OO a i := by
  fin_cases l <;> fin_cases i <;> simp [OO, turn4, DD, mul_assoc, Q_sq, Q_Q, mul_tail (Q_sq _), mul_tail Q_Q, Fin.sub_def, smul_smul] <;> norm_num
lemma OO_kv (x : Vec a) (v : Fin 4 → P → ℝ) (j) : OO _ j *ᵥ ∑ i, kv (OO a i *ᵥ x) (v i) = ∑ i : Fin 4, kv (OO a i *ᵥ x) (∑ l : Fin 4, turn4 l i • UM l j *ᵥ v (i - l)) := by
  simp only [OO_succ, sum_mulVec, map_sum]; rw [sum_comm]; congr! 1 with l
  --> l : Fin 4;  a✝ : l ∈ univ
  --> ⊢ (kr (OO a l)) (UM l j) *ᵥ ∑ i, (kv (OO a i *ᵥ x)) (v i) = ∑ x_1, (kv (OO a x_1 *ᵥ x)) (turn4 ↑l ↑x_1 • UM l j *ᵥ v (x_1 - l))
  rw [mulVec_sum, ← (Equiv.subRight l).sum_comp]; /-> ⊢ ∑ i, (kr (OO a l)) (UM l j) *ᵥ (kv (OO a ((Equiv.subRight l) i) *ᵥ x)) (v ((Equiv.subRight l) i)) = … -/ simp [OO_mul, smul_mulVec]

lemma D_jn (h : a + b = N) (x : Vec a) (z : Vec b) : DD N *ᵥ jn N x z =
    (4 : ℝ) • (jn N x (OO b 3 *ᵥ z) + jn N (OO a 1 *ᵥ x) (OO b 1 *ᵥ z) - jn N (OO a 2 *ᵥ x) (OO b 2 *ᵥ z) + jn N (OO a 3 *ᵥ x) z) := by
  rw [DD, ← mulVec_mulVec, Q_cut h, Q_cut h]; simp only [add_mulVec, mulVec_add, jm_jn h]
  --> ⊢ ((jn N) (QQ a false *ᵥ QQ a true *ᵥ x)) (tp b mP *ᵥ tp b mP *ᵥ z) + ((jn N) (1 *ᵥ QQ a true *ᵥ x)) ((tp b mP * QQ b !false) *ᵥ tp b mP *ᵥ z) + (((jn N) (QQ a false *ᵥ 1 *ᵥ x)) (tp b mP *ᵥ (tp b mP * QQ b !true) *ᵥ z) + ((jn N) (1 *ᵥ 1 *ᵥ x)) ((tp b mP * QQ b !false) *ᵥ (tp b mP * QQ b !true) *ᵥ z)) = …
  simp [OO, smul_mulVec, neg_mulVec, mulVec_neg, mul_assoc, P_Q, mul_tail (P_Q _), P_P, Q_Q, DD]; /-> ⊢ ((jn N) ((QQ a false * QQ a true) *ᵥ x)) z + -((jn N) (QQ a true *ᵥ x)) (QQ b true *ᵥ z) + (((jn N) (QQ a false *ᵥ x)) (QQ b false *ᵥ z) + ((jn N) x) ((QQ b false * QQ b true) *ᵥ z)) = 4 • (4⁻¹ • ((jn N) x) ((QQ b false * QQ b true) *ᵥ z) + 2⁻¹ • 2⁻¹ • ((jn N) (QQ a false *ᵥ x)) (QQ b false *ᵥ z) - 2⁻¹ • 2⁻¹ • ((jn N) (QQ a true *ᵥ x)) (QQ b true *ᵥ z)) + ((jn N) ((QQ a false * QQ a true) *ᵥ x)) z -/ module

end RF
end
end

section -- R.Lifted

/-! Written by gen/nodes.py. -/
class Oracle where
  store : ℕ → ℕ

-- Left out here: 35 repetitive declarations (zz, word, entry, …, verdict).
noncomputable section
namespace RF
open Finset Numerics Matrix BigOperators

abbrev Wi := Fin wide
abbrev Ten := ℕ → ℕ → ℕ → ℝ
instance : NeZero wide := ⟨by simp [wide]⟩
def stp (ρ X A : Ten) : Ten := fun y f b => ∑ u : P, ∑ s : P, ρ u s f * ∑ x : Wi, X x u y * A x s b
def NN (X : Ten) : ℝ := √(∑ x : Wi, ∑ s : P, ∑ b : Wi, X x s b ^ 2)
def zeta (e : Chance.Draw) (h i b : ℕ) : ℝ := 2 * zz e h i b - 131040

lemma sum_cut {m n} {f : ℕ → ℝ} (h : m ≤ n) (k : ∀ x, m ≤ x → f x = 0) : ∑ x ∈ range m, f x = ∑ x : Fin n, f x :=
  (eventually_constant_sum k h).symm.trans (sum_range _)
lemma sum_wide {M} [AddCommMonoid M] (f : ℕ → M) : ∑ b : Wi, f b = ∑ g : Fin (gens + 1), ∑ j : Fin 4, f (j + 4 * g) := by
  rw [← Fintype.sum_prod_type']; /-> ⊢ ∑ b, f ↑b = ∑ x, f (↑x.2 + 4 * ↑x.1) -/ exact (finProdFinEquiv.sum_comp _).symm
lemma tall_le (n) : tall n ≤ wide := min_le_left ..

variable [Oracle]
def node (n : ℕ) : Ten := fun x s b =>
  ∑ l ∈ range (stride n), weave l (b % stride n) (x % 4) s * entry n (x - l) (shuffle l (b % stride n) s) (b - b % stride n)

lemma node_zero {n x} (h : tall n ≤ x) (s b) : node n x s b = 0 := sum_eq_zero fun l hl => by
  --> ⊢ weave l (b % stride n) (x % 4) s * entry n (x - l) (shuffle l (b % stride n) s) (b - b % stride n) = 0
  have : l < 4 := by grind [stride]
  by_cases k : x - l < tall n
  --> k : x - l < tall n
  · simp (disch := simp only [tall, wide] at h k; omega) only [weave, turn4, if_neg, zero_mul, Nat.cast_zero]
  --> k : ¬x - l < tall n
  · simp [entry, k]

variable [F : Fact Facts] {e : Chance.Draw} {n t r i j : ℕ}

lemma node_eq (h : 32 ≤ n) (x) (s : P) (b) : node n x s b = entry n x s b := by
  simp [node, stride, h.not_gt, Nat.mod_one, weave, turn4, (f_weave F.out s s.2).1, (f_weave F.out s s.2).2.1]

lemma sum_sevens (f : ℕ → ℕ → ℕ) {a b c} (h : a + b + 6 * c < 4294967296) : ∑ y ∈ range ((c + 6) / 7), ∑ i ∈ range (min (c - 7 * y) 7 % 8), ∑ u : Fin 6,
    f (max ((a + 42 * y + 5 + i * 6) % 4294967296) 5 - u) (max ((b + 42 * y + 5 + i * 6) % 4294967296) 5 - u) = ∑ y ∈ range (6 * c), f (a + y) (b + y) := by
  rw [mul_comm, sum_pairs, sum_sigma']
  --> ⊢ ∑ x ∈ (range ((c + 6) / 7)).sigma fun y => range (min (c - 7 * y) 7 % 8), ∑ u, f (max ((a + 42 * x.fst + 5 + x.snd * 6) % 4294967296) 5 - ↑u) (max ((b + 42 * x.fst + 5 + x.snd * 6) % 4294967296) 5 - ↑u) = ∑ a_1, ∑ b_1, f (a + (↑b_1 + 6 * ↑a_1)) (b + (↑b_1 + 6 * ↑a_1))
  refine sum_nbij' (fun x => 7 * x.1 + x.2) (fun x => ⟨x / 7, x % 7⟩) ?_ ?_ ?_ ?_ (fun x k => ?_) |>.trans (sum_range fun y => ∑ u : Fin 6, f (a + (u + 6 * y)) (b + (u + 6 * y)))
  --> ⊢ ∀ a ∈ (range ((c + 6) / 7)).sigma fun y => range (min (c - 7 * y) 7 % 8), 7 * a.fst + a.snd ∈ range c
  iterate 4 simp only [mem_sigma, mem_range, Sigma.ext_iff, heq_eq_eq]; omega
  --> x : (_ : ℕ) × ℕ;  k : x ∈ (range ((c + 6) / 7)).sigma fun y => range (min (c - 7 * y) 7 % 8)
  --> ⊢ … = ∑ u, f (a + (↑u + 6 * (7 * x.fst + x.snd))) (b + (↑u + 6 * (7 * x.fst + x.snd)))
  simp only [mem_sigma, mem_range] at k
  --> k : x.fst < (c + 6) / 7 ∧ x.snd < min (c - 7 * x.fst) 7 % 8
  refine Fintype.sum_bijective _ Fin.rev_bijective _ _ fun u => congrArg₂ f ?_ ?_ <;> rw [Fin.val_rev] <;> omega

lemma pass_eq (hn : who n r < 216) (hi : i < 33) (hj : j < 4) (x s) : pass0 e n t r j x s i = ∑ b : Wi, entry (who n r) x s b * zv e n t r i j b := by
  obtain ⟨h1, h2, -⟩ := f_lay F.out _ hn
  --> h1 : ∀ b < wide, lay (who n r) 5 (lay (who n r) 4 b) = b
  --> h2 : ∀ c < 16, seg (who n r) c 0 + 6 * seg (who n r) c 1 ≤ 4096
  unfold pass0; extract_lets w c b dot
  --> w c b : ℕ;  dot : ℕ → ℕ → ℕ
  --> ⊢ (if x < tall w ∧ seg w c 1 ≠ 0 then ∑ p ∈ range (lay w 3 x), scale w x p * (↑(dot p (addr w x s p)) - ↑(536870912 * zsum e n t r j c i)) else 0) = …
  have a (p a) : dot p a = ∑ y ∈ range (6 * seg w c 1), limb p (Numerics.word w (a + y)) * zw e n t (b + y) := by
    simp only [dot, Numerics.word, dot_leaf, dot_store]
    have k (f : ℕ → ℕ) := @sum_sevens _ _ fun a b => limb p (f a) * zw e n t b
    --> k : ∀ (f : ℕ → ℕ) {a b c : ℕ}, a + b + 6 * c < 4294967296 → ∑ y ∈ range ((c + 6) / 7), ∑ i ∈ range (min (c - 7 * y) 7 % 8), ∑ u, limb p (f (max ((a + 42 * y + 5 + i * 6) % 4294967296) 5 - ↑u)) * zw e n t (max ((b + 42 * y + 5 + i * 6) % 4294967296) 5 - ↑u) = ∑ y ∈ range (6 * c), limb p (f (a + y)) * zw e n t (b + y)
    --> ⊢ (long)
    split <;> refine ite_eq_right_iff.2 fun h => .trans ?_ (k _ h) <;>
      simp only [Fin.sum_univ_six, seven_leaf, seven_store, zero_ne_one, if_false, six_leaf, six_store, inf_sup_self, ite_self] <;> rfl
  have z (y) (hy : y ∈ range (6 * seg w c 1)) : zw e n t (b + y) = ∑ b ∈ range wide, if lay w 4 b = seg w c 0 + y then pow2 (lay w 6 b) * zv e n t r i j b else 0 := by
    have : seg w c 0 + 6 * seg w c 1 ≤ _ := h2 c (Nat.mod_lt _ (by simp))
    --> this : seg w c 0 + 6 * seg w c 1 ≤ 4096
    have : (b + y) / 4096 / 4 / 33 = r ∧ (b + y) / 4096 / 4 % 33 = i ∧ (b + y) / 4096 % 4 = j ∧ (b + y) % 4096 = seg w c 0 + y := by rw [mem_range] at hy; /-> hy : y < 6 * seg w c 1 -/ omega
    simp only [zw, this, ite_and, ← mem_range]
    --> ⊢ (if lay (who n r) 5 (seg w c 0 + y) ∈ range wide then if lay (who n r) 4 (lay (who n r) 5 (seg w c 0 + y)) = seg w c 0 + y then pow2 (lay (who n r) 6 (lay (who n r) 5 (seg w c 0 + y))) * zv e n t r i j (lay (who n r) 5 (seg w c 0 + y)) else 0 else 0) = …
    refine (sum_ite_eq _ _ fun b => if lay w 4 b = _ then pow2 (lay w 6 b) * zv e n t r i j b else 0).symm.trans (sum_congr rfl fun b hb => ?_)
    --> a : ∀ (p a : ℕ), dot p a = ∑ y ∈ range (6 * seg w c 1), limb p (Numerics.word w (a + y)) * zw e n t (b✝ + y)
    --> this : (b✝ + y) / 4096 / 4 / 33 = r ∧ (b✝ + y) / 4096 / 4 % 33 = i ∧ (b✝ + y) / 4096 % 4 = j ∧ (b✝ + y) % 4096 = seg w c 0 + y
    --> hb : b ∈ range wide
    --> ⊢ (if lay (who n r) 5 (seg w c 0 + y) = b then … else 0) = if lay w 4 b = seg w c 0 + y then pow2 (lay w 6 b) * zv e n t r i j b else 0
    have := h1 b; clear * - this hb; /-> this : b < wide → lay (who n r) 5 (lay (who n r) 4 b) = b -/ grind
  have k (f : ℕ → ℝ) (u v L) : (∑ y ∈ range L, if u = v + y then f y else 0) = if v ≤ u ∧ u < v + L then f (u - v) else 0 := by
    by_cases h : v ≤ u
    --> h : v ≤ u
    · obtain ⟨_, rfl⟩ := exists_add_of_le h; /-> h : v ≤ v + w✝  ⊢ (∑ y ∈ range L, if v + w✝ = v + y then f y else 0) = if v ≤ v + w✝ ∧ v + w✝ < v + L then f (v + w✝ - v) else 0 -/ simp
    --> h : ¬v ≤ u
    · simp (disch := omega) [if_neg]
  trans if x < tall w then ∑ p ∈ range (lay w 3 x), ∑ y ∈ range (6 * seg w c 1), scale w x p * (zw e n t (b + y) * (limb p (Numerics.word w (addr w x s p + y)) - 536870912 : ℝ)) else 0
  --> ⊢ … = if x < tall w then ∑ p ∈ range (lay w 3 x), ∑ y ∈ range (6 * seg w c 1), scale w x p * (↑(zw e n t (b + y)) * (↑(limb p (Numerics.word w (addr w x s p + y))) - 536870912)) else 0
  · rw [ite_and]; congr 1; split
    --> h✝ : seg w c 1 ≠ 0
    --> ⊢ ∑ p ∈ range (lay w 3 x), scale w x p * (↑(dot p (addr w x s p)) - ↑(536870912 * zsum e n t r j c i)) = ∑ p ∈ range (lay w 3 x), ∑ y ∈ range (6 * seg w c 1), scale w x p * (↑(zw e n t (b + y)) * (↑(limb p (Numerics.word w (addr w x s p + y))) - 536870912))
    · simp only [a, zsum, Nat.cast_mul, Nat.cast_sum, Finset.mul_sum]; congr! 1; rw [← sum_sub_distrib]; simp only [b, w]; /-> a✝ : x✝ ∈ range (lay w 3 x)  ⊢ (long) -/ sums 0
    --> h✝ : ¬seg w c 1 ≠ 0
    --> ⊢ 0 = ∑ p ∈ range (lay w 3 x), ∑ y ∈ range (6 * seg w c 1), scale w x p * (↑(zw e n t (b + y)) * (↑(limb p (Numerics.word w (addr w x s p + y))) - 536870912))
    · simp [not_not.1 ‹¬ _›]
  --> ⊢ (if x < tall w then ∑ p ∈ range (lay w 3 x), ∑ y ∈ range (6 * seg w c 1), scale w x p * (↑(zw e n t (b + y)) * (↑(limb p (Numerics.word w (addr w x s p + y))) - 536870912)) else 0) = …
  split
  --> h✝ : x < tall w
  --> ⊢ ∑ p ∈ range (lay w 3 x), ∑ y ∈ range (6 * seg w c 1), scale w x p * (↑(zw e n t (b + y)) * (↑(limb p (Numerics.word w (addr w x s p + y))) - 536870912)) = ∑ b, entry (who n r) x s ↑b * ↑(zv e n t r i j ↑b)
  · simp +contextual only [z]
    --> ⊢ ∑ x_1 ∈ range (lay w 3 x), ∑ x_2 ∈ range (6 * seg w c 1), scale w x x_1 * (↑(∑ b ∈ range wide, if lay w 4 b = seg w c 0 + x_2 then pow2 (lay w 6 b) * zv e n t r i j b else 0) * (↑(limb x_1 (Numerics.word w (addr w x s x_1 + x_2))) - 536870912)) = …
    push_cast; simp only [sum_mul, Finset.mul_sum, sum_comm (t := range wide), ite_mul, mul_ite, zero_mul, mul_zero, k]
    --> ⊢ (∑ y ∈ range wide, ∑ x_1 ∈ range (lay w 3 x), if seg w c 0 ≤ lay w 4 y ∧ lay w 4 y < seg w c 0 + 6 * seg w c 1 then scale w x x_1 * (↑(pow2 (lay w 6 y)) * ↑(zv e n t r i j y) * (↑(limb x_1 (Numerics.word w (addr w x s x_1 + (lay w 4 y - seg w c 0)))) - 536870912)) else 0) = …
    rw [sum_range]; congr! 1; simp only [entry, w, c, show x < tall (who n r) from ‹_›, true_and]; split; /-> x✝ : Fin wide;  a✝ : x✝ ∈ univ;  h✝ : seg (who n r) (sector (who n r) x s) 0 ≤ lay (who n r) 4 ↑x✝ ∧ lay (who n r) 4 ↑x✝ < seg (who n r) (sector (who n r) x s) 0 + 6 * seg (who n r) (sector (who n r) x s) 1  ⊢ (long) -/ exacts [by sums 0, by simp]
  --> h✝ : ¬x < tall w  ⊢ 0 = ∑ b, entry (who n r) x s ↑b * ↑(zv e n t r i j ↑b)
  · simp [entry, show ¬ x < tall (who n r) from ‹_›]

lemma hit_eq (hn : who n r < 216) (hi : i < 32 - 24 * t) (s : P) (x) : (if stride (who n r) = 1 then if seg (who n r) (sector (who n r) x s) 1 = 0 then 0 else
    2 * pass0 e n t r 0 x s i - 131040 * pass0 e n t r 0 x s (32 - 24 * t) else ∑ j ∈ range (stride (who n r)), ∑ l ∈ range (stride (who n r)), if woven l j (x % 4) s = 0 then 0 else
    weave l j (x % 4) s * (2 * pass0 e n t r j (x - l) (shuffle l j s) i - 131040 * pass0 e n t r j (x - l) (shuffle l j s) (32 - 24 * t))) =
    ∑ b : Wi, node (who n r) x s b * zeta e (r / 2) i b := by
  rw [ite_eq_right_iff.2 fun h => by
    --> h : stride (who n r) = 1  ⊢ (if … then 0 else …) = …
    obtain ⟨a, b, -⟩ := f_weave F.out s s.2
    --> a : spread 0 0 ↑s = 1;  b : shuffle 0 0 ↑s = ↑s
    simp [h, woven, weave, turn4, a, b]; /-> ⊢ seg (who n r) (sector (who n r) x ↑s) 1 = 0 → 0 = 2 * pass0 e n t r 0 x (↑s) i - 131040 * pass0 e n t r 0 x (↑s) (32 - 24 * t) -/ simp +contextual [pass0]]
  --> ⊢ (∑ j ∈ range (stride (who n r)), …) = …
  have a : stride (who n r) = 4 ∨ stride (who n r) = 1 := ite_eq_or_eq ..
  trans ∑ j ∈ range (stride (who n r)), ∑ l ∈ range (stride (who n r)), ∑ b : Wi,
    if b % stride (who n r) = 0 then weave l j (x % 4) s * entry (who n r) (x - l) (shuffle l j s) b * zeta e (r / 2) i (j + b) else 0
  --> ⊢ … = ∑ j ∈ range (stride (who n r)), ∑ l ∈ range (stride (who n r)), ∑ b, if ↑b % stride (who n r) = 0 then weave l j (x % 4) ↑s * entry (who n r) (x - l) (shuffle l j ↑s) ↑b * zeta e (r / 2) i (j + ↑b) else 0
  · congr! 2 with j hj; rw [mem_range] at hj
    --> j : ℕ;  hj : j < stride (who n r);  a✝ : x✝ ∈ range (stride (who n r))
    --> ⊢ (if woven x✝ j (x % 4) ↑s = 0 then 0 else weave x✝ j (x % 4) ↑s * (2 * pass0 e n t r j (x - x✝) (shuffle x✝ j ↑s) i - 131040 * pass0 e n t r j (x - x✝) (shuffle x✝ j ↑s) (32 - 24 * t))) = ∑ b, if ↑b % stride (who n r) = 0 then weave x✝ j (x % 4) ↑s * entry (who n r) (x - x✝) (shuffle x✝ j ↑s) ↑b * zeta e (r / 2) i (j + ↑b) else 0
    rw [ite_eq_right_iff.2 (by simp +contextual [woven]), pass_eq hn (by omega) (by omega), pass_eq hn (by omega) (by omega)]
    --> ⊢ weave x✝ j (x % 4) ↑s * (2 * ∑ b, … * ↑(zv e n t r i j ↑b) - 131040 * ∑ b, entry (who n r) (x - x✝) (shuffle x✝ j ↑s) ↑b * ↑(zv e n t r (32 - 24 * t) j ↑b)) = ∑ b, if ↑b % stride (who n r) = 0 then weave x✝ j (x % 4) ↑s * entry (who n r) (x - x✝) (shuffle x✝ j ↑s) ↑b * zeta e (r / 2) i (j + ↑b) else 0
    simp only [Finset.mul_sum, ← sum_sub_distrib]; congr! 1; simp [zv, hj, hi.le, hi.ne, zeta]; split <;> ring_nf
  --> ⊢ (∑ j ∈ range (stride (who n r)), ∑ l ∈ range (stride (who n r)), ∑ b, if ↑b % stride (who n r) = 0 then weave l j (x % 4) ↑s * entry (who n r) (x - l) (shuffle l j ↑s) ↑b * zeta e (r / 2) i (j + ↑b) else 0) = …
  rcases a with a | a
  --> a : stride (who n r) = 4
  · rw [sum_wide fun b => node _ x s b * zeta e _ i b]
    --> ⊢ … = ∑ g, ∑ j, node (who n r) x (↑s) (↑j + 4 * ↑g) * zeta e (r / 2) i (↑j + 4 * ↑g)
    conv_lhs => enter [2, j, 2, l]; rw [sum_wide fun b => if b % _ = 0 then _ * entry _ _ _ b * zeta e _ i (j + b) else 0]
    --> ⊢ (∑ j ∈ range (stride (who n r)), ∑ l ∈ range (stride (who n r)), ∑ g, ∑ j_1, if (↑j_1 + 4 * ↑g) % stride (who n r) = 0 then weave l j (x % 4) ↑s * entry (who n r) (x - l) (shuffle l j ↑s) (↑j_1 + 4 * ↑g) * zeta e (r / 2) i (j + (↑j_1 + 4 * ↑g)) else 0) = …
    simp [node, a, sum_range, Nat.mod_eq_of_lt]; /-> ⊢ ∑ i_1, ∑ i_2, ∑ x_1, weave (↑i_2) (↑i_1) (x % 4) ↑s * entry (who n r) (x - ↑i_2) (shuffle ↑i_2 ↑i_1 ↑s) (4 * ↑x_1) * zeta e (r / 2) i (↑i_1 + 4 * ↑x_1) = ∑ x_1, ∑ x_2, (∑ i, weave (↑i) (↑x_2) (x % 4) ↑s * entry (who n r) (x - ↑i) (shuffle ↑i ↑x_2 ↑s) (4 * ↑x_1)) * zeta e (r / 2) i (↑x_2 + 4 * ↑x_1) -/ einsum
  --> a : stride (who n r) = 1
  · simp [node, a, Nat.mod_one]

def fault (n : ℕ) : Ten := node n - stp (ruleT (rule n)) (node (stem n)) (node (gate_of n))

lemma probe_zero (hn : n < 216) : probe e n 0 = ∑ i : Fin 32, ∑ a : Wi × P, (∑ b : Wi, node n a.1 a.2 b * zeta e 0 i b) ^ 2 := by
  simp only [probe, sum_range, Fintype.sum_prod_type_right]; congr! 2 with i _ s
  --> i : Fin (32 - 24 * 0);  a✝¹ : i ∈ univ;  s : Fin 34;  a✝ : s ∈ univ
  --> ⊢ miss e n 0 ↑i ↑s = ∑ x, (∑ x_1, node n ↑x ↑s ↑x_1 * zeta e 0 ↑i ↑x_1) ^ 2
  have this (x) : hit0 e n 0 i s x = ∑ b : Wi, node n x s b * zeta e 0 i b := hit_eq (r := 0) hn i.2 s x
  simp only [miss, if_true, this]; /-> ⊢ ∑ x ∈ range (tall (who n 0)), (∑ b, node n x ↑s ↑b * zeta e 0 ↑i ↑b) ^ 2 = … -/ exact sum_cut (tall_le n) fun _ (h : tall n ≤ _) => by simp [node_zero h]

lemma probe_one (hn : n < 216) (h1 : stem n < n) (h2 : gate_of n < n) :
    probe e n 1 = ∑ i : Fin 8, ∑ s : P, (∑ b : Wi, (∑ x : Wi, fault n x s b * zeta e 1 i x) * zeta e 0 i b) ^ 2 := by
  simp only [probe, sum_range]; congr! 2 with i _ f
  --> i : Fin (32 - 24 * 1);  a✝¹ : i ∈ univ;  f : Fin 34;  a✝ : f ∈ univ
  --> ⊢ miss e n 1 ↑i ↑f = (∑ b, (∑ x, fault n ↑x ↑f ↑b * zeta e 1 ↑i ↑x) * zeta e 0 ↑i ↑b) ^ 2
  have a (s : P) (x) : hit0 e n 1 i s x = ∑ b : Wi, node n x s b * zeta e 0 i b ∧ hit1 e n 1 i s x = ∑ b : Wi, node (gate_of n) x s b * zeta e 0 i b ∧
      hit2 e n 1 i s x = ∑ b : Wi, node (stem n) x s b * zeta e 1 i b :=
    ⟨hit_eq (r := 0) hn i.2 s x, hit_eq (r := 1) (h2.trans hn) i.2 s x, hit_eq (r := 2) (h1.trans hn) i.2 s x⟩
  have b (u s : P) : ruleT (rule n) u s f * both e n 1 i u s = ruleT (rule n) u s f * ∑ x : Wi, hit2 e n 1 i u x * hit1 e n 1 i s x := by
    rw [both]; split
    --> h✝ : (∑ f ∈ range 34, if ruleT (rule n) (↑u) (↑s) f = 0 then 0 else 1) = 0
    --> ⊢ ruleT (rule n) ↑u ↑s ↑f * 0 = ruleT (rule n) ↑u ↑s ↑f * ∑ x, hit2 e n 1 ↑i ↑u ↑x * hit1 e n 1 ↑i ↑s ↑x
    · rename_i h; simp only [sum_eq_zero_iff] at h; simp at h; /-> h : ∀ i < 34, ruleT (rule n) (↑u) (↑s) i = 0 -/ simp [h]
    --> h✝ : ¬(∑ f ∈ range 34, if ruleT (rule n) (↑u) (↑s) f = 0 then 0 else 1) = 0
    --> ⊢ ruleT (rule n) ↑u ↑s ↑f * ∑ x ∈ range (min (tall (who n 2)) (tall (who n 1))), hit2 e n 1 (↑i) (↑u) x * hit1 e n 1 (↑i) (↑s) x = …
    · rw [sum_cut (min_le_of_left_le (tall_le _)) fun x h => by rcases min_le_iff.1 h with h | h <;> simp [who] at h <;> simp [a, node_zero h]]
  rw [miss, if_neg one_ne_zero, show who n 0 = n from rfl, sum_cut (tall_le n) (by simp +contextual [a, node_zero])]; congr 1
  --> ⊢ ∑ x, (2 * ↑(zz e 1 ↑i ↑x) - 131040) * hit0 e n 1 ↑i ↑f ↑x - ∑ u ∈ range 34, ∑ s ∈ range 34, ruleT (rule n) u s ↑f * both e n 1 (↑i) u s = ∑ b, …
  simp only [a, b, fault, Pi.sub_apply, sub_mul _ _ (zeta ..), sum_sub_distrib, sum_range, stp, ← zeta.eq_1]; congr 1 <;> einsum

lemma NN_nonneg (X) : 0 ≤ NN X := Real.sqrt_nonneg _
lemma NN_sq (X) : NN X ^ 2 = ∑ x : Wi, ∑ s : P, ∑ b : Wi, X x s b ^ 2 := Real.sq_sqrt (by positivity)
lemma NN_add (X Y) : NN (X + Y) ≤ NN X + NN Y ∧ NN (X - Y) ≤ NN X + NN Y := by
  let f (X : Ten) := WithLp.toLp 2 fun a : Wi × P × Wi => X a.1 a.2.1 a.2.2
  simpa [f, EuclideanSpace.norm_eq, NN, Fintype.sum_prod_type] using And.intro (norm_add_le (f X) (f Y)) (norm_sub_le (f X) (f Y))
lemma NN_one (X : Ten) : √(∑ x : Wi, ∑ b : Wi, X x 22 b ^ 2) ≤ NN X :=
  Real.sqrt_le_sqrt (sum_le_sum fun x _ => single_le_sum (f := fun s : P => ∑ b : Wi, X x s b ^ 2) (fun _ _ => by positivity) (mem_univ 22))

lemma NN_stp (h : r < 19) (X A) : NN (stp (ruleT r) X A) ≤ gainb r * (NN X * NN A) := by
  obtain ⟨a, b⟩ := f_gain F.out r h
  --> a : 0 ≤ gainb r
  --> b : psd 34 fun i j => gainb r ^ 2 * eye i j - ∑ u ∈ range 34, ∑ s ∈ range 34, ruleT r u s i * ruleT r u s j
  have k (v : P × P → ℝ) : ∑ f : P, (∑ u : P × P, ruleT r u.1 u.2 f * v u) ^ 2 ≤ gainb r ^ 2 * ∑ u, v u ^ 2 := by
    obtain ⟨o, ho⟩ : ∃ o : ℕ → ℝ, ∀ f, ∑ u : P × P, ruleT r u.1 u.2 f * v u = o f := ⟨_, fun _ => rfl⟩
    have c := sum_mul_sq_le_sq_mul_sq univ (fun u : P × P => ∑ f : P, ruleT r u.1 u.2 f * o f) v
    --> c : (∑ i, (∑ f, ruleT r ↑i.1 ↑i.2 ↑f * o ↑f) * v i) ^ 2 ≤ (∑ i, (∑ f, ruleT r ↑i.1 ↑i.2 ↑f * o ↑f) ^ 2) * ∑ i, v i ^ 2
    have d : ∑ u : P × P, (∑ f : P, ruleT r u.1 u.2 f * o f) ^ 2 ≤ gainb r ^ 2 * ∑ f : P, o f ^ 2 := by
      have := b o; simp [sum_range, mul_sub, sub_mul, eye_eq] at this
      --> this : ∑ i, ∑ i_1, (o ↑i * ∑ i_2, ∑ i_3, ruleT r ↑i_2 ↑i_3 ↑i * ruleT r ↑i_2 ↑i_3 ↑i_1) * o ↑i_1 ≤ ∑ x, o ↑x * gainb r ^ 2 * o ↑x
      convert this using 1 <;> simp only [sq, Fintype.sum_prod_type] <;> einsum
    have e : ∑ u : P × P, (∑ f : P, ruleT r u.1 u.2 f * o f) * v u = ∑ f : P, o f * ∑ u : P × P, ruleT r u.1 u.2 f * v u := by einsum
    grw [d, e] at c; simp only [ho, ← sq] at c ⊢
    --> c : (∑ x, o ↑x ^ 2) ^ 2 ≤ (gainb r ^ 2 * ∑ x, o ↑x ^ 2) * ∑ i, v i ^ 2
    --> ⊢ ∑ x, o ↑x ^ 2 ≤ gainb r ^ 2 * ∑ u, v u ^ 2
    by_contra! k; /-> k : gainb r ^ 2 * ∑ u, v u ^ 2 < ∑ x, o ↑x ^ 2  ⊢ False -/ linarith [mul_pos (sub_pos.2 k) (k.trans_le' (c := 0) (by positivity))]
  rw [NN, Real.sqrt_le_left (by unfold NN; positivity), mul_pow, mul_pow, NN_sq, NN_sq]
  --> ⊢ ∑ x, ∑ s, ∑ b, stp (ruleT r) X A ↑x ↑s ↑b ^ 2 ≤ gainb r ^ 2 * ((∑ x, ∑ s, ∑ b, X ↑x ↑s ↑b ^ 2) * ∑ x, ∑ s, ∑ b, A ↑x ↑s ↑b ^ 2)
  trans ∑ y : Wi, ∑ b : Wi, gainb r ^ 2 * ∑ u : P × P, (∑ x : Wi, X x u.1 y ^ 2) * ∑ x : Wi, A x u.2 b ^ 2
  --> ⊢ … ≤ ∑ y, ∑ b, gainb r ^ 2 * ∑ u, (∑ x, X ↑x ↑u.1 ↑y ^ 2) * ∑ x, A ↑x ↑u.2 ↑b ^ 2
  · gcongr ∑ _, ?_; rw [sum_comm]; gcongr ∑ _, ?_
    --> x✝¹ : Wi;  a✝¹ : x✝¹ ∈ univ;  x✝ : Wi;  a✝ : x✝ ∈ univ
    --> ⊢ ∑ x, stp (ruleT r) X A ↑x✝¹ ↑x ↑x✝ ^ 2 ≤ gainb r ^ 2 * ∑ u, (∑ x, X ↑x ↑u.1 ↑x✝¹ ^ 2) * ∑ x, A ↑x ↑u.2 ↑x✝ ^ 2
    grw [← sum_le_sum fun _ _ => sum_mul_sq_le_sq_mul_sq .., ← k]; /-> ⊢ … ≤ ∑ f, (∑ u, ruleT r ↑u.1 ↑u.2 ↑f * ∑ i, X ↑i ↑u.1 ↑x✝¹ * A ↑i ↑u.2 ↑x✝) ^ 2 -/ simp [stp, Fintype.sum_prod_type]
  --> ⊢ ∑ y, ∑ b, gainb r ^ 2 * ∑ u, (∑ x, X ↑x ↑u.1 ↑y ^ 2) * ∑ x, A ↑x ↑u.2 ↑b ^ 2 ≤ …
  · apply le_of_eq; simp only [Fintype.sum_prod_type, sq]; /-> ⊢ ∑ x, ∑ x_1, gainb r * gainb r * ∑ x_2, ∑ x_3, (∑ x_4, X ↑x_4 ↑x_2 ↑x * X ↑x_4 ↑x_2 ↑x) * ∑ x, A ↑x ↑x_3 ↑x_1 * A ↑x ↑x_3 ↑x_1 = gainb r * gainb r * ((∑ x, ∑ x_1, ∑ x_2, X ↑x ↑x_1 ↑x_2 * X ↑x ↑x_1 ↑x_2) * ∑ x, ∑ x_1, ∑ x_2, A ↑x ↑x_1 ↑x_2 * A ↑x ↑x_1 ↑x_2) -/ einsum

lemma stp_near (h : r < 19) {X Y A B} (a : NN (X - Y) ≤ err i) (b : NN (A - B) ≤ err j) (c : NN B ≤ bound j 0) (d : err j = 0 ∨ NN Y ≤ bound i 0) :
    NN (stp (ruleT r) X A - stp (ruleT r) Y B) ≤ gainb r * spoil i j := by
  have e (ρ) : stp ρ X A - stp ρ Y B = stp ρ (X - Y) (B + (A - B)) + stp ρ Y (A - B) := by ext; /-> ⊢ (stp ρ X A - stp ρ Y B) x✝² x✝¹ x✝ = (stp ρ (X - Y) (B + (A - B)) + stp ρ Y (A - B)) x✝² x✝¹ x✝ -/ simp [stp, mul_sub, sub_mul]
  have := (f_gain F.out r h).1; have := (NN_nonneg _).trans a; have := (NN_nonneg _).trans b; have := NN_nonneg Y; have := NN_nonneg (B + (A - B))
  --> this✝³ : 0 ≤ gainb r;  this✝² : 0 ≤ err i;  this✝¹ : 0 ≤ err j;  this✝ : 0 ≤ NN Y
  --> this : 0 ≤ NN (B + (A - B))
  grw [e, (NN_add ..).1, NN_stp h, NN_stp h, a, (NN_add ..).1, b, c, ← mul_add, spoil]
  --> ⊢ gainb r * (err i * (bound j 0 + err j) + NN Y * err j) ≤ gainb r * (err i * (bound j 0 + err j) + bound i 0 * err j)
  rcases d with d | d; simp [d]; /-> d : NN Y ≤ bound i 0 -/ grw [d]

end RF
end
end

section -- R.Chain


/-! Matrix product states, the ladders that contract them, and the state itself. -/
noncomputable section
namespace RF
set_option maxHeartbeats 400000
set_option autoImplicit false
open Finset Numerics Matrix BigOperators

def ch (A : ℕ → Ten) : (k : ℕ) → ℕ → Vec k
  | 0, b => fun _ => eye b 0
  | k + 1, b => ∑ x : Wi, kv (ch A k x) (A k x · b)
def ini : Ten := fun x s b => eye s 22 * (eye x 0 * eye b 0)
def env (l : ℕ) (A B : ℕ → Ten) : ℕ → Ten
  | 0 => ini
  | k + 1 => stp (ruleT (2 * l + 1)) (stp (ruleT (2 * l)) (env l A B k) (A k)) (B k)
def UL (l : ℕ) (e f : P) : M1 := of fun t s => ∑ h : P, ruleT (2 * l) e s h * ruleT (2 * l + 1) h t f
def LL (l k f) := Lad (UL l) (Pi.single 22 1) k f

variable {A B C D : ℕ → Ten} {k l n w c N : ℕ}
lemma eye_nat (k) {n} [NeZero n] (e : Fin n) (h : k < n := by omega) : eye e k = if e = Fin.ofNat _ k then 1 else 0 := by rw [← eye_eq]; /-> ⊢ eye (↑e) k = eye ↑e ↑(Fin.ofNat n k) -/ simp [Nat.mod_eq_of_lt h]
lemma eye_22 (e : P) : eye e 22 = if e = 22 then 1 else 0 := eye_nat ..

lemma LL_step (y : Vec k) (v a f) : kv y v ⬝ᵥ LL l _ f *ᵥ ch A _ a = ∑ h : P, ∑ t : P, ruleT (2 * l + 1) h t f * (v t *
    ∑ e : P, ∑ s : P, ruleT (2 * l) e s h * ∑ x : Wi, (y ⬝ᵥ LL l k e *ᵥ ch A k x) * A k x s a) := by
  simp only [LL, Lad, ch, sum_mulVec, mulVec_sum, dotProduct_sum, kr_kv, kv_dot, dotProduct.eq_1 v, UL, of_mulVec]; /-> ⊢ ∑ x, ∑ x_1, y ⬝ᵥ Lad (UL l) (Pi.single 22 1) k x_1 *ᵥ ch A k ↑x * ∑ i, v i * ∑ x_2, (∑ h, ruleT (2 * l) ↑x_1 ↑x_2 ↑h * ruleT (2 * l + 1) ↑h ↑i ↑f) * A k (↑x) (↑x_2) a = ∑ h, ∑ t, ruleT (2 * l + 1) ↑h ↑t ↑f * (v t * ∑ e, ∑ s, ruleT (2 * l) ↑e ↑s ↑h * ∑ x, y ⬝ᵥ Lad (UL l) (Pi.single 22 1) k e *ᵥ ch A k ↑x * A k (↑x) (↑s) a) -/ einsum
lemma env_eq (a) (f : P) (g) : ch B k g ⬝ᵥ LL l k f *ᵥ ch A k a = env l A B k a f g := by
  induction k generalizing a f g with
  --> ⊢ ch B 0 g ⬝ᵥ LL l 0 f *ᵥ ch A 0 a = env l A B 0 a (↑f) g
  | zero => by_cases h : f = 22 <;> simp [env, ini, ch, LL, Lad, eye_22, eye.eq_1 22, h, dotProduct, mul_comm]
  --> ih : ∀ (a : ℕ) (f : P) (g : ℕ), ch B k g ⬝ᵥ LL l k f *ᵥ ch A k a = env l A B k a (↑f) g
  --> ⊢ ch B (k + 1) g ⬝ᵥ LL l (k + 1) f *ᵥ ch A (k + 1) a = env l A B (k + 1) a (↑f) g
  | succ k ih => simp only [ch.eq_2 B, sum_dotProduct, LL_step, ih, env, stp]; /-> ⊢ ∑ x, ∑ x_1, ∑ x_2, ruleT (2 * l + 1) ↑x_1 ↑x_2 ↑f * (B k (↑x) (↑x_2) g * ∑ x_3, ∑ x_4, ruleT (2 * l) ↑x_3 ↑x_4 ↑x_1 * ∑ x_5, env l A B k ↑x_5 ↑x_3 ↑x * A k (↑x_5) (↑x_4) a) = ∑ u, ∑ s, ruleT (2 * l + 1) ↑u ↑s ↑f * ∑ x, (∑ u_1, ∑ s, ruleT (2 * l) ↑u_1 ↑s ↑u * ∑ x_1, env l A B k ↑x_1 ↑u_1 ↑x * A k (↑x_1) (↑s) a) * B k (↑x) (↑s) g -/ einsum

def last2 (l n : ℕ) (A B : ℕ → Ten) : Ten := if n = 0 then env l A B 5 else fun a f g => stp (ruleT (2 * l)) (env l A B 5) (A 5) g f a
def gateT (c k : ℕ) : Ten := fun x s b => ∑ l ∈ range 4, weave l (b % 4) (x % 4) s * entry0 (16 * c + k) (x - l) (shuffle l (b % 4) s) (b - b % 4)
def LR (n a b) := jn (n + 10) (ch (gateT 0) (n + 5) a) (ch (gateT 1) 5 b)
def psi (v n) := ∑ a : Wi, ∑ b : Wi, couple v a b • LR n a b
def yy (n) := ∑ g : Fin (gens + 1), LR n (4 * g) (4 * g)
def FM (l : ℕ) : M1 := of fun t s => front l t s

lemma couple_sum {M} [AddCommGroup M] [Module ℝ M] (v) (a : Wi) (f : ℕ → M) : ∑ b : Wi, couple v a b • f b = pairing a • f (partner a) + if a = 0 then v • f 0 else 0 := by
  have : partner a < wide := by have := a.2; simp only [partner, wide] at *; /-> this : ↑a < (gens + 1) * 4  ⊢ (if ↑a % 4 = 0 then ↑a + 3 else if ↑a % 4 = 3 then ↑a - 3 else ↑a) < (gens + 1) * 4 -/ split_ifs <;> omega
  rw [← sum_range fun b => couple v a b • f b]; /-> ⊢ ∑ i ∈ range wide, couple v (↑a) i • f i = pairing ↑a • f (partner ↑a) + if a = 0 then v • f 0 else 0 -/ simp [couple, add_smul, sum_add_distrib, this, ite_and, NeZero.pos]

variable [F : Fact Facts]

lemma LL_plain (h : l < 7 ∧ l % 4 % 3 ≠ 0) : LL l k 22 = tp k (FM l) := by
  have this (e) : UL l e 22 = eye e 22 • FM l := by
    ext t s; /-> t s : P  ⊢ UL l e 22 t s = (eye (↑e) 22 • FM l) t s -/ exact (sum_range _).symm.trans (((f_rules F.out e e.2 s s.2 t t.2).2.2.2 l h.1).resolve_left h.2) |>.trans rfl |> Eq.trans rfl
  unfold LL; induction k <;> simp [Lad, tp_succ, -ite_smul, *]; /-> a✝ : Lad (UL l) (Pi.single 22 1) n✝ 22 = tp n✝ (FM l)  ⊢ ∑ x, eye (↑x) 22 • (kr (Lad (UL l) (Pi.single 22 1) n✝ x)) (FM l) = (kr (tp n✝ (FM l))) (FM l) -/ simp [eye_22, *]

lemma LL_mpo (h : w < 2) : LL (3 * w) k 21 = tp k (FM (3 * w)) * mpo k := by
  have a (e s f : P) := (f_rules F.out e e.2 s s.2 f f.2).2.2.1 w h
  have b (e : E) (f : P) : eye e f = if e.castLE (by simp) = f then 1 else 0 := eye_eq (e.castLE _) f
  have := Lad_gauge (n := k) (U := (FM (3 * w) * UU · ·)) (V := UL (3 * w)) (eye · ·) (fun e f => by
    --> e : E;  f : P  ⊢ ∑ g, eye ↑g ↑f • (FM (3 * w) * UU e g) = ∑ g, eye ↑e ↑g • UL (3 * w) g f
    conv_rhs => simp [b]
    --> ⊢ ∑ g, eye ↑g ↑f • (FM (3 * w) * UU e g) = UL (3 * w) (Fin.castLE ⋯ e) f
    ext t s
    --> t s : P  ⊢ (∑ g, eye ↑g ↑f • (FM (3 * w) * UU e g)) t s = UL (3 * w) (Fin.castLE ⋯ e) f t s
    simp only [UL, ← mul_assoc 2, Nat.reduceMul, (a ..).1, (a ..).2.1, of_apply]; simp only [Fin.val_castLE]
    --> ⊢ … = ∑ x, (if ↑e < 23 ∧ ↑x < 23 then St ↑e ↑x ↑s else 0) * ∑ u ∈ range 34, front (3 * w) (↑t) u * mbar u ↑x ↑f
    rw [← sum_cut (m := 23) (f := fun h => (if e.1 < 23 ∧ h < 23 then St e h s else 0) * ∑ u ∈ range 34, front (3 * w) t u * mbar u h f) (by simp) fun x h => by simp [h.not_gt]]
    --> ⊢ … = ∑ x ∈ range 23, (if ↑e < 23 ∧ x < 23 then St (↑e) x ↑s else 0) * ∑ u ∈ range 34, front (3 * w) (↑t) u * mbar u x ↑f
    by_cases c : f.1 < 23
    --> c : ↑f < 23
    · simp [mbar, c, sum_range, eye_eq _ ⟨f, c⟩, mul_apply, FM, UU, col1, Mb, sum_div]; /-> ⊢ ∑ j, front (3 * w) ↑t ↑j * ∑ x, St ↑e ↑x ↑s * (Mt 1 ↑j ↑x ↑f + Mt 0 ↑j ↑x ↑f) / 2 = ∑ x, St ↑e ↑x ↑s * ∑ i, front (3 * w) ↑t ↑i * ((Mt 1 ↑i ↑x ↑f + Mt 0 ↑i ↑x ↑f) / 2) -/ sums 1 0
    --> c : ¬↑f < 23
    · simp (disch := omega) [mbar, c, eye, if_neg]) (Pi.single 22 1) 21
  --> this : Lad (UL (3 * w)) (fun f => ∑ e, Pi.single 22 1 e * eye ↑e ↑f) k 21 = ∑ e, eye ↑e ↑21 • Lad (fun x1 x2 => FM (3 * w) * UU x1 x2) (Pi.single 22 1) k e
  simp only [Pi.single_apply, boole_mul, Fintype.sum_ite_eq', show (21 : P).1 = 21 from rfl, fun e : E => eye_nat 21 e, b 22] at this
  --> this : Lad (UL (3 * w)) (fun f => if Fin.castLE ⋯ 22 = f then 1 else 0) k 21 = ∑ x, (if x = Fin.ofNat 23 21 then 1 else 0) • Lad … (Pi.single 22 1) k x
  rw [mpo, Lad_left, LL]; /-> ⊢ Lad (UL (3 * w)) (Pi.single 22 1) k 21 = Lad (fun x1 x2 => FM (3 * w) * UU x1 x2) (Pi.single 22 1) k 21 -/ convert this using 2 <;> simp [funext_iff, Pi.single_apply, eq_comm]

lemma zigzag (h : w < 2) (hn : n < 2) (i y z j) {σ : ℝ} (hσ : tp 5 (if w = 0 then mP else 1) *ᵥ ch D 5 j = σ • ch D 5 j) :
    jn (n + 10) (ch B 5 y) (ch C (n + 5) z) ⬝ᵥ LL (3 * w) _ 21 *ᵥ jn _ (ch A (n + 5) i) (ch D 5 j) =
    σ * ∑ e : P, ∑ f : P, ruleT (16 + w + max w n) e f 22 * (last2 (3 * w) n A B i e y * last2 (4 * w) n C D z f j) := by
  fact a fun e s f : P => ((f_rules F.out e e.2 s s.2 f f.2).2.2.1 w h).2.2
  obtain ⟨t0, t1, t2⟩ := a
  --> t0 : ∀ (x x_1 x_2 : P), ruleT (16 + 2 * w) (↑x) 22 22 = eye (↑x) 21
  --> t1 : ∀ (x x_1 x_2 : P), ∑ i, ruleT (6 * w + 1) (↑x) (tws ↑x_1) ↑i * ruleT (16 + 2 * w) (↑i) (↑x_2) 22 = ∑ i, ruleT (17 + w) (↑x) (↑i) 22 * ruleT (8 * w) ↑x_2 ↑x_1 ↑i
  --> t2 : ∀ (x x_1 x_2 : P), ∑ i, ruleT (6 * w) (↑x) (tws ↑x_1) ↑i * ruleT (17 + w) (↑i) (↑x_2) 22 = (∑ i, ruleT (16 + 2 * w) (↑x) (↑i) 22 * ruleT (8 * w + 1) ↑x_2 ↑x_1 ↑i) * if w = 0 then sitem 0 ↑x_1 ↑x_1 else 1
  have p : (if w = 0 then mP else 1) = diagonal fun s : P => if w = 0 then sitem 0 s s else 1 := by split <;> simp [mP_eq]
  have g := Lad_gauge (n := 5) (U := fun e f => (UL (4 * w) e f)ᵀ * if w = 0 then mP else 1) (V := fun e f => (UL (3 * w) f e).submatrix Ts Ts)
    (fun e f => ruleT (16 + 2 * w) f e 22) (fun e f => by
    --> e f : P
    --> ⊢ ∑ g, ruleT (16 + 2 * w) (↑f) (↑g) 22 • ((UL (4 * w) e g)ᵀ * if w = 0 then mP else 1) = ∑ g, ruleT (16 + 2 * w) (↑g) (↑e) 22 • submatrix (UL (3 * w) f g) Ts Ts
    ext t s; rw [p]; simp only [Matrix.sum_apply, Matrix.smul_apply, mul_diagonal, UL, ← mul_assoc 2, Nat.reduceMul, of_apply, transpose_apply, submatrix_apply, smul_eq_mul]
    --> t s : P
    --> ⊢ ∑ x, ruleT (16 + 2 * w) (↑f) (↑x) 22 * ((∑ x_1, ruleT (8 * w) ↑e ↑t ↑x_1 * ruleT (8 * w + 1) ↑x_1 ↑s ↑x) * if w = 0 then sitem 0 ↑s ↑s else 1) = ∑ c, ruleT (16 + 2 * w) (↑c) (↑e) 22 * ∑ x, ruleT (6 * w) ↑f ↑(Ts s) ↑x * ruleT (6 * w + 1) ↑x ↑(Ts t) ↑c
    trans ∑ h : P, ruleT (8 * w) e t h * ∑ u : P, ruleT (6 * w) f (tws s) u * ruleT (17 + w) u h 22
    --> ⊢ … = ∑ h, ruleT (8 * w) ↑e ↑t ↑h * ∑ u, ruleT (6 * w) (↑f) (tws ↑s) ↑u * ruleT (17 + w) (↑u) (↑h) 22
    · simp only [t2]; /-> ⊢ … = ∑ x, ruleT (8 * w) ↑e ↑t ↑x * ((∑ i, ruleT (16 + 2 * w) (↑f) (↑i) 22 * ruleT (8 * w + 1) ↑x ↑s ↑i) * if w = 0 then sitem 0 ↑s ↑s else 1) -/ sums 1 0
    --> ⊢ ∑ h, ruleT (8 * w) ↑e ↑t ↑h * ∑ u, ruleT (6 * w) (↑f) (tws ↑s) ↑u * ruleT (17 + w) (↑u) (↑h) 22 = …
    trans ∑ h : P, ruleT (6 * w) f (tws s) h * ∑ u : P, ruleT (17 + w) h u 22 * ruleT (8 * w) e t u
    --> ⊢ … = ∑ h, ruleT (6 * w) (↑f) (tws ↑s) ↑h * ∑ u, ruleT (17 + w) (↑h) (↑u) 22 * ruleT (8 * w) ↑e ↑t ↑u
    · einsum
    --> ⊢ ∑ h, ruleT (6 * w) (↑f) (tws ↑s) ↑h * ∑ u, ruleT (17 + w) (↑h) (↑u) 22 * ruleT (8 * w) ↑e ↑t ↑u = …
    · simp only [← t1, Ts_val]; sums 1 0) (Pi.single 22 1)
  --> g : ∀ (f : P), Lad (fun e f => submatrix (UL (3 * w) f e) Ts Ts) (fun f => ∑ e, Pi.single 22 1 e * ruleT (16 + 2 * w) (↑f) (↑e) 22) 5 f = ∑ e, ruleT (16 + 2 * w) (↑f) (↑e) 22 • Lad (fun e f => (UL (4 * w) e f)ᵀ * if w = 0 then mP else 1) (Pi.single 22 1) 5 e
  simp only [Pi.single_apply, boole_mul, Fintype.sum_ite_eq', show (22 : P).1 = 22 from rfl, t0 _ 0 0, fun e : P => eye_nat 21 e, ← Lad_right, ← Lad_tr] at g
  --> g : ∀ (f : P), Lad … (fun f => if f = Fin.ofNat 34 21 then 1 else 0) 5 f = ∑ x, ruleT (16 + 2 * w) (↑f) (↑x) 22 • ((Lad (UL (4 * w)) (Pi.single 22 1) 5 x)ᵀ * tp 5 (if w = 0 then mP else 1))
  rw [show (fun f : P => if f = Fin.ofNat 34 21 then (1 : ℝ) else 0) = Pi.single 21 1 from funext fun _ => (Pi.single_apply ..).symm] at g
  --> g : ∀ (f : P), Lad … (Pi.single 21 1) 5 f = …
  have k {a N} (h : a + 5 = N) (u v : Vec a) (z) : jn N u (ch C 5 z) ⬝ᵥ LL (3 * w) _ 21 *ᵥ jn _ v (ch D 5 j) =
      σ * ∑ e : P, ∑ f : P, ruleT (16 + 2 * w) e f 22 * ((u ⬝ᵥ LL (3 * w) a e *ᵥ v) * env (4 * w) C D 5 z f j) := by
    rw [LL, Lad_cut h]
    --> ⊢ ((jn N) u) (ch C 5 z) ⬝ᵥ (∑ e, ((jm N) (Lad (UL (3 * w)) (Pi.single 22 1) a e)) (Lad (fun e f => submatrix (UL (3 * w) f e) Ts Ts) (Pi.single 21 1) 5 e)) *ᵥ ((jn N) v) (ch D 5 j) = …
    simp only [sum_mulVec, dotProduct_sum, jm_jn h, jn_dot h, g, smul_mulVec, ← mulVec_mulVec, hσ, mulVec_smul, dotProduct_smul, ← dot_tr, ← env_eq, LL,
      dotProduct_comm _ (ch D 5 j), smul_eq_mul]; /-> ⊢ ∑ x, u ⬝ᵥ Lad (UL (3 * w)) (Pi.single 22 1) a x *ᵥ v * ∑ x_1, ruleT (16 + 2 * w) (↑x) (↑x_1) 22 * (σ * ch D 5 j ⬝ᵥ Lad (UL (4 * w)) (Pi.single 22 1) 5 x_1 *ᵥ ch C 5 z) = σ * ∑ x, ∑ x_1, ruleT (16 + 2 * w) (↑x) (↑x_1) 22 * (u ⬝ᵥ Lad (UL (3 * w)) (Pi.single 22 1) a x *ᵥ v * ch D 5 j ⬝ᵥ Lad (UL (4 * w)) (Pi.single 22 1) 5 x_1 *ᵥ ch C 5 z) -/ sums 0 0
  --> k : ∀ {a N : ℕ}, a + 5 = N → ∀ (u v : Vec a) (z : ℕ), ((jn N) u) (ch C 5 z) ⬝ᵥ LL (3 * w) N 21 *ᵥ ((jn N) v) (ch D 5 j) = σ * ∑ e, ∑ f, ruleT (16 + 2 * w) (↑e) (↑f) 22 * (u ⬝ᵥ LL (3 * w) a e *ᵥ v * env (4 * w) C D 5 z (↑f) j)
  interval_cases n
  --> hn : 0 < 2
  --> ⊢ ((jn (0 + 10)) (ch B 5 y)) (ch C (0 + 5) z) ⬝ᵥ LL (3 * w) (0 + 10) 21 *ᵥ ((jn (0 + 10)) (ch A (0 + 5) i)) (ch D 5 j) = σ * ∑ e, ∑ f, ruleT (16 + w + max w 0) (↑e) (↑f) 22 * (last2 (3 * w) 0 A B i (↑e) y * last2 (4 * w) 0 C D z (↑f) j)
  · rw [k rfl]; /-> ⊢ σ * ∑ e, ∑ f, ruleT (16 + 2 * w) (↑e) (↑f) 22 * (ch B 5 y ⬝ᵥ LL (3 * w) 5 e *ᵥ ch A (0 + 5) i * env (4 * w) C D 5 z (↑f) j) = … -/ simp [env_eq, last2, two_mul, add_assoc]
  --> hn : 1 < 2
  --> ⊢ ((jn (1 + 10)) (ch B 5 y)) (ch C (1 + 5) z) ⬝ᵥ LL (3 * w) (1 + 10) 21 *ᵥ ((jn (1 + 10)) (ch A (1 + 5) i)) (ch D 5 j) = σ * ∑ e, ∑ f, ruleT (16 + w + max w 1) (↑e) (↑f) 22 * (last2 (3 * w) 1 A B i (↑e) y * last2 (4 * w) 1 C D z (↑f) j)
  simp only [ch.eq_2 C _ 5, map_sum, jn_move (show 5 + 1 + 5 = 1 + 10 from rfl), sum_dotProduct, k (show 5 + 1 + 5 = 1 + 10 from rfl), LL_step, env_eq, ← stp.eq_1,
    last2, one_ne_zero, if_false, max_eq_right (Nat.le_of_lt_succ h), show 16 + w + 1 = 17 + w by omega, ← mul_assoc 2, Nat.reduceMul]
  --> ⊢ ∑ x, σ * ∑ x_1, ∑ x_2, ruleT (16 + 2 * w) (↑x_1) (↑x_2) 22 * ((∑ x_3, ∑ x_4, ruleT (6 * w + 1) ↑x_3 ↑x_4 ↑x_1 * (C 5 (↑x) (↑(Ts x_4)) z * stp (ruleT (6 * w)) (env (3 * w) A B 5) (A 5) y (↑x_3) i)) * env (4 * w) C D 5 (↑x) (↑x_2) j) = σ * ∑ x, ∑ x_1, ruleT (17 + w) (↑x) (↑x_1) 22 * (stp (ruleT (6 * w)) (env (3 * w) A B 5) (A 5) y (↑x) i * stp (ruleT (8 * w)) (env (4 * w) C D 5) (C 5) j (↑x_1) z)
  trans σ * ∑ e : P, ∑ f : P, ∑ t : P, ∑ x : Wi, (∑ u : P, ruleT (17 + w) e u 22 * ruleT (8 * w) f (Ts t) u) *
    stp (ruleT (6 * w)) (env (3 * w) A B 5) (A 5) y e i * env (4 * w) C D 5 x f j * C 5 x (Ts t) z
  --> ⊢ … = σ * ∑ e, ∑ f, ∑ t, ∑ x, (∑ u, ruleT (17 + w) (↑e) (↑u) 22 * ruleT (8 * w) ↑f ↑(Ts t) ↑u) * stp (ruleT (6 * w)) (env (3 * w) A B 5) (A 5) y (↑e) i * env (4 * w) C D 5 (↑x) (↑f) j * C 5 (↑x) (↑(Ts t)) z
  · simp only [← t1, ← Ts_val, Ts_inv _]; /-> ⊢ … = σ * ∑ x, ∑ x_1, ∑ x_2, ∑ x_3, (∑ x_4, ruleT (6 * w + 1) ↑x ↑x_2 ↑x_4 * ruleT (16 + 2 * w) (↑x_4) (↑x_1) 22) * stp (ruleT (6 * w)) (env (3 * w) A B 5) (A 5) y (↑x) i * env (4 * w) C D 5 (↑x_3) (↑x_1) j * C 5 (↑x_3) (↑(Ts x_2)) z -/ einsum
  --> ⊢ σ * ∑ e, ∑ f, ∑ t, ∑ x, (∑ u, ruleT (17 + w) (↑e) (↑u) 22 * ruleT (8 * w) ↑f ↑(Ts t) ↑u) * stp (ruleT (6 * w)) (env (3 * w) A B 5) (A 5) y (↑e) i * env (4 * w) C D 5 (↑x) (↑f) j * C 5 (↑x) (↑(Ts t)) z = …
  · conv_lhs => enter [2, 2, e, 2, f]; rw [← Ts_inv.bijective.sum_comp]
    --> ⊢ σ * ∑ e, ∑ f, ∑ i_1, ∑ x, (∑ u, ruleT (17 + w) (↑e) (↑u) 22 * ruleT (8 * w) ↑f ↑(Ts (Ts i_1)) ↑u) * … * env (4 * w) C D 5 (↑x) (↑f) j * C 5 (↑x) (↑(Ts (Ts i_1))) z = …
    simp only [Ts_inv _, stp.eq_1 (ruleT (8 * w))]; /-> ⊢ σ * ∑ x, ∑ x_1, ∑ x_2, ∑ x_3, (∑ x_4, ruleT (17 + w) (↑x) (↑x_4) 22 * ruleT (8 * w) ↑x_1 ↑x_2 ↑x_4) * … * env (4 * w) C D 5 (↑x_3) (↑x_1) j * C 5 (↑x_3) (↑x_2) z = σ * ∑ x, ∑ x_1, ruleT (17 + w) (↑x) (↑x_1) 22 * (stp (ruleT (6 * w)) (env (3 * w) A B 5) (A 5) y (↑x) i * ∑ u, ∑ s, ruleT (8 * w) ↑u ↑s ↑x_1 * ∑ x, env (4 * w) C D 5 (↑x) (↑u) j * C 5 (↑x) (↑s) z) -/ einsum

lemma ch_free (hc : c < 2) (hk : k ≤ 6 - c) (g : ℕ) (j : Fin 4) : ch (gateT c) k (j + 4 * g) = OO k j *ᵥ ch (gateT c) k (4 * g) ∧
    (g < gens + 1 → tp k mP *ᵥ ch (gateT c) k (j + 4 * g) = sgn c k (j + 4 * g) • ch (gateT c) k (j + 4 * g)) ∧ ch (gateT c) k 0 = vac k := by
  induction k using Nat.strong_induction_on generalizing g j with | _ k ih => ?_
  --> ih : ∀ m < k, m ≤ 6 - c → ∀ (g : ℕ) (j : Fin 4), ch (gateT c) m (↑j + 4 * g) = OO m j *ᵥ ch (gateT c) m (4 * g) ∧ (g < gens + 1 → tp m mP *ᵥ ch (gateT c) m (↑j + 4 * g) = sgn c m (↑j + 4 * g) • ch (gateT c) m (↑j + 4 * g)) ∧ ch (gateT c) m 0 = vac m
  suffices ∃ v : ℕ → Vec k, (∀ g (j : Fin 4), ch (gateT c) k (j + 4 * g) = OO k j *ᵥ v g) ∧ (g < gens + 1 → tp k mP *ᵥ v g = sgn c k (4 * g) • v g) ∧ v 0 = vac k by
    --> this : ∃ v, (∀ (g : ℕ) (j : Fin 4), ch (gateT c) k (↑j + 4 * g) = OO k j *ᵥ v g) ∧ (g < gens + 1 → tp k mP *ᵥ v g = sgn c k (4 * g) • v g) ∧ v 0 = vac k
    obtain ⟨v, a, b, d⟩ := this
    --> v : ℕ → Vec k;  a : ∀ (g : ℕ) (j : Fin 4), ch (gateT c) k (↑j + 4 * g) = OO k j *ᵥ v g
    --> b : g < gens + 1 → tp k mP *ᵥ v g = sgn c k (4 * g) • v g;  d : v 0 = vac k
    have e (g) : ch (gateT c) k (4 * g) = v g := by simpa [OO] using a g 0
    refine ⟨by rw [a, e], fun h => ?_, (e 0).trans d⟩
    --> h : g < gens + 1
    --> ⊢ tp k mP *ᵥ ch (gateT c) k (↑j + 4 * g) = sgn c k (↑j + 4 * g) • ch (gateT c) k (↑j + 4 * g)
    rw [a, (f_sgn F.out g h).2 c hc k (by omega) j j.2]
    --> ⊢ tp k mP *ᵥ OO k j *ᵥ v g = (sgn c k (4 * g) * if ↑j = 1 ∨ ↑j = 2 then -1 else 1) • OO k j *ᵥ v g
    fin_cases j <;> simp [OO, smul_mulVec, mulVec_smul, ← mulVec_mulVec, vec_tail (P_Q _), vec_tail P_D, neg_mulVec, b h, smul_comm (sgn ..)]
  obtain ⟨f0, f⟩ := f_state F.out c hc
  --> f0 : sgn c 0 0 = 1
  --> f : ∀ k < 6 - c, ∀ x < wide, ∀ s < 34, entry0 (16 * c + k) x s 0 = eye x 0 * vacv s ∧ (tall (16 * c + k) ≤ x ∨ ∀ g < gens + 1, entry0 (16 * c + k) x s (4 * g) = 0 ∨ sgn c (k + 1) (4 * g) = sgn c k x * sitem 0 s s)
  rcases k with _ | k
  --> ih : ∀ m < 0, m ≤ 6 - c → ∀ (g : ℕ) (j : Fin 4), ch (gateT c) m (↑j + 4 * g) = OO m j *ᵥ ch (gateT c) m (4 * g) ∧ (g < gens + 1 → tp m mP *ᵥ ch (gateT c) m (↑j + 4 * g) = sgn c m (↑j + 4 * g) • ch (gateT c) m (↑j + 4 * g)) ∧ ch (gateT c) m 0 = vac m
  --> hk : 0 ≤ 6 - c
  --> ⊢ ∃ v, (∀ (g : ℕ) (j : Fin 4), ch (gateT c) 0 (↑j + 4 * g) = OO 0 j *ᵥ v g) ∧ (g < gens + 1 → tp 0 mP *ᵥ v g = sgn c 0 (4 * g) • v g) ∧ v 0 = vac 0
  · exact ⟨fun g _ => eye g 0, fun g j => by fin_cases j <;> simp [ch, OO, DD, eye, Pi.zero_def], by cases g <;> simp [f0, eye, ← Pi.zero_def], by ext; /-> x✝ : Fin 0 → P  ⊢ (fun g x => eye g 0) 0 x✝ = vac 0 x✝ -/ simp [vac, eye]⟩
  --> ih : ∀ m < k + 1, …;  hk : k + 1 ≤ 6 - c
  --> ⊢ ∃ v, (∀ (g : ℕ) (j : Fin 4), ch (gateT c) (k + 1) (↑j + 4 * g) = OO (k + 1) j *ᵥ v g) ∧ (g < gens + 1 → tp (k + 1) mP *ᵥ v g = sgn c (k + 1) (4 * g) • v g) ∧ v 0 = vac (k + 1)
  replace ih := ih k (by simp) (by omega); specialize f k (by omega)
  --> f : ∀ x < wide, ∀ s < 34, entry0 (16 * c + k) x s 0 = eye x 0 * vacv s ∧ (tall (16 * c + k) ≤ x ∨ ∀ g < gens + 1, entry0 (16 * c + k) x s (4 * g) = 0 ∨ sgn c (k + 1) (4 * g) = sgn c k x * sitem 0 s s)
  --> ih : ∀ (g : ℕ) (j : Fin 4), ch (gateT c) k (↑j + 4 * g) = OO k j *ᵥ ch (gateT c) k (4 * g) ∧ (g < gens + 1 → tp k mP *ᵥ ch (gateT c) k (↑j + 4 * g) = sgn c k (↑j + 4 * g) • ch (gateT c) k (↑j + 4 * g)) ∧ ch (gateT c) k 0 = vac k
  refine ⟨fun g => ∑ x : Wi, kv (ch (gateT c) k x) (entry0 (16 * c + k) x · (4 * g)), fun g j => ?_, fun h => ?_, ?_⟩ <;> dsimp only
  --> ⊢ ch (gateT c) (k + 1) (↑j + 4 * g) = OO (k + 1) j *ᵥ ∑ x, (kv (ch (gateT c) k ↑x)) fun x_1 => entry0 (16 * c + k) (↑x) (↑x_1) (4 * g)
  · rw [ch, sum_wide fun x => kv (ch _ k x) (gateT c k x · _), sum_wide fun x => kv (ch _ k x) (entry0 _ x · _), mulVec_sum]
    --> ⊢ (∑ g_1, ∑ j_1, (kv (ch (gateT c) k (↑j_1 + 4 * ↑g_1))) fun x => gateT c k (↑j_1 + 4 * ↑g_1) (↑x) (↑j + 4 * g)) = ∑ i, OO (k + 1) j *ᵥ ∑ j, (kv (ch (gateT c) k (↑j + 4 * ↑i))) fun x => entry0 (16 * c + k) (↑j + 4 * ↑i) (↑x) (4 * g)
    simp only [(ih ..).1, OO_kv]; congr! 3 with x _ i; ext s
    --> x : Fin (gens + 1);  a✝¹ : x ∈ univ;  i : Fin 4;  a✝ : i ∈ univ;  s : P
    --> ⊢ gateT c k (↑i + 4 * ↑x) (↑s) (↑j + 4 * g) = (∑ l, turn4 ↑l ↑i • UM l j *ᵥ fun x_1 => entry0 (16 * c + k) (↑(i - l) + 4 * ↑x) (↑x_1) (4 * g)) s
    simp only [gateT, sum_range, Finset.sum_apply]; congr! 1 with l
    --> l : Fin 4;  a✝ : l ∈ univ
    --> ⊢ weave (↑l) ((↑j + 4 * g) % 4) ((↑i + 4 * ↑x) % 4) ↑s * entry0 (16 * c + k) (↑i + 4 * ↑x - ↑l) (shuffle (↑l) ((↑j + 4 * g) % 4) ↑s) (↑j + 4 * g - (↑j + 4 * g) % 4) = (turn4 ↑l ↑i • …) s
    rw [UM_eq l j (entry0 _ _ · _)]; simp [weave, Nat.mod_eq_of_lt, mul_assoc]
    --> ⊢ (entry0 (16 * c + k) (↑i + 4 * ↑x - ↑l) (shuffle ↑l ↑j ↑s) (4 * g) = entry0 (16 * c + k) (↑(i - l) + 4 * ↑x) (shuffle ↑l ↑j ↑s) (4 * g) ∨ spread ↑l ↑j ↑s = 0) ∨ turn4 ↑l ↑i = 0
    by_cases e : l ≤ i
    --> e : l ≤ i
    · left; left; congr 1; /-> ⊢ ↑i + 4 * ↑x - ↑l = ↑(i - l) + 4 * ↑x -/ omega
    --> e : ¬l ≤ i
    · right; /-> ⊢ turn4 ↑l ↑i = 0 -/ simp (disch := omega) only [turn4, if_neg, Nat.cast_zero]
  --> h : g < gens + 1
  --> ⊢ (tp (k + 1) mP *ᵥ ∑ x, (kv (ch (gateT c) k ↑x)) fun x_1 => entry0 (16 * c + k) (↑x) (↑x_1) (4 * g)) = sgn c (k + 1) (4 * g) • ∑ x, (kv (ch (gateT c) k ↑x)) fun x_1 => entry0 (16 * c + k) (↑x) (↑x_1) (4 * g)
  · simp only [mulVec_sum, smul_sum, tp_succ, kr_kv]; congr! 1 with x
    --> x : Wi;  a✝ : x ∈ univ  ⊢ (kv (tp k mP *ᵥ ch (gateT c) k ↑x)) (mP *ᵥ …) = sgn c (k + 1) (4 * g) • …
    have := (ih (x / 4) ⟨x % 4, by omega⟩).2.1 (Nat.div_lt_of_lt_mul (x.2.trans_eq (mul_comm ..)))
    --> this : tp k mP *ᵥ ch (gateT c) k (↑⟨↑x % 4, ⋯⟩ + 4 * (↑x / 4)) = sgn c k (↑⟨↑x % 4, ⋯⟩ + 4 * (↑x / 4)) • ch (gateT c) k (↑⟨↑x % 4, ⋯⟩ + 4 * (↑x / 4))
    rw [Nat.mod_add_div] at this
    --> this : tp k mP *ᵥ ch (gateT c) k ↑x = sgn c k ↑x • ch (gateT c) k ↑x
    rw [this, map_smul, LinearMap.smul_apply, ← map_smul, ← map_smul]; congr 1; ext s
    --> s : P  ⊢ (sgn c k ↑x • mP *ᵥ …) s = (sgn c (k + 1) (4 * g) • …) s
    rcases (f x x.2 s s.2).2 with e | e
    --> e : tall (16 * c + k) ≤ ↑x
    · simp [mP_eq, mulVec_diagonal, entry0, e.not_gt]
    --> e : ∀ g < gens + 1, entry0 (16 * c + k) (↑x) (↑s) (4 * g) = 0 ∨ sgn c (k + 1) (4 * g) = sgn c k ↑x * sitem 0 ↑s ↑s
    · rcases e g h with e | e <;> simp [mP_eq, mulVec_diagonal, e, mul_assoc]
  --> ⊢ (∑ x, (kv (ch (gateT c) k ↑x)) fun x_1 => entry0 (16 * c + k) (↑x) (↑x_1) (4 * 0)) = vac (k + 1)
  · rw [Fintype.sum_eq_single 0] <;> simp +contextual [(f 0 (NeZero.pos _) _ (Fin.is_lt _)).1, (f _ (Fin.is_lt _) _ (Fin.is_lt _)).1, eye, ← Pi.zero_def, (ih 0 0).2.2, vac_succ, funext vac1_eq]

lemma ch_parity (hc : c < 2) (hk : k ≤ 6 - c) {x} (h : x < wide) : tp k mP *ᵥ ch (gateT c) k x = sgn c k x • ch (gateT c) k x := by
  simpa only [Nat.mod_add_div] using (ch_free hc hk (x / 4) ⟨x % 4, by omega⟩).2.1 (by rw [wide] at h; /-> h : x < (gens + 1) * 4  ⊢ x / 4 < gens + 1 -/ omega)

lemma yy_even (h : n < 2) : tp _ mP *ᵥ yy n = yy n := by
  rw [yy, mulVec_sum]; congr! 1 with g
  --> g : Fin (gens + 1);  a✝ : g ∈ univ
  --> ⊢ tp (n + 10) mP *ᵥ LR n (4 * ↑g) (4 * ↑g) = LR n (4 * ↑g) (4 * ↑g)
  rw [LR, @tp_cut (n + 5) 5, jm_jn, sub_T e_TP, ch_parity, ch_parity]
  --> ⊢ ((jn (n + 10)) (sgn 0 (n + 5) (4 * ↑g) • ch (gateT 0) (n + 5) (4 * ↑g))) (sgn 1 5 (4 * ↑g) • ch (gateT 1) 5 (4 * ↑g)) = ((jn (n + 10)) (ch (gateT 0) (n + 5) (4 * ↑g))) (ch (gateT 1) 5 (4 * ↑g))
  · simp [smul_smul, mul_comm (sgn 1 ..), (f_sgn F.out g g.2).1 n h]
  --> ⊢ 1 < 2
  all_goals (try rw [wide]); omega

lemma psi_eq (h : n < 2) (v) : psi v n = DD _ *ᵥ yy n + v • vac _ := by
  have a := @ch_free (n + 5) 0 _ two_pos (by omega); have b := @ch_free 5 1 _ one_lt_two le_rfl
  --> a : ∀ (g : ℕ) (j : Fin 4), ch (gateT 0) (n + 5) (↑j + 4 * g) = OO (n + 5) j *ᵥ ch (gateT 0) (n + 5) (4 * g) ∧ (g < gens + 1 → tp (n + 5) mP *ᵥ ch (gateT 0) (n + 5) (↑j + 4 * g) = sgn 0 (n + 5) (↑j + 4 * g) • ch (gateT 0) (n + 5) (↑j + 4 * g)) ∧ ch (gateT 0) (n + 5) 0 = vac (n + 5)
  --> b : ∀ (g : ℕ) (j : Fin 4), ch (gateT 1) 5 (↑j + 4 * g) = OO 5 j *ᵥ ch (gateT 1) 5 (4 * g) ∧ (g < gens + 1 → tp 5 mP *ᵥ ch (gateT 1) 5 (↑j + 4 * g) = sgn 1 5 (↑j + 4 * g) • ch (gateT 1) 5 (↑j + 4 * g)) ∧ ch (gateT 1) 5 0 = vac 5
  simp only [psi, couple_sum v _ (LR n _), sum_add_distrib, Fintype.sum_ite_eq']; congr 1
  --> ⊢ ∑ x, pairing ↑x • LR n (↑x) (partner ↑x) = DD (n + 10) *ᵥ yy n
  · rw [sum_wide fun a => pairing a • LR n a (partner a), yy, mulVec_sum]; congr! 1 with g
    --> g : Fin (gens + 1);  a✝ : g ∈ univ
    --> ⊢ ∑ j, pairing (↑j + 4 * ↑g) • LR n (↑j + 4 * ↑g) (partner (↑j + 4 * ↑g)) = DD (n + 10) *ᵥ LR n (4 * ↑g) (4 * ↑g)
    simp only [LR, D_jn (show n + 5 + 5 = n + 10 from rfl), ← (a ..).1, ← (b ..).1]
    simp [Fin.sum_univ_four, pairing, partner, sub_eq_add_neg, add_comm _ 3]
  --> ⊢ v • LR n (↑0) 0 = v • vac (n + 10)
  · rw [@vac_cut (n + 5) 5 _ _ rfl, ← (a 0 0).2.2, ← (b 0 0).2.2]; /-> ⊢ v • LR n (↑0) 0 = v • ((jn (n + 5 + 5)) (ch (gateT 0) (n + 5) 0)) (ch (gateT 1) 5 0) -/ rfl

end RF
end
end

section -- R.Near

/-! If the probes tell the truth, the stored tensors are near the exact ones. -/
noncomputable section
namespace RF
set_option maxHeartbeats 400000
set_option autoImplicit false
open Finset Numerics Matrix BigOperators

def vw (w : ℕ) (X : Ten) : Ten := fun x s a => if w = 1 then X x s a else X a s x
def mask (X : Ten) : Ten := fun x s a => if x % 4 = 0 then X x s a else 0
def RR (w X Y) := ∑ a : Wi, ∑ b : Wi, Numerics.link w a b * stp (ruleT (ringn w 2)) (mask (vw w X)) (vw (w + 1) Y) a 22 b
def resid (n) := tp _ mg *ᵥ (mpo _ *ᵥ psi 1 n - Rv _ *ᵥ psi 1 n)

lemma RR_eq (w X Y) : RR w X Y = ∑ a : Wi, ∑ b : Wi, Numerics.link w a b * ∑ u : P, ∑ s : P, ruleT (ringn w 2) u s 22 * ∑ g : Fin (gens + 1), vw w X (4 * g) u a * vw (w + 1) Y (4 * g) s b := by
  unfold RR stp; congr! 6; rw [sum_wide fun x => mask _ x _ _ * vw (w + 1) Y x _ _]; /-> x✝³ : Wi;  a✝³ : x✝³ ∈ univ;  x✝² : Wi;  a✝² : x✝² ∈ univ;  x✝¹ : P;  a✝¹ : x✝¹ ∈ univ;  x✝ : P;  a✝ : x✝ ∈ univ  ⊢ ∑ g, ∑ j, mask (vw w X) (↑j + 4 * ↑g) ↑x✝¹ ↑x✝³ * vw (w + 1) Y (↑j + 4 * ↑g) ↑x✝ ↑x✝² = ∑ g, vw w X (4 * ↑g) ↑x✝¹ ↑x✝³ * vw (w + 1) Y (4 * ↑g) ↑x✝ ↑x✝² -/ simp [mask, Fin.sum_univ_four]
lemma NN_vw (w X) : NN (vw w X) = NN X := by unfold NN vw; congr 1; split; rfl; /-> h✝ : ¬w = 1  ⊢ ∑ x, ∑ x_1, ∑ x_2, X ↑x_2 ↑x_1 ↑x ^ 2 = ∑ x, ∑ s, ∑ b, X ↑x ↑s ↑b ^ 2 -/ sums 2 1
lemma NN_mask (X) : NN (mask X) ≤ NN X := by unfold NN mask; gcongr √(∑ _, ∑ _, ∑ _, ?_); /-> x✝² : Wi;  a✝² : x✝² ∈ univ;  x✝¹ : P;  a✝¹ : x✝¹ ∈ univ;  x✝ : Wi;  a✝ : x✝ ∈ univ  ⊢ (if ↑x✝² % 4 = 0 then X ↑x✝² ↑x✝¹ ↑x✝ else 0) ^ 2 ≤ X ↑x✝² ↑x✝¹ ↑x✝ ^ 2 -/ split <;> simp [sq_nonneg]

variable [Oracle] {k n w : ℕ}
def ex (n : ℕ) : Ten := if h : 80 ≤ n ∧ n % 16 ≠ 0 ∧ stem n < n ∧ gate_of n < n then stp (ruleT (rule n)) (ex (stem n)) (ex (gate_of n))
  else if 80 ≤ n ∧ n < 192 then ini else node n
termination_by n
def Claims (k : ℕ) : Prop := ∀ n < 216, ∀ t < 2, duty k n t ≠ 0 → NN (if t = 0 then node n else fault n) ≤ Numerics.bound n t
def ZN (c k) := node (48 + 16 * c + k)

lemma ex_step (h : 80 ≤ n ∧ n % 16 ≠ 0 ∧ stem n < n ∧ gate_of n < n) : ex n = stp (ruleT (rule n)) (ex (stem n)) (ex (gate_of n)) := by rw [ex, dif_pos h]
lemma ex_leaf (h : n < 80 ∨ n % 16 = 0) : ex n = if 80 ≤ n ∧ n < 192 then ini else node n := by rw [ex, dif_neg (by omega)]
lemma entry_fixed (h : n < 48 ∨ 80 ≤ n ∧ n % 16 = 0) : entry n = entry0 n := by ext; /-> ⊢ entry n x✝² x✝¹ x✝ = entry0 n x✝² x✝¹ x✝ -/ simp only [entry, entry0, Numerics.word, fixed, h, if_true]
lemma node_gate (h : n < 32) : node n = gateT (n / 16) (n % 16) := by ext; /-> ⊢ node n x✝² x✝¹ x✝ = gateT (n / 16) (n % 16) x✝² x✝¹ x✝ -/ simp [node, gateT, stride, h, Nat.div_add_mod, @entry_fixed _ n (by omega)]

variable [F : Fact Facts]
lemma node_const (l) (h : l < 9) (e : l < 2 ∧ n = 32 + l ∨ 2 ≤ l ∧ n = 48 + 16 * l) (x : Wi) (s : P) (b : Wi) :
    node n x s b = eye s 22 * if l = 0 then couple 1 b x else if l = 1 then eye x b else eye x 0 * eye b 0 := by
  rw [node_eq (by omega), entry_fixed (by omega), show n = if l < 2 then 32 + l else 48 + 16 * l by split <;> omega]
  --> ⊢ entry0 (if l < 2 then 32 + l else 48 + 16 * l) ↑x ↑s ↑b = …
  rcases f_const F.out x x.2 s s.2 l h with k | k
  --> k : seg (if l < 2 then 32 + l else 48 + 16 * l) (sector (if l < 2 then 32 + l else 48 + 16 * l) ↑x ↑s) 1 = 0 ∧ ↑s ≠ 22
  · rw [entry0, if_neg (by omega)]; /-> ⊢ 0 = eye (↑s) 22 * if l = 0 then couple 1 ↑b ↑x else if l = 1 then eye ↑x ↑b else eye (↑x) 0 * eye (↑b) 0 -/ simp [eye, k]
  --> k : ∀ b < wide, entry0 (if l < 2 then 32 + l else 48 + 16 * l) (↑x) (↑s) b = eye (↑s) 22 * if l = 0 then couple 1 b ↑x else if l = 1 then eye (↑x) b else eye (↑x) 0 * eye b 0
  · exact k b b.2

lemma near (hk : k < 3) (h : Claims k) (n) (hn : n < 216) (hd : n < 80 ∨ n % 16 = 0 ∨ duty k n 1 ≠ 0) : NN (ex n - node n) ≤ err n := by
  induction n using Nat.strong_induction_on with | _ n ih => ?_
  --> ih : ∀ m < n, m < 216 → m < 80 ∨ m % 16 = 0 ∨ duty k m 1 ≠ 0 → NN (ex m - node m) ≤ err m
  rcases or_assoc.2 hd with hd | hd
  --> hd : n < 80 ∨ n % 16 = 0
  · grw [ex_leaf hd, ← (f_lay F.out n hn).2.2.1]; split
    --> h✝ : 80 ≤ n ∧ n < 192  ⊢ NN (ini - node n) ≤ 0
    · simp (disch := omega) [NN, ini, node_const (n := n) (n / 16 - 3) (by omega) (by omega), if_neg]
    --> h✝ : ¬(80 ≤ n ∧ n < 192)  ⊢ NN (node n - node n) ≤ 0
    · simp [NN]
  --> hd : duty k n 1 ≠ 0
  obtain ⟨a, b, c, d, e, f, g, i, j, l⟩ := (f_duty F.out k hk n hn).resolve_left hd
  --> a : 80 ≤ n;  b : n % 16 ≠ 0;  c : stem n < n;  d : gate_of n < n;  e : rule n < 19
  --> f : bound n 1 + gainb (rule n) * spoil (stem n) (gate_of n) ≤ err n;  g : duty k (gate_of n) 0 ≠ 0
  --> i : err (gate_of n) = 0 ∨ duty k (stem n) 0 ≠ 0
  --> j : stem n < 80 ∨ stem n % 16 = 0 ∨ duty k (stem n) 1 ≠ 0
  --> l : gate_of n < 80 ∨ gate_of n % 16 = 0 ∨ duty k (gate_of n) 1 ≠ 0
  grw [← f, ← h n hn 1 one_lt_two hd, ← stp_near e (ih _ c (by omega) j) (ih _ d (by omega) l) (h _ (by omega) 0 two_pos g) (i.imp_right (h _ (by omega) 0 two_pos)),
    add_comm, ← (NN_add ..).2, ex_step ⟨a, b, c, d⟩]
  --> ⊢ NN (stp (ruleT (rule n)) (ex (stem n)) (ex (gate_of n)) - node n) ≤ NN (stp (ruleT (rule n)) (ex (stem n)) (ex (gate_of n)) - stp (ruleT (rule n)) (node (stem n)) (node (gate_of n)) - if 1 = 0 then node n else fault n)
  simp [fault]

lemma ring_near (hw : w < 4) (h : Claims (w / 2)) (r : result w ≤ target w 1) : |RR w (ex (ringn w 0)) (ex (ringn w 1)) - target w 0| ≤ target w 2 := by
  obtain ⟨a, b⟩ := f_rings F.out w hw
  --> a : ∀ i < 2, ∀ t < 2, duty (w / 2) (ringn w i) t ≠ 0
  --> b : target w 1 + √(∑ a ∈ range wide, ∑ b ∈ range wide, Numerics.link w a b ^ 2) * (gainb (ringn w 2) * spoil (ringn w 0) (ringn w 1)) ≤ target w 2
  have c (i) (hi : i < 2) : 32 ≤ ringn w i ∧ ringn w i < 216 := by interval_cases w <;> interval_cases i <;> simp [ringn]
  have d (i) (hi : i < 2) := near (by omega) h _ (c i hi).2 (.inr (.inr (a i hi 1 one_lt_two)))
  --> d : ∀ i < 2, NN (ex (ringn w i) - node (ringn w i)) ≤ err (ringn w i)
  have e (i hi) := h _ (c i hi).2 0 two_pos (a i hi 0 two_pos)
  --> e : ∀ i < 2, NN (if 0 = 0 then node (ringn w i) else fault (ringn w i)) ≤ bound (ringn w i) 0
  have f (w X Y) : vw w X - vw w Y = vw w (X - Y) ∧ mask X - mask Y = mask (X - Y) := by constructor <;> ext <;> simp [vw, mask, ite_sub_ite]
  have g (X Y : Ten) : |∑ a : Wi, ∑ b : Wi, Numerics.link w a b * X a 22 b - ∑ a : Wi, ∑ b : Wi, Numerics.link w a b * Y a 22 b| ≤ √(∑ a : Wi, ∑ b : Wi, Numerics.link w a b ^ 2) * NN (X - Y) := by
    grw [← NN_one, ← Real.sqrt_mul (by positivity)]; simp only [← sum_sub_distrib, ← mul_sub, ← Fintype.sum_prod_type']
    --> ⊢ |∑ x, Numerics.link w ↑x.1 ↑x.2 * (X (↑x.1) 22 ↑x.2 - Y (↑x.1) 22 ↑x.2)| ≤ √((∑ x, Numerics.link w ↑x.1 ↑x.2 ^ 2) * ∑ x, (X - Y) (↑x.1) 22 ↑x.2 ^ 2)
    exact Real.abs_le_sqrt (sum_mul_sq_le_sq_mul_sq ..)
  grw [← b, ← r, abs_sub_le _ (RR w (node (ringn w 0)) (node (ringn w 1))), add_comm, result, if_pos hw]; simp only [sum_range]
  --> ⊢ |RR w (node (ringn w 0)) (node (ringn w 1)) - target w 0| + |… - RR w (node (ringn w 0)) (node (ringn w 1))| ≤ |∑ i, ∑ i_1, ∑ i_2, ring w ↑i ↑i_1 ↑i_2 - target w 0| + √(∑ i, ∑ i_1, Numerics.link w ↑i ↑i_1 ^ 2) * (gainb (ringn w 2) * spoil (ringn w 0) (ringn w 1))
  refine add_le_add (le_of_eq ?_) ((g ..).trans (mul_le_mul_of_nonneg_left (stp_near (by interval_cases w <;> simp [ringn]) ?_ ?_ ?_ (.inr ?_)) (by positivity)))
  --> ⊢ |RR w (node (ringn w 0)) (node (ringn w 1)) - target w 0| = |∑ i, ∑ i_1, ∑ i_2, ring w ↑i ↑i_1 ↑i_2 - target w 0|
  · have v (i) (hi : i < 2) (x) (s : P) (a) : view w i x s a = vw (w + i) (node (ringn w i)) x s a := by simp only [view, vw, node_eq (c i hi).1]
    have z (x y : ℝ) : (if x = 0 then 0 else x * y) = x * y := by simp +contextual
    congr 2; trans ∑ a : Wi, ∑ u : P, ∑ g : Fin (gens + 1), view w 0 (4 * g) u a * ∑ b : Wi, couple 2 a b •
      (fun b => (if w < 2 then sgn 1 5 b else 1) * ∑ s : P, ruleT (ringn w 2) u s 22 * view w 1 (4 * g) s b) b
    --> ⊢ … = ∑ a, ∑ u, ∑ g, view w 0 (4 * ↑g) ↑u ↑a * ∑ b, couple 2 ↑a ↑b • (fun b => (if w < 2 then sgn 1 5 b else 1) * ∑ s, ruleT (ringn w 2) (↑u) (↑s) 22 * view w 1 (4 * ↑g) (↑s) b) ↑b
    · simp only [RR_eq, v 0 two_pos, add_zero, v 1 one_lt_two, Numerics.link, smul_eq_mul]; /-> ⊢ ∑ a, ∑ b, (couple 2 ↑a ↑b * if w < 2 then sgn 1 5 ↑b else 1) * ∑ u, ∑ s, ruleT (ringn w 2) (↑u) (↑s) 22 * ∑ g, vw w (node (ringn w 0)) (4 * ↑g) ↑u ↑a * vw (w + 1) (node (ringn w 1)) (4 * ↑g) ↑s ↑b = ∑ x, ∑ x_1, ∑ x_2, vw w (node (ringn w 0)) (4 * ↑x_2) ↑x_1 ↑x * ∑ x_3, couple 2 ↑x ↑x_3 * ((if w < 2 then sgn 1 5 ↑x_3 else 1) * ∑ x, ruleT (ringn w 2) (↑x_1) (↑x) 22 * vw (w + 1) (node (ringn w 1)) (4 * ↑x_2) ↑x ↑x_3) -/ sums 0 1 2 0 0
    --> ⊢ ∑ a, ∑ u, ∑ g, view w 0 (4 * ↑g) ↑u ↑a * ∑ b, couple 2 ↑a ↑b • (fun b => (if w < 2 then sgn 1 5 b else 1) * ∑ s, ruleT (ringn w 2) (↑u) (↑s) 22 * view w 1 (4 * ↑g) (↑s) b) ↑b = …
    · congr! 3; rw [couple_sum 2 _ fun b => (if w < 2 then sgn 1 5 b else 1) * ∑ s : P, ruleT _ _ s 22 * view w 1 _ s b]; simp [Numerics.ring, joined, z, sum_range]
  --> ⊢ NN (mask (vw w (ex (ringn w 0))) - mask (vw w (node (ringn w 0)))) ≤ err (ringn w 0)
  · grw [(f 0 ..).2, NN_mask, (f ..).1, NN_vw, d 0 two_pos]
  --> ⊢ NN (vw (w + 1) (ex (ringn w 1)) - vw (w + 1) (node (ringn w 1))) ≤ err (ringn w 1)
  · grw [(f ..).1, NN_vw, d 1 one_lt_two]
  --> ⊢ NN (vw (w + 1) (node (ringn w 1))) ≤ bound (ringn w 1) 0
  · rw [NN_vw]; /-> ⊢ NN (node (ringn w 1)) ≤ bound (ringn w 1) 0 -/ exact e 1 one_lt_two
  --> ⊢ NN (mask (vw w (node (ringn w 0)))) ≤ bound (ringn w 0) 0
  · grw [NN_mask, NN_vw]; /-> ⊢ NN (node (ringn w 0)) ≤ bound (ringn w 0) 0 -/ exact e 0 two_pos

def feed (r : ℕ) : ℕ → Ten := if r = 7 ∨ r = 11 then ZN 0 else if r = 8 ∨ r = 13 then ZN 1 else gateT (if r % 12 = 0 ∨ r / 2 % 2 = 1 ∧ r < 7 then 0 else 1)
lemma ex_rung (l j) (h : l < 7 ∧ j < 2 ∧ k < 6) : ex (80 + 16 * l + 2 * k + j + 1) = stp (ruleT (2 * l + j)) (ex (80 + 16 * l + 2 * k + j)) (feed (2 * l + j) k) := by
  obtain ⟨n, e⟩ : ∃ n, n = 80 + 16 * l + 2 * k + j := ⟨_, rfl⟩
  have a : n + 1 < 193 ∧ (n + 1) / 16 * 2 - 9 - (n + 1) % 2 = 2 * l + j ∧ ((n + 1) % 16 - 1) / 2 = k := by omega
  have b : gate_of (n + 1) < 80 ∧ node (gate_of (n + 1)) = feed (2 * l + j) k := by
    simp only [gate_of, a, if_true]; have : 2 * l + j < 14 := by omega
    --> ⊢ 16 * (2226074456072 / 8 ^ (2 * l + j) % 8) + k < 80 ∧ node (16 * (2226074456072 / 8 ^ (2 * l + j) % 8) + k) = feed (2 * l + j) k
    generalize 2 * l + j = r at this; replace h := h.2.2; clear a e
    --> r : ℕ;  this : r < 14;  h : k < 6
    --> ⊢ 16 * (2226074456072 / 8 ^ r % 8) + k < 80 ∧ node (16 * (2226074456072 / 8 ^ r % 8) + k) = feed r k
    interval_cases r <;> simp only [feed] <;> norm_num [ZN] <;> first | omega | exact ⟨by omega, by rw [node_gate (by omega)]; congr 1 <;> omega⟩
  rw [← e, ex_step (by rw [stem, if_pos a.1]; omega), ex_leaf (.inl b.1), if_neg (by omega), b.2]; /-> ⊢ stp (ruleT (rule (n + 1))) (ex (stem (n + 1))) (feed (2 * l + j) k) = stp (ruleT (2 * l + j)) (ex n) (feed (2 * l + j) k) -/ simp only [stem, rule, a, if_true, Nat.add_sub_cancel]
lemma ex_env (l k) (h : l < 7 ∧ k < 7 ∧ n = 80 + 16 * l + 2 * k) : ex n = env l (feed (2 * l)) (feed (2 * l + 1)) k := by
  induction k generalizing n with
  --> h : l < 7 ∧ 0 < 7 ∧ n = 80 + 16 * l + 2 * 0  ⊢ ex n = env l (feed (2 * l)) (feed (2 * l + 1)) 0
  | zero => rw [ex_leaf (by omega), if_pos (by omega), env]
  --> ih : ∀ {n : ℕ}, l < 7 ∧ k < 7 ∧ n = 80 + 16 * l + 2 * k → ex n = env l (feed (2 * l)) (feed (2 * l + 1)) k
  --> h : l < 7 ∧ k + 1 < 7 ∧ n = 80 + 16 * l + 2 * (k + 1)
  --> ⊢ ex n = env l (feed (2 * l)) (feed (2 * l + 1)) (k + 1)
  | succ k ih => rw [show n = 80 + 16 * l + 2 * k + 1 + 1 by omega, ex_rung l 1 (by omega), env, ← ih ⟨h.1, by omega, rfl⟩]; /-> ⊢ stp (ruleT (2 * l + 1)) (ex (80 + 16 * l + 2 * k + 1)) (feed (2 * l + 1) k) = stp (ruleT (2 * l + 1)) (stp (ruleT (2 * l)) (ex (80 + 16 * l + 2 * k)) (feed (2 * l) k)) (feed (2 * l + 1) k) -/ exact congrArg (stp _ · _) (ex_rung l 0 (by omega))
lemma ex_zig (l m) (h : l < 7 ∧ n < 2 ∧ m = 80 + 16 * l + 2 * 5 + 0 + n) : ex m = vw (1 - n) (last2 l n (feed (2 * l)) (feed (2 * l + 1))) := by
  obtain ⟨a, b, rfl⟩ := h; unfold vw last2; interval_cases n
  --> a : l < 7;  b : 0 < 2
  --> ⊢ ex (80 + 16 * l + 2 * 5 + 0 + 0) = fun x s a => if 1 - 0 = 1 then (if 0 = 0 then env l (feed (2 * l)) (feed (2 * l + 1)) 5 else fun a f g => stp (ruleT (2 * l)) (env l (feed (2 * l)) (feed (2 * l + 1)) 5) (feed (2 * l) 5) g f a) x s a else (if 0 = 0 then env l (feed (2 * l)) (feed (2 * l + 1)) 5 else fun a f g => stp (ruleT (2 * l)) (env l (feed (2 * l)) (feed (2 * l + 1)) 5) (feed (2 * l) 5) g f a) a s x
  · rw [ex_env l 5 (by omega)]; /-> ⊢ … = fun x s a => if 1 - 0 = 1 then … x s a else (if 0 = 0 then env l (feed (2 * l)) (feed (2 * l + 1)) 5 else fun a f g => stp (ruleT (2 * l)) (env l (feed (2 * l)) (feed (2 * l + 1)) 5) (feed (2 * l) 5) g f a) a s x -/ simp
  --> a : l < 7;  b : 1 < 2
  --> ⊢ ex (80 + 16 * l + 2 * 5 + 0 + 1) = fun x s a => if 1 - 1 = 1 then (if 1 = 0 then env l (feed (2 * l)) (feed (2 * l + 1)) 5 else fun a f g => stp (ruleT (2 * l)) (env l (feed (2 * l)) (feed (2 * l + 1)) 5) (feed (2 * l) 5) g f a) x s a else (if 1 = 0 then env l (feed (2 * l)) (feed (2 * l + 1)) 5 else fun a f g => stp (ruleT (2 * l)) (env l (feed (2 * l)) (feed (2 * l + 1)) 5) (feed (2 * l) 5) g f a) a s x
  · rw [ex_rung (k := 5) l 0 (by omega), ex_env l 5 (by omega)]; /-> ⊢ stp (ruleT (2 * l + 0)) … (feed (2 * l + 0) 5) = fun x s a => if 1 - 1 = 1 then … x s a else (if 1 = 0 then env l (feed (2 * l)) (feed (2 * l + 1)) 5 else fun a f g => stp (ruleT (2 * l)) (env l (feed (2 * l)) (feed (2 * l + 1)) 5) (feed (2 * l) 5) g f a) a s x -/ simp

lemma ex_last (h : n < 2) : (ex (ringn n 0) = vw (1 - n) (last2 0 n (gateT 0) (gateT 1)) ∧ ringn n 1 = ringn n 0 ∧ ringn n 2 = 16 + n) ∧
    ex (ringn (n + 2) 0) = env 1 (gateT 0) (gateT 0) (n + 5) ∧ ex (ringn (n + 2) 1) = env 2 (gateT 1) (gateT 1) 5 ∧ ringn (n + 2) 2 = 14 := by
  refine ⟨⟨ex_zig 0 _ ?_, ?_⟩, ex_env 1 _ ?_, ex_env 2 _ ?_, ?_⟩ <;> interval_cases n <;> simp [ringn]

lemma rule_eq (e s f : P) : ruleT 14 e s f = (if s = 22 then if e = f then 1 else 0 else 0) ∧ ruleT 15 e s f = if s = f then if e = 22 then 1 else 0 else 0 := by
  obtain ⟨a, b, -⟩ := f_rules F.out e e.2 s s.2 f f.2
  --> a : ruleT 14 ↑e ↑s ↑f = eye (↑s) 22 * eye ↑e ↑f;  b : ruleT 15 ↑e ↑s ↑f = eye (↑e) 22 * eye ↑s ↑f
  simp only [a, b, eye_22, eye_eq]; /-> ⊢ (((if s = 22 then 1 else 0) * if e = f then 1 else 0) = …) ∧ ((if e = 22 then 1 else 0) * if s = f then 1 else 0) = … -/ exact ⟨boole_mul .., mul_boole ..⟩

lemma energy_eq (h : n < 2) : JJ (yy n) (HH _ *ᵥ psi 2 n) = RR n (ex (ringn n 0)) (ex (ringn n 1)) ∧
    JJ (yy n) (psi 2 n) = RR (n + 2) (ex (ringn (n + 2) 0)) (ex (ringn (n + 2) 1)) := by
  have c : n + 5 + 5 = n + 10 := rfl
  simp only [RR_eq, ex_last h]; constructor
  --> ⊢ JJ (yy n) (HH (n + 10) *ᵥ psi 2 n) = ∑ x, ∑ x_1, Numerics.link n ↑x ↑x_1 * ∑ x_2, ∑ x_3, ruleT (16 + n) (↑x_2) (↑x_3) 22 * ∑ g, vw n (vw (1 - n) (last2 0 n (gateT 0) (gateT 1))) (4 * ↑g) ↑x_2 ↑x * vw (n + 1) (vw (1 - n) (last2 0 n (gateT 0) (gateT 1))) (4 * ↑g) ↑x_3 ↑x_1
  · have a : tp _ mJ * HH (n + 10) = (Rv _)ᵀ * LL (3 * 0) _ 21 := by
      rw [LL_mpo two_pos, Rv_tr, HH_eq, ← mul_assoc, ← mul_assoc]; congr 1
      --> ⊢ tp (n + 10) mJ * Rv (n + 10) = Rv (n + 10) * tp (n + 10) (FM (3 * 0))
      exact (Rv_tp (u := mJP) (by simp [mJP_eq, mul_tail e_TJ, mul_assoc, e_TP, mul_tail e_PP])).symm
    --> a : tp (n + 10) mJ * HH (n + 10) = (Rv (n + 10))ᵀ * LL (3 * 0) (n + 10) 21
    have z (i y z) (j : Wi) := @zigzag (gateT 0) (gateT 1) (gateT 0) _ n 0 _ two_pos h i y z j _ (ch_parity one_lt_two le_rfl j.2)
    --> z : ∀ (i y z : ℕ) (j : Wi), ((jn (n + 10)) (ch (gateT 1) 5 y)) (ch (gateT 0) (n + 5) z) ⬝ᵥ LL (3 * 0) (n + 10) 21 *ᵥ ((jn (n + 10)) (ch (gateT 0) (n + 5) i)) (ch (gateT 1) 5 ↑j) = sgn 1 (6 - 1) ↑j * ∑ e, ∑ f, ruleT (16 + 0 + max 0 n) (↑e) (↑f) 22 * (last2 (3 * 0) n (gateT 0) (gateT 1) i (↑e) y * last2 (4 * 0) n (gateT 0) (gateT 1) z ↑f ↑j)
    rw [JJ, dot_tr, tp_tr, e_Jt, vec_tail a, ← mulVec_mulVec, ← dot_tr]
    --> ⊢ Rv (n + 10) *ᵥ yy n ⬝ᵥ LL (3 * 0) (n + 10) 21 *ᵥ psi 2 n = …
    simp only [yy, psi, LR, mulVec_sum, mulVec_smul, sum_dotProduct, dotProduct_sum, dotProduct_smul, Rv_jn, z]
    --> ⊢ ∑ x, ∑ x_1, couple 2 ↑x ↑x_1 • ∑ x_2, sgn 1 (6 - 1) ↑x_1 * ∑ e, ∑ f, ruleT (16 + 0 + max 0 n) (↑e) (↑f) 22 * (last2 (3 * 0) n (gateT 0) (gateT 1) (↑x) (↑e) (4 * ↑x_2) * last2 (4 * 0) n (gateT 0) (gateT 1) (4 * ↑x_2) ↑f ↑x_1) = …
    have v (X x s a) : vw n (vw (1 - n) X) x s a = X a s x ∧ vw (n + 1) (vw (1 - n) X) x s a = X x s a := by interval_cases n <;> simp [vw]
    simp [v, Numerics.link, h]; /-> ⊢ ∑ x, ∑ x_1, couple 2 ↑x ↑x_1 * ∑ x_2, sgn 1 5 ↑x_1 * ∑ x_3, ∑ x_4, ruleT (16 + n) (↑x_3) (↑x_4) 22 * (last2 0 n (gateT 0) (gateT 1) (↑x) (↑x_3) (4 * ↑x_2) * last2 0 n (gateT 0) (gateT 1) (4 * ↑x_2) ↑x_4 ↑x_1) = ∑ x, ∑ x_1, couple 2 ↑x ↑x_1 * sgn 1 5 ↑x_1 * ∑ x_2, ∑ x_3, ruleT (16 + n) (↑x_2) (↑x_3) 22 * ∑ x_4, last2 0 n (gateT 0) (gateT 1) (↑x) (↑x_2) (4 * ↑x_4) * last2 0 n (gateT 0) (gateT 1) (4 * ↑x_4) ↑x_3 ↑x_1 -/ sums 0 0 1 1 0
  --> ⊢ JJ (yy n) (psi 2 n) = ∑ x, ∑ x_1, Numerics.link (n + 2) ↑x ↑x_1 * ∑ x_2, ∑ x_3, ruleT 14 (↑x_2) (↑x_3) 22 * ∑ g, vw (n + 2) (env 1 (gateT 0) (gateT 0) (n + 5)) (4 * ↑g) ↑x_2 ↑x * vw (n + 2 + 1) (env 2 (gateT 1) (gateT 1) 5) (4 * ↑g) ↑x_3 ↑x_1
  · have a (k) : tp k mJ = LL 1 k 22 ∧ tp k mJP = LL 2 k 22 := by rw [LL_plain, LL_plain] <;> trivial
    rw [JJ_comm, JJ, dotProduct_comm, tp_cut c, sub_T e_TJ, ← mJP_eq]
    --> ⊢ yy n ⬝ᵥ ((jm (n + 10)) (tp (n + 5) mJ)) (tp 5 mJP) *ᵥ psi 2 n = …
    simp only [yy, psi, LR, mulVec_sum, mulVec_smul, sum_dotProduct, dotProduct_sum, dotProduct_smul, jm_jn c, jn_dot c, a, env_eq]
    --> ⊢ ∑ x, ∑ x_1, couple 2 ↑x ↑x_1 • ∑ x_2, env 1 (gateT 0) (gateT 0) (n + 5) (↑x) (↑22) (4 * ↑x_2) * env 2 (gateT 1) (gateT 1) 5 (↑x_1) (↑22) (4 * ↑x_2) = …
    simp [vw, Numerics.link, show ∀ e s : P, ruleT 14 e s 22 = _ from fun e s => (rule_eq e s 22).1]

lemma sketch_eq (h : n < 2) (y z : Wi) : jn _ (ch (ZN 0) 5 y) (ch (ZN 1) (n + 5) z) ⬝ᵥ resid n = (ex (195 + 3 * n) - ex (200 + n)) y (22 : P) z := by
  have c : 5 + (n + 5) = n + 10 := by omega
  have a (k) : tp k mg = LL 5 k 22 ∧ tp k (mg.submatrix Ts Ts) = LL 6 k 22 := by simp [LL_plain, FM, front, mg, submatrix, Ts_val]
  have b (i j) := @zigzag (gateT 0) (ZN 0) (ZN 1) (gateT 1) n 1 _ one_lt_two h i y z j 1 (by simp)
  --> b : ∀ (i j : ℕ), ((jn (n + 10)) (ch (ZN 0) 5 ↑y)) (ch (ZN 1) (n + 5) ↑z) ⬝ᵥ LL (3 * 1) (n + 10) 21 *ᵥ ((jn (n + 10)) (ch (gateT 0) (n + 5) i)) (ch (gateT 1) 5 j) = 1 * ∑ e, ∑ f, ruleT (16 + 1 + max 1 n) (↑e) (↑f) 22 * (last2 (3 * 1) n (gateT 0) (ZN 0) i ↑e ↑y * last2 (4 * 1) n (ZN 1) (gateT 1) (↑z) (↑f) j)
  rw [resid, mulVec_sub, dotProduct_sub, vec_tail (a := tp _ mg) (LL_mpo one_lt_two).symm, tp_cut c]
  --> ⊢ … ⬝ᵥ LL (3 * 1) (n + 10) 21 *ᵥ psi 1 n - ((jn (n + 10)) (ch (ZN 0) 5 ↑y)) (ch (ZN 1) (n + 5) ↑z) ⬝ᵥ ((jm (n + 10)) (tp 5 mg)) (tp (n + 5) (submatrix mg Ts Ts)) *ᵥ Rv (n + 10) *ᵥ psi 1 n = …
  simp only [psi, LR, mulVec_sum, mulVec_smul, dotProduct_sum, dotProduct_smul, b, Rv_jn, jm_jn c, jn_dot c, a, env_eq]
  --> ⊢ ∑ x, ∑ x_1, couple 1 ↑x ↑x_1 • (1 * ∑ e, ∑ f, ruleT (16 + 1 + max 1 n) (↑e) (↑f) 22 * (last2 (3 * 1) n (gateT 0) (ZN 0) ↑x ↑e ↑y * last2 (4 * 1) n (ZN 1) (gateT 1) ↑z ↑f ↑x_1)) - ∑ x, ∑ x_1, couple 1 ↑x ↑x_1 • (env 5 (gateT 1) (ZN 0) 5 ↑x_1 ↑22 ↑y * env 6 (gateT 0) (ZN 1) (n + 5) ↑x ↑22 ↑z) = …
  have d (X) (x b : Wi) (s : P) : stp (ruleT 14) X (node 33) x s b = X b s x ∧ stp (ruleT 15) (node 32) X x s b = ∑ a : Wi, couple 1 x a * X a s b := by
    simp [stp, rule_eq, node_const (n := 32) 0, node_const (n := 33) 1, eye_eq, eye.eq_1 22]
  have e (X Y x b) : stp (ruleT 14) X Y x (22 : P) b = ∑ a : Wi, X a (22 : P) x * Y a (22 : P) b := by simp only [stp, rule_eq]; /-> ⊢ ∑ x_1, ∑ x_2, (if x_2 = 22 then if x_1 = 22 then 1 else 0 else 0) * ∑ x_3, X (↑x_3) (↑x_1) x * Y (↑x_3) (↑x_2) b = … -/ simp
  have f := And.intro (@ex_env _ 170 _ 5 5 (by simp)) (And.intro (@ex_env _ (186 + 2 * n) _ 6 (n + 5) (by omega))
    (And.intro (@ex_zig _ n _ 3 (138 + n) (by omega)) (@ex_zig _ n _ 4 (154 + n) (by omega))))
  --> f : ex 170 = env 5 (feed (2 * 5)) (feed (2 * 5 + 1)) 5 ∧ ex (186 + 2 * n) = env 6 (feed (2 * 6)) (feed (2 * 6 + 1)) (n + 5) ∧ ex (138 + n) = vw (1 - n) (last2 3 n (feed (2 * 3)) (feed (2 * 3 + 1))) ∧ ex (154 + n) = vw (1 - n) (last2 4 n (feed (2 * 4)) (feed (2 * 4 + 1)))
  have g (n) (h : 192 < n) := @ex_step _ n
  --> g : ∀ (n : ℕ), 192 < n → 80 ≤ n ∧ n % 16 ≠ 0 ∧ stem n < n ∧ gate_of n < n → ex n = stp (ruleT (rule n)) (ex (stem n)) (ex (gate_of n))
  have l := @ex_leaf _
  --> l : ∀ {n : ℕ}, n < 80 ∨ n % 16 = 0 → ex n = if 80 ≤ n ∧ n < 192 then ini else node n
  generalize ex = X at f g l; clear b a
  --> X : ℕ → Ten;  f : X 170 = … ∧ X (186 + 2 * n) = … ∧ X (138 + n) = … ∧ X (154 + n) = …
  --> g : ∀ (n : ℕ), 192 < n → … → X n = stp (ruleT (rule n)) (X (stem n)) (X (gate_of n))
  --> l : ∀ {n : ℕ}, n < 80 ∨ n % 16 = 0 → X n = if 80 ≤ n ∧ n < 192 then ini else node n
  --> ⊢ … = (X (195 + 3 * n) - X (200 + n)) ↑y ↑22 ↑z
  interval_cases n <;> simp [g, l, stem, gate_of, rule] <;> erw [e] <;> simp only [stp.eq_1 (ruleT 18), d] <;> simp [vw, f, feed] <;> congr 1 <;> einsum

lemma sketch_near (hn : n < 2) (h : Claims 2) :
    ∑ y : Wi, ∑ z : Wi, (jn _ (ch (ZN 0) 5 y) (ch (ZN 1) (n + 5) z) ⬝ᵥ resid n) ^ 2 ≤ (result (4 + n) + err (195 + 3 * n) + err (200 + n)) ^ 2 := by
  obtain ⟨a, b, c, -⟩ := f_sketch F.out n hn
  --> a : duty 2 (195 + 3 * n) 1 ≠ 0;  b : duty 2 (200 + n) 1 ≠ 0;  c : samples n 0 = wide
  let f (X : Ten) := WithLp.toLp 2 fun a : Wi × Wi => X a.1 22 a.2
  refine (Real.sqrt_le_iff.1 ?_).2
  --> ⊢ √(∑ y, …) ≤ result (4 + n) + err (195 + 3 * n) + err (200 + n)
  grw [← near (by simp) h _ (by omega) (.inr (.inr a)), ← near (by simp) h _ (by omega) (.inr (.inr b)), ← NN_one, ← NN_one]
  --> ⊢ … ≤ result (4 + n) + √(∑ x, ∑ b, (ex (195 + 3 * n) - node (195 + 3 * n)) (↑x) 22 ↑b ^ 2) + √(∑ x, ∑ b, (ex (200 + n) - node (200 + n)) (↑x) 22 ↑b ^ 2)
  have this (a b c d) : ‖f a - f b‖ ≤ ‖f c - f d‖ + ‖f a - f c‖ + ‖f b - f d‖ := by
    simp only [← dist_eq_norm]; /-> ⊢ dist (f a) (f b) ≤ dist (f c) (f d) + dist (f a) (f c) + dist (f b) (f d) -/ linarith [dist_triangle4_right (f a) (f b) (f c) (f d)]
  have e (n h x b) : entry n x 22 b = node n x 22 b := (node_eq h x 22 b).symm
  simp [f, EuclideanSpace.norm_eq, Fintype.sum_prod_type] at this
  --> this : ∀ (a b c d : Ten), √(∑ x, ∑ x_1, (a (↑x) 22 ↑x_1 - b (↑x) 22 ↑x_1) ^ 2) ≤ √(∑ x, ∑ x_1, (c (↑x) 22 ↑x_1 - d (↑x) 22 ↑x_1) ^ 2) + √(∑ x, ∑ x_1, (a (↑x) 22 ↑x_1 - c (↑x) 22 ↑x_1) ^ 2) + √(∑ x, ∑ x_1, (b (↑x) 22 ↑x_1 - d (↑x) 22 ↑x_1) ^ 2)
  simpa [sketch_eq hn, result, sum_range, mul_add, ← add_assoc, e (195 + 3 * n) (by omega), e (200 + n) (by omega)] using this ..

end RF
end
end

section -- R.Gauss

/-! Sums of random signs are rarely small. -/
noncomputable section
namespace RF
set_option maxHeartbeats 400000
set_option autoImplicit false
open Finset Numerics Matrix BigOperators

variable {α ι κ : Type} [Fintype α] [Fintype ι] [Fintype κ] [DecidableEq κ] {ξ V : α → ℝ} {N r m : ℕ} {t w : ℝ}

lemma expect_prod {K} [Field K] [CharZero K] (f : κ → α → K) : 𝔼 z : κ → α, ∏ i, f i (z i) = ∏ i, 𝔼 a, f i a := by
  simp [Fintype.expect_eq_sum_div_card, Fintype.prod_sum]

def Rad (ξ : α → ℝ) (N : ℕ) : Prop := ∀ t : ℝ, 𝔼 w, Complex.exp (.I * (ξ w * t : ℝ)) = t.cos ^ N

lemma Rad.comb (h : Rad ξ N) (x : κ → ℝ) (t) : 𝔼 z : κ → α, Complex.exp (.I * ((∑ i, x i * ξ (z i)) * t : ℝ)) = ∏ i, ((x i * t).cos : ℂ) ^ N := by
  simp only [← h _, ← expect_prod, ← Complex.exp_sum]; congr! 2; push_cast; simp only [sum_mul, Finset.mul_sum]; congr! 1; /-> i✝ : κ → α;  a✝¹ : i✝ ∈ univ;  x✝ : κ;  a✝ : x✝ ∈ univ  ⊢ Complex.I * (↑(x x✝) * ↑(ξ (i✝ x✝)) * ↑t) = Complex.I * (↑(ξ (i✝ x✝)) * (↑(x x✝) * ↑t)) -/ ring
lemma Rad.sum (h : Rad ξ N) (r) : Rad (fun z : Fin r → α => ∑ i, ξ (z i)) (N * r) := fun t => by simpa [pow_mul] using h.comb (κ := Fin r) 1 t

abbrev Wd := Fin (2 ^ 63)
def xi (w : Wd) : ℝ := 2 * pop63 w - 63
def popc (n w : ℕ) := ∑ i ∈ range n, w / 2 ^ i % 2
lemma popc_add (a b w) : popc (a + b) w = popc a w + popc b (w / 2 ^ a) := by simp [popc, sum_range_add, pow_add, Nat.div_div_eq_div_mul]

lemma rad_xi : Rad xi 63 := fun t => by
  --> ⊢ 𝔼 w, Complex.exp (Complex.I * ↑(xi w * t)) = ↑(Real.cos t) ^ 63
  have this (n : ℕ) : ∑ w ∈ range (2 ^ n), Complex.exp (.I * ((2 * popc n w - n) * t : ℝ)) = (2 * t.cos) ^ n := by
    induction n with | zero => simp [popc] | succ n ih => ?_
    --> ih : ∑ w ∈ range (2 ^ n), Complex.exp (Complex.I * ↑((2 * ↑(popc n w) - ↑n) * t)) = (2 * ↑(Real.cos t)) ^ n
    --> ⊢ ∑ w ∈ range (2 ^ (n + 1)), Complex.exp (Complex.I * ↑((2 * ↑(popc (n + 1) w) - ↑(n + 1)) * t)) = (2 * ↑(Real.cos t)) ^ (n + 1)
    rw [pow_succ, pow_succ, ← ih, sum_range, ← finProdFinEquiv.sum_comp, Fintype.sum_prod_type, sum_range, sum_mul]
    --> ⊢ ∑ x, ∑ y, Complex.exp (Complex.I * ↑((2 * ↑(popc (n + 1) ↑(finProdFinEquiv (x, y))) - ↑(n + 1)) * t)) = ∑ i, Complex.exp (Complex.I * ↑((2 * ↑(popc n ↑i) - ↑n) * t)) * (2 * ↑(Real.cos t))
    congr! 1; simp only [add_comm n, popc_add]
    --> x✝ : Fin (2 ^ n);  a✝ : x✝ ∈ univ
    --> ⊢ ∑ x, Complex.exp (Complex.I * ↑((2 * ↑(popc 1 ↑(finProdFinEquiv (x✝, x)) + popc n (↑(finProdFinEquiv (x✝, x)) / 2 ^ 1)) - ↑(1 + n)) * t)) = Complex.exp (Complex.I * ↑((2 * ↑(popc n ↑x✝) - ↑n) * t)) * (2 * ↑(Real.cos t))
    simp [popc.eq_1 1, Nat.add_mul_div_left, Complex.two_cos, mul_add (Complex.exp _), ← Complex.exp_add]; /-> ⊢ Complex.exp (Complex.I * ((2 * ↑(popc n ↑x✝) - (1 + ↑n)) * ↑t)) + Complex.exp (Complex.I * ((2 * (1 + ↑(popc n ↑x✝)) - (1 + ↑n)) * ↑t)) = Complex.exp (Complex.I * ((2 * ↑(popc n ↑x✝) - ↑n) * ↑t) + ↑t * Complex.I) + Complex.exp (Complex.I * ((2 * ↑(popc n ↑x✝) - ↑n) * ↑t) + -(↑t * Complex.I)) -/ ring_nf
  have k (w n) (h : n ≤ 16) : popc n w = pop16 (w % 2 ^ n) := by
    refine sum_subset_zero_on_sdiff (by simpa) ?_ ?_ <;> simp +contextual [← Nat.toNat_testBit, -not_lt]
  have e (w) : pop63 w = popc 63 w := by rw [popc_add 16 47, popc_add 16 31, popc_add 16 15, pop63]; /-> ⊢ pop16 (w % 65536) + (pop16 (w / 65536 % 65536) + (pop16 (w / 65536 / 65536 % 65536) + pop16 (w / 65536 / 65536 / 65536 % 32768))) = popc 16 w + (popc 16 (w / 2 ^ 16) + (popc 16 (w / 2 ^ 16 / 2 ^ 16) + popc 15 (w / 2 ^ 16 / 2 ^ 16 / 2 ^ 16))) -/ simp only [k, Nat.reduceLeDiff, Nat.reducePow]
  simp only [Fintype.expect_eq_sum_div_card, xi, e, Fintype.card_fin]
  --> ⊢ (∑ i, Complex.exp (Complex.I * ↑((2 * ↑(popc 63 ↑i) - 63) * t))) / ↑(2 ^ 63) = ↑(Real.cos t) ^ 63
  rw [div_eq_iff (by simp)]; /-> ⊢ ∑ i, Complex.exp (Complex.I * ↑((2 * ↑(popc 63 ↑i) - 63) * t)) = ↑(Real.cos t) ^ 63 * ↑(2 ^ 63) -/ exact ((sum_range _).symm.trans (this 63)).trans (by push_cast; /-> ⊢ (2 * Complex.cos ↑t) ^ 63 = Complex.cos ↑t ^ 63 * 9223372036854775808 -/ ring)

lemma cos_le {u : ℝ} (h : u ^ 2 ≤ 1.5 ^ 2) : |u.cos| ≤ (-u ^ 2 / 2).exp := by
  have a : |u| < Real.pi / 2 := by linarith [abs_le_of_sq_le_sq h (by norm_num), Real.pi_gt_three]
  have c (x : ℝ) (p : 0 ≤ x) (q : x ≤ |u|) : 0 < x.cos := Real.cos_pos_of_mem_Ioo ⟨by linarith, by linarith⟩
  have d (x : ℝ) := x.hasDerivAt_cos.mul ((hasDerivAt_pow 2 x).div_const 2).exp
  --> d : ∀ (x : ℝ), HasDerivAt (Real.cos * fun x => Real.exp (x ^ 2 / 2)) (-Real.sin x * Real.exp (x ^ 2 / 2) + Real.cos x * (Real.exp (x ^ 2 / 2) * (↑2 * x ^ (2 - 1) / 2))) x
  have := antitoneOn_of_hasDerivWithinAt_nonpos (convex_Icc 0 |u|) (by fun_prop) (fun x _ => (d x).hasDerivWithinAt) (fun x hx => by
    --> x : ℝ;  hx : x ∈ interior (Set.Icc 0 |u|)
    --> ⊢ -Real.sin x * Real.exp (x ^ 2 / 2) + Real.cos x * (Real.exp (x ^ 2 / 2) * (↑2 * x ^ (2 - 1) / 2)) ≤ 0
    obtain ⟨p, q⟩ := interior_subset hx
    --> p : 0 ≤ x;  q : x ≤ |u|
    have := Real.le_tan p (q.trans_lt a)
    --> this : x ≤ Real.tan x
    rw [Real.tan_eq_sin_div_cos, le_div_iff₀ (c x p q)] at this
    --> this : x * Real.cos x ≤ Real.sin x
    simp; nlinarith [(x ^ 2 / 2).exp_pos]) (by simp) (by simp) (abs_nonneg u)
  --> this : (Real.cos * fun x => Real.exp (x ^ 2 / 2)) |u| ≤ (Real.cos * fun x => Real.exp (x ^ 2 / 2)) 0
  rw [abs_of_pos (by simpa using c |u|), neg_div, Real.exp_neg, ← one_div, le_div_iff₀ (by positivity)]; /-> ⊢ Real.cos u * Real.exp (u ^ 2 / 2) ≤ 1 -/ simpa

lemma decay_pos (r x) : 0 < decay r x := by unfold decay; /-> ⊢ 0 < 1 / √(1 + ↑(63 * r) * min x 5e-2) + 1e-4 -/ positivity

lemma Rad.one (h : Rad ξ (63 * r)) (x : κ → ℝ) (hS : ∑ b, x b ^ 2 ≤ 0.05) : 𝔼 z : κ → α, (-(∑ b, x b * ξ (z b)) ^ 2 / 2).exp ≤ decay r (∑ b, x b ^ 2) := by
  rw [decay, min_eq_left hS]; simp only [Nat.cast_mul] 
  --> ⊢ 𝔼 z, Real.exp (-(∑ b, x b * ξ (z b)) ^ 2 / 2) ≤ 1 / √(1 + ↑63 * ↑r * ∑ b, x b ^ 2) + 1e-4
  set S := ∑ b, x b ^ 2
  --> ⊢ 𝔼 z, Real.exp (-(∑ b, x b * ξ (z b)) ^ 2 / 2) ≤ 1 / √(1 + ↑63 * ↑r * S) + 1e-4
  have a (g : ℝ) : ∏ b, |(x b * g).cos| ^ (63 * r) ≤ (-(63 * r * S) / 2 * g ^ 2).exp + (g ^ 2 / 4).exp / 20000 := by
    rcases le_total (g ^ 2) 45 with k | k
    --> k : g ^ 2 ≤ 45
    · refine le_add_of_le_of_nonneg ((prod_le_prod (fun _ _ => by positivity) fun b hb => pow_le_pow_left₀ (abs_nonneg _) (cos_le ?_) _).trans_eq ?_) (by positivity)
      --> b : κ;  hb : b ∈ univ  ⊢ (x b * g) ^ 2 ≤ 1.5 ^ 2
      · grw [mul_pow, k, (single_le_sum (fun b _ => sq_nonneg (x b)) hb).trans hS]; /-> ⊢ 5e-2 * 45 ≤ 1.5 ^ 2 -/ norm_num
      --> ⊢ ∏ i, Real.exp (-(x i * g) ^ 2 / 2) ^ (63 * r) = Real.exp (-(63 * ↑r * S) / 2 * g ^ 2)
      · simp only [← Real.exp_nat_mul, ← Real.exp_sum, S, Finset.mul_sum, ← sum_neg_distrib, sum_div, sum_mul]; congr! 2; push_cast; /-> x✝ : κ;  a✝ : x✝ ∈ univ  ⊢ 63 * ↑r * (-(x x✝ * g) ^ 2 / 2) = -(63 * ↑r * x x✝ ^ 2) / 2 * g ^ 2 -/ ring
    --> k : 45 ≤ g ^ 2
    · refine le_add_of_nonneg_of_le (by positivity) ((prod_le_one (fun _ _ => by positivity) fun _ _ => pow_le_one₀ (abs_nonneg _) (Real.abs_cos_le_one _)).trans ?_)
      --> ⊢ 1 ≤ Real.exp (g ^ 2 / 4) / 20000
      grw [← show (11 : ℕ) * 1 ≤ g ^ 2 / 4 by push_cast; linarith, Real.exp_nat_mul, ← Real.exp_one_gt_d9]; /-> ⊢ 1 ≤ 2.7182818283 ^ 11 / 20000 -/ norm_num
  have i {b : ℝ} := integrable_exp_neg_mul_sq (b := b)
  --> i : ∀ {b : ℝ}, 0 < b → MeasureTheory.Integrable (fun x => Real.exp (-b * x ^ 2)) MeasureTheory.volume
  have i1 := @i ((1 + 63 * r * S) / 2) (by positivity)
  --> i1 : MeasureTheory.Integrable (fun x => Real.exp (-((1 + 63 * ↑r * S) / 2) * x ^ 2)) MeasureTheory.volume
  have i2 := (@i 4⁻¹ (by simp)).div_const 20000
  --> i2 : MeasureTheory.Integrable (fun x => Real.exp (-4⁻¹ * x ^ 2) / 20000) MeasureTheory.volume
  have f (v : ℝ) : ∫ g : ℝ, Complex.exp (.I * (v * g : ℝ)) * (-2⁻¹ * g ^ 2 : ℝ).exp = (√(.pi * 2) * (-v ^ 2 / 2).exp : ℝ) := by
    have := fourierIntegral_gaussian (b := 2⁻¹) (by simp) v
    --> this : ∫ (x : ℝ), Complex.exp (Complex.I * ↑v * ↑x) * Complex.exp (-2⁻¹ * ↑x ^ 2) = (↑Real.pi / 2⁻¹) ^ (1 / 2) * Complex.exp (-↑v ^ 2 / (4 * 2⁻¹))
    rw [Real.sqrt_eq_rpow, Complex.ofReal_mul, Complex.ofReal_cpow (by positivity)]; norm_num [mul_assoc, div_div_eq_mul_div] at this ⊢; /-> this : ∫ (x : ℝ), Complex.exp (Complex.I * (↑v * ↑x)) * Complex.exp (-(1 / 2 * ↑x ^ 2)) = (↑Real.pi * 2) ^ (1 / 2) * Complex.exp (-↑v ^ 2 / 2)  ⊢ ∫ (g : ℝ), Complex.exp (Complex.I * (↑v * ↑g)) * Complex.exp (-(1 / 2 * ↑g ^ 2)) = (↑Real.pi * 2) ^ (1 / 2) * Complex.exp (-↑v ^ 2 / 2) -/ exact this
  have := MeasureTheory.norm_integral_le_of_norm_le (i1.add i2)
    (f := fun g => (𝔼 z : κ → α, Complex.exp (.I * ((∑ i, x i * ξ (z i)) * g : ℝ))) * (-2⁻¹ * g ^ 2 : ℝ).exp) (.of_forall fun g => by
      --> g : ℝ
      --> ⊢ ‖(𝔼 z, Complex.exp (Complex.I * ↑((∑ i, x i * ξ (z i)) * g))) * ↑(Real.exp (-2⁻¹ * g ^ 2))‖ ≤ ((fun x => Real.exp (-((1 + 63 * ↑r * S) / 2) * x ^ 2)) + fun x => Real.exp (-4⁻¹ * x ^ 2) / 20000) g
      simp only [h.comb, norm_mul, norm_prod, norm_pow, Complex.norm_real, Real.norm_eq_abs, Real.abs_exp, Pi.add_apply]
      --> ⊢ (∏ x_1, |Real.cos (x x_1 * g)| ^ (63 * r)) * Real.exp (-2⁻¹ * g ^ 2) ≤ Real.exp (-((1 + 63 * ↑r * S) / 2) * g ^ 2) + Real.exp (-4⁻¹ * g ^ 2) / 20000
      grw [a, add_mul, div_mul_eq_mul_div _ 20000, ← Real.exp_add, ← Real.exp_add]; apply le_of_eq; /-> ⊢ Real.exp (-(63 * ↑r * S) / 2 * g ^ 2 + -2⁻¹ * g ^ 2) + Real.exp (g ^ 2 / 4 + -2⁻¹ * g ^ 2) / 20000 = … -/ ring_nf)
  --> this : ‖∫ (x_1 : ℝ), (𝔼 z, Complex.exp (Complex.I * ↑((∑ i, x i * ξ (z i)) * x_1))) * ↑(Real.exp (-2⁻¹ * x_1 ^ 2))‖ ≤ ∫ (x : ℝ), ((fun x => Real.exp (-((1 + 63 * ↑r * S) / 2) * x ^ 2)) + fun x => Real.exp (-4⁻¹ * x ^ 2) / 20000) x
  simp only [Fintype.expect_eq_sum_div_card, div_mul_eq_mul_div (α := ℂ), sum_mul (R := ℂ)] at this ⊢
  --> this : ‖∫ (x_1 : ℝ), (∑ i, Complex.exp (Complex.I * ↑((∑ i_1, x i_1 * ξ (i i_1)) * x_1)) * ↑(Real.exp (-2⁻¹ * x_1 ^ 2))) / ↑(Fintype.card (κ → α))‖ ≤ …
  --> ⊢ (∑ z, Real.exp (-(∑ b, x b * ξ (z b)) ^ 2 / 2)) / ↑(Fintype.card (κ → α)) ≤ 1 / √(1 + ↑63 * ↑r * S) + 1e-4
  rw [MeasureTheory.integral_div, MeasureTheory.integral_finset_sum _ fun _ _ => by
    --> this : ‖(∫ (a : ℝ), ∑ i, Complex.exp (Complex.I * ↑((∑ i_1, x i_1 * ξ (i i_1)) * a)) * ↑(Real.exp (-2⁻¹ * a ^ 2))) / ↑(Fintype.card (κ → α))‖ ≤ …
    --> x✝¹ : κ → α;  x✝ : x✝¹ ∈ univ
    --> ⊢ MeasureTheory.Integrable (fun a => Complex.exp (Complex.I * ↑((∑ i, x i * ξ (x✝¹ i)) * a)) * ↑(Real.exp (-2⁻¹ * a ^ 2))) MeasureTheory.volume
    exact (i (by simp)).ofReal.bdd_mul (c := 1) (by fun_prop) (.of_forall fun _ => (Complex.norm_exp_I_mul_ofReal _).le), MeasureTheory.integral_add' i1 i2] at this
  --> this : ‖(∑ i, ∫ (a : ℝ), Complex.exp (Complex.I * ↑((∑ i_1, x i_1 * ξ (i i_1)) * a)) * ↑(Real.exp (-2⁻¹ * a ^ 2))) / ↑(Fintype.card (κ → α))‖ ≤ (∫ (a : ℝ), Real.exp (-((1 + 63 * ↑r * S) / 2) * a ^ 2)) + ∫ (a : ℝ), Real.exp (-4⁻¹ * a ^ 2) / 20000
  simp only [f, MeasureTheory.integral_div, integral_gaussian, ← Complex.ofReal_sum, ← Finset.mul_sum, norm_div, Complex.norm_real, Complex.norm_natCast] at this
  --> this : ‖√(Real.pi * 2) * ∑ i, Real.exp (-(∑ i_1, x i_1 * ξ (i i_1)) ^ 2 / 2)‖ / ↑(Fintype.card (κ → α)) ≤ √(Real.pi / ((1 + 63 * ↑r * S) / 2)) + √(Real.pi / 4⁻¹) / 20000
  grw [← Real.le_norm_self, div_div_eq_mul_div, Real.sqrt_div (by positivity),
    show √(.pi / 4⁻¹) ≤ 2 * √(.pi * 2) by rw [Real.sqrt_le_left (by positivity), mul_pow, Real.sq_sqrt (by positivity), div_inv_eq_mul]; linarith [Real.pi_pos]] at this
  --> this : (√(Real.pi * 2) * …) / ↑(Fintype.card (κ → α)) ≤ √(Real.pi * 2) / √(1 + 63 * ↑r * S) + 2 * √(Real.pi * 2) / 20000
  exact le_of_mul_le_mul_left (a := √(.pi * 2)) (by push_cast; linear_combination this) (by positivity)

variable [Nonempty α]

lemma Rad.scaled (h : Rad ξ (63 * r)) (x : κ → ℝ) (ht : 0 ≤ t) (hS : ∑ b, x b ^ 2 ≠ 0) : 𝔼 z : κ → α, (-(t / (∑ b, x b ^ 2) * (∑ b, x b * ξ (z b)) ^ 2) / 2).exp ≤ decay r t := by
  have := h.one (√(min t 0.05 / ∑ b, x b ^ 2) * x ·)
  --> this : ∑ b, (√(min t 5e-2 / ∑ b, x b ^ 2) * x b) ^ 2 ≤ 5e-2 → 𝔼 z, Real.exp (-(∑ b, √(min t 5e-2 / ∑ b, x b ^ 2) * x b * ξ (z b)) ^ 2 / 2) ≤ decay r (∑ b, (√(min t 5e-2 / ∑ b, x b ^ 2) * x b) ^ 2)
  simp (disch := positivity) only [mul_assoc, ← Finset.mul_sum, mul_pow, Real.sq_sqrt, div_mul_cancel₀ _ hS] at this
  --> this : min t 5e-2 ≤ 5e-2 → 𝔼 i, Real.exp (-((min t 5e-2 / ∑ b, x b ^ 2) * (∑ i_1, x i_1 * ξ (i i_1)) ^ 2) / 2) ≤ decay r (min t 5e-2)
  exact le_trans (by gcongr; simp) ((this (by simp)).trans (by simp [decay]))

def Lap (V : α → ℝ) (f : ℝ → ℝ) : Prop := (∀ z, 0 ≤ V z) ∧ ∀ t, 0 ≤ t → 𝔼 z, (-(t * V z) / 2).exp ≤ f t

lemma Rad.lap (h : Rad ξ (63 * r)) (X : ι → κ → ℝ) : Lap (fun z : κ → α => ∑ i, (∑ b, X i b * ξ (z b)) ^ 2) fun t => decay r (t * ∑ i, ∑ b, X i b ^ 2) := by
  refine ⟨fun _ => by positivity, fun t ht => ?_⟩
  --> t : ℝ;  ht : 0 ≤ t  ⊢ 𝔼 z, Real.exp (-(t * … z) / 2) ≤ (fun t => decay r (t * ∑ i, ∑ b, X i b ^ 2)) t
  set S := ∑ i, ∑ b, X i b ^ 2
  --> ⊢ 𝔼 z, Real.exp (-(t * (fun z => ∑ i, (∑ b, X i b * ξ (z b)) ^ 2) z) / 2) ≤ (fun t => decay r (t * S)) t
  by_cases e : S = 0
  --> e : S = 0
  · exact expect_le univ_nonempty fun _ _ => (Real.exp_le_one_iff.2 (by rw [neg_div, neg_nonpos]; positivity)).trans (by norm_num [e, decay])
  --> e : ¬S = 0
  have p : ∑ i, (∑ b, X i b ^ 2) / S = 1 := by rw [← sum_div, div_self e]
  trans 𝔼 z : κ → α, ∑ i, ((∑ b, X i b ^ 2) / S) • (-(t * S / (∑ b, X i b ^ 2) * (∑ b, X i b * ξ (z b)) ^ 2) / 2).exp
  --> ⊢ … ≤ 𝔼 z, ∑ i, ((∑ b, X i b ^ 2) / S) • Real.exp (-((t * S / ∑ b, X i b ^ 2) * (∑ b, X i b * ξ (z b)) ^ 2) / 2)
  · gcongr; refine le_trans ?_ (convexOn_exp.map_sum_le (fun _ _ => by positivity) p (by simp))
    --> z : κ → α;  a✝ : z ∈ univ  ⊢ … ≤ Real.exp (∑ i, ((∑ b, X i b ^ 2) / S) • …)
    dsimp only; rw [Finset.mul_sum, ← sum_neg_distrib, sum_div]; gcongr with i
    --> i : ι;  a✝ : i ∈ univ  ⊢ -(t * (∑ b, X i b * ξ (z b)) ^ 2) / 2 ≤ …
    by_cases k : ∑ b, X i b ^ 2 = 0
    --> k : ∑ b, X i b ^ 2 = 0
    · simp [k, neg_div]; /-> ⊢ 0 ≤ t * (∑ b, X i b * ξ (z b)) ^ 2 / 2 -/ positivity
    --> k : ¬∑ b, X i b ^ 2 = 0
    · rw [smul_eq_mul]; apply le_of_eq; /-> ⊢ … = (∑ b, X i b ^ 2) / S * … -/ field_simp
  --> ⊢ 𝔼 z, ∑ i, ((∑ b, X i b ^ 2) / S) • Real.exp (-((t * S / ∑ b, X i b ^ 2) * (∑ b, X i b * ξ (z b)) ^ 2) / 2) ≤ (fun t => decay r (t * S)) t
  dsimp only; rw [expect_sum_comm, ← one_mul (decay ..), ← p, sum_mul]; gcongr ∑ _, ?_ with i
  --> i : ι;  a✝ : i ∈ univ
  --> ⊢ 𝔼 i_1, ((∑ b, X i b ^ 2) / S) • Real.exp (-((t * S / ∑ b, X i b ^ 2) * (∑ b, X i b * ξ (i_1 b)) ^ 2) / 2) ≤ (∑ b, X i b ^ 2) / S * decay r (t * S)
  simp only [smul_eq_mul, ← mul_expect]
  --> ⊢ (∑ b, X i b ^ 2) / S * 𝔼 i_1, … ≤ …
  by_cases k : ∑ b, X i b ^ 2 = 0
  --> k : ∑ b, X i b ^ 2 = 0
  · simp [k]
  --> k : ¬∑ b, X i b ^ 2 = 0
  · grw [h.scaled _ (by positivity) k]

lemma Lap.pow {f} (h : Lap V f) (m) : Lap (fun z : Fin m → α => ∑ i, V (z i)) (f · ^ m) := ⟨fun _ => sum_nonneg fun _ _ => h.1 _, fun t ht => by
  --> ⊢ 𝔼 z, Real.exp (-(t * (fun z => ∑ i, V (z i)) z) / 2) ≤ (fun x => f x ^ m) t
  simp only [Finset.mul_sum, ← sum_neg_distrib, sum_div, Real.exp_sum, expect_prod fun _ z => (-(t * V z) / 2).exp, Fin.prod_const]
  --> ⊢ (𝔼 a, Real.exp (-(t * V a) / 2)) ^ m ≤ f t ^ m
  exact pow_le_pow_left₀ (expect_nonneg fun _ _ => by positivity) (h.2 t ht) _⟩

lemma Lap.tail {f} (h : Lap V f) (ht : 0 ≤ t) (w) : 𝔼 z, (if V z ≤ w then 1 else 0) ≤ (t * w / 2).exp * f t := by
  grw [← h.2 t ht, mul_expect]; gcongr; split
  --> z : α;  a✝ : z ∈ univ;  h✝ : V z ≤ w  ⊢ 1 ≤ Real.exp (t * w / 2) * Real.exp (-(t * V z) / 2)
  · rw [← Real.exp_add, Real.one_le_exp_iff]; /-> ⊢ 0 ≤ t * w / 2 + -(t * V z) / 2 -/ nlinarith
  --> z : α;  a✝ : z ∈ univ;  h✝ : ¬V z ≤ w  ⊢ 0 ≤ Real.exp (t * w / 2) * Real.exp (-(t * V z) / 2)
  · positivity

variable [F : Fact Facts] {i : ℕ}

lemma curve_nonneg (hi : i < 34) : 0 ≤ curve i r m w :=
  le_min zero_le_one (sum_nonneg fun j hj => mul_nonneg ((f_mix F.out i hi).1 j (mem_range.1 hj)).1 (pow_pos (decay_pos ..) _).le)
lemma risk_le (hi : i ≠ 32) : risk i w ≤ 1 := by rw [risk, if_neg hi]; /-> ⊢ (if i % 16 < i / 16 + 8 then curve (i + 1) 1 (if i % 16 < 4 then samples 0 (i % 16 + 1) else samples 1 (i % 16 - 3)) w else min 1 (Real.exp (target (4 + i / 16) 1 - w / target (4 + i / 16) 2 ^ 2))) ≤ 1 -/ split_ifs <;> simp [curve]
lemma risk_anti (hi : i < 33) (h0 : 0 ≤ t) (h : t ≤ w) : risk i w ≤ risk i t := by
  unfold risk curve decay; split_ifs <;> try linarith
  --> h✝ : i = 32
  --> ⊢ 1 / √(1 + ↑(63 * 2080) * min w 5e-2) + 1e-4 ≤ 1 / √(1 + ↑(63 * 2080) * min t 5e-2) + 1e-4
  · gcongr
  any_goals (gcongr min _ (Real.exp (_ - ?_ / _)))
  --> h✝² : ¬i = 32;  h✝¹ : i % 16 < i / 16 + 8;  h✝ : i % 16 < 4
  --> ⊢ min 1 (∑ x ∈ range 16, mixa (i + 1) x * (1 / √(1 + ↑(63 * 1) * min (mixt (i + 1) x * w) 5e-2) + 1e-4) ^ samples 0 (i % 16 + 1)) ≤ min 1 (∑ x ∈ range 16, mixa (i + 1) x * (1 / √(1 + ↑(63 * 1) * min (mixt (i + 1) x * t) 5e-2) + 1e-4) ^ samples 0 (i % 16 + 1))
  all_goals
    gcongr min _ (∑ _ ∈ _, ?_) with j hj
    obtain ⟨a, b⟩ := (f_mix F.out (i + 1) (by omega)).1 j (mem_range.1 hj)
    gcongr

lemma Lap.mix (h : Lap V fun t => decay r (t * w) ^ m) (hi : i = 32 ∨ i < 32 ∧ 0 < i % 16 ∧ i % 16 ≤ i / 16 + 8) : 𝔼 z, min 1 (risk i (V z)) ≤ curve i r m w := by
  obtain ⟨a, b, c | ⟨c, d, e⟩⟩ := f_mix F.out i (by omega); /-> a : ∀ j < 16, 0 ≤ mixa i j ∧ 0 ≤ mixt i j;  b : 0 ≤ grain i;  c : i ≠ 32 ∧ (i % 16 = 0 ∨ i / 16 + 8 < i % 16 ∨ i = 33) -/ omega
  --> a : ∀ j < 16, 0 ≤ mixa i j ∧ 0 ≤ mixt i j;  b : 0 ≤ grain i;  c : mixt i 0 = 0
  --> d : risk i (mesh i 3000) ≤ mixa i 0;  e : ∀ j < 3000, risk i (mesh i j) ≤ blend i (mesh i (j + 1))
  have k (w) (h : 0 ≤ w) : risk i w ≤ blend i w := by
    have p (j) : 0 ≤ mesh i j := mul_nonneg b (sub_nonneg.2 (Real.one_le_exp (by positivity)))
    by_contra! q
    --> q : blend i w < risk i w  ⊢ False
    have this (j) (hj : j ≤ 3000) : mesh i j ≤ w := by
      induction j with | zero => simpa [mesh] | succ j ih => ?_
      --> ih : j ≤ 3000 → mesh i j ≤ w;  hj : j + 1 ≤ 3000  ⊢ mesh i (j + 1) ≤ w
      contrapose! q
      --> q : w < mesh i (j + 1)  ⊢ risk i w ≤ blend i w
      grw [risk_anti (by omega) (p j) (ih (by omega)), e j hj, blend, blend]
      --> ⊢ ∑ j_1 ∈ range 16, mixa i j_1 * Real.exp (-(mixt i j_1 * mesh i (j + 1)) / 2) ≤ ∑ j ∈ range 16, mixa i j * Real.exp (-(mixt i j * w) / 2)
      gcongr with k hk <;> simp [a k (mem_range.1 hk)]
    grw [risk_anti (by omega) (p _) (this _ le_rfl), d] at q
    --> q : blend i w < mixa i 0
    exact q.not_ge (le_trans (by simp [c]) (single_le_sum (a := 0) (fun j hj => mul_nonneg (a j (mem_range.1 hj)).1 (by positivity)) (by simp)))
  refine le_min (expect_le univ_nonempty (by simp)) ((expect_le_expect fun z _ => (min_le_right ..).trans (k _ (h.1 z))).trans ?_)
  --> ⊢ 𝔼 i_1, blend i (V i_1) ≤ ∑ j ∈ range 16, mixa i j * decay r (mixt i j * w) ^ m
  simp only [blend, expect_sum_comm, ← mul_expect]
  --> ⊢ ∑ x ∈ range 16, mixa i x * 𝔼 i_1, Real.exp (-(mixt i x * V i_1) / 2) ≤ …
  gcongr with j hj; /-> j : ℕ;  hj : j ∈ range 16  ⊢ 0 ≤ mixa i j -/ exacts [(a j (mem_range.1 hj)).1, h.2 _ (a j (mem_range.1 hj)).2]

end RF
end
end

section -- R.Luck


/-! Neither a probe nor the sketch is likely to be much too small. -/
noncomputable section
namespace RF
set_option maxHeartbeats 400000
set_option autoImplicit false
open Finset Numerics Matrix BigOperators

set_option maxRecDepth 20000
abbrev Blk := Fin 1024 → Wi × P → Wd
abbrev Coins := Fin 2 → Fin 6 → Blk
def roll (d : Chance.Draw) (i : ℕ) : Wd := ⟨Chance.randint d i (2 ^ 63), Chance.randint_lt _ _ (by simp)⟩
def coinsOf (d : Chance.Draw) : Coins := fun c k y a => roll d (c + 2 * (k + 6 * (y + 1024 * (a.2 + 34 * a.1))))
def ZZ (c k : ℕ) (ω : Blk) : Ten := fun x s b => ∑ y ∈ range (samples c k),
  if x < tall (48 + 16 * c + k) ∧ b = y + samples c k * sector (48 + 16 * c + k) x s then xi (ω (.ofNat _ y) (.ofNat _ x, .ofNat _ s)) else 0
def ZC (c : ℕ) (ω : Fin 6 → Blk) (k : ℕ) : Ten := if k = 0 then fun x s b => eye x 0 * eye s b else ZZ c k (ω (.ofNat _ k))

variable {α β ι : Type} [Fintype α] [Fintype β] [Fintype ι] {c k n : ℕ}
lemma fair_curry [DecidableEq ι] [DecidableEq β] : Fair (@Function.curry ι β α) := .of_bij (Equiv.curry ..).bijective
lemma expect_two (f : (Fin 2 → α) → ℝ) : 𝔼 z, f z = 𝔼 a, 𝔼 b, f ![a, b] := by
  rw [← Fair.of_bij (finTwoArrowEquiv _).symm.bijective, ← univ_product_univ, expect_product]; /-> ⊢ 𝔼 i, 𝔼 j, f ((finTwoArrowEquiv α).symm (i, j)) = 𝔼 a, 𝔼 b, f ![a, b] -/ rfl
lemma expect_update [DecidableEq ι] [Nonempty α] (i) (f : (ι → α) → ℝ) : 𝔼 z, 𝔼 a, f (Function.update z i a) = 𝔼 z, f z := by
  have : Function.Involutive fun p : (ι → α) × α => (Function.update p.1 i p.2, p.1 i) := fun _ => by simp
  simpa only [← univ_product_univ, expect_product, Fintype.expect_const] using Fair.of_bij this.bijective (f ·.1)

lemma digit_eq {m} (a b : Fin m) (x y : ℕ) : a + m * x = b + m * y ↔ a = b ∧ x = y :=
  ⟨fun h => by have := congrArg (· % m) h; simp [Nat.mod_eq_of_lt, Fin.val_inj] at this; simpa [this, a.pos.ne'] using h, by simp +contextual⟩
lemma unif_coins : Unif coinsOf := by
  have := unif_randint (2 ^ 63) (by simp) (e := fun a : ((Fin 2 × Fin 6) × Fin 1024) × Wi × P => a.1.1.1 + 2 * (a.1.1.2 + 6 * (a.1.2 + 1024 * (a.2.2 + 34 * a.2.1))))
    fun a b => by simp +contextual only [Prod.ext_iff, digit_eq, Fin.val_inj, and_self, implies_true]
  --> this : Unif fun d i => ⟨Chance.randint d (↑i.1.1.1 + 2 * (↑i.1.1.2 + 6 * (↑i.1.2 + 1024 * (↑i.2.2 + 34 * ↑i.2.1)))) (2 ^ 63), ⋯⟩
  have := ((this.comp fair_curry).comp fair_curry).comp fair_curry; /-> this : Unif fun d => Function.curry (Function.curry (Function.curry fun i => …)) -/ exact this

lemma ch_congr {A B : ℕ → Ten} (h : ∀ j < k, ∀ (x : Wi) (s : P) (b : Wi), A j x s b = B j x s b) (b : Wi) : ch A k b = ch B k b := by
  induction k generalizing b with | zero => rfl | succ k ih => simp only [ch, ih fun j e => h j (by omega), h k k.lt_succ_self]

variable [F : Fact Facts]

lemma ZZ_zero (hc : c < 2) (hk : k < 5 + c ∧ k ≠ 0) {b} (h : tall (48 + 16 * c + k + 1) ≤ b) (ω) (x : Wi) (s : P) : ZZ c k ω x s b = 0 :=
  sum_eq_zero fun y hy => if_neg (by have := ((f_zlay F.out c hc k hk.1).resolve_left hk.2).2.2.2 x x.2 s s.2; rw [mem_range] at hy; /-> hy : y < samples c k;  this : samples c k * sector (48 + 16 * c + k) ↑x ↑s + samples c k ≤ tall (48 + 16 * c + k + 1)  ⊢ ¬(↑x < tall (48 + 16 * c + k) ∧ b = y + samples c k * sector (48 + 16 * c + k) ↑x ↑s) -/ omega)

lemma ZZ_lap (hc : c < 2) (hk : k < 5 + c ∧ k ≠ 0) (Y : ι → Wi × P → ℝ) (h : ∀ i a, tall (48 + 16 * c + k) ≤ a.1.1 → Y i a = 0) :
    Lap (fun ω => ∑ b : Wi, ∑ i, (∑ a, Y i a * ZZ c k ω a.1 a.2 b) ^ 2) fun t => decay 1 (t * ∑ i, ∑ a, Y i a ^ 2) ^ samples c k := by
  let sec (a : Wi × P) : Fin 16 := ⟨sector (48 + 16 * c + k) a.1 a.2, Nat.mod_lt _ (by simp)⟩
  refine ⟨fun _ => by positivity, fun t ht => ?_⟩
  --> t : ℝ;  ht : 0 ≤ t  ⊢ 𝔼 z, Real.exp (-(t * … z) / 2) ≤ (fun t => …) t
  have := ((Rad.lap (r := 1) rad_xi fun (i : ι × Fin 16) a => if i.2 = sec a then Y i.1 a else 0).pow (samples c k)).2 t ht
  --> this : 𝔼 z, Real.exp (-(t * (fun z => ∑ i, ∑ i_1, (∑ b, (if i_1.2 = sec b then Y i_1.1 b else 0) * xi (z i b)) ^ 2) z) / 2) ≤ (fun x => decay 1 (x * ∑ i, ∑ b, (if i.2 = sec b then Y i.1 b else 0) ^ 2) ^ samples c k) t
  rw [← Fair.restrict (Fin.castLE_injective ((f_zlay F.out c hc k hk.1).resolve_left hk.2).1)] at this
  --> this : 𝔼 a, Real.exp (-(t * … ((fun z i => z (Fin.castLE ⋯ i)) a)) / 2) ≤ …
  refine (le_of_eq (expect_congr rfl fun ω _ => congrArg (fun v => (-(t * v) / 2).exp) ?_)).trans (this.trans (by rw [sum_comm, sum_comm (γ := ι)]; /-> ⊢ (fun x => decay 1 (x * ∑ y, ∑ x, (if x.2 = sec y then Y x.1 y else 0) ^ 2) ^ samples c k) t ≤ (fun t => decay 1 (t * ∑ y, ∑ x, Y x y ^ 2) ^ samples c k) t -/ simp [Fintype.sum_prod_type]))
  --> ω : Blk;  x✝ : ω ∈ univ
  --> ⊢ … = (fun z => ∑ i, ∑ i_1, (∑ b, (if i_1.2 = sec b then Y i_1.1 b else 0) * xi (z i b)) ^ 2) ((fun z i => z (Fin.castLE ⋯ i)) ω)
  have e (y z : Fin (samples c k)) (i : Fin 16) (a : Wi × P) : y + samples c k * i = z + samples c k * sector (48 + 16 * c + k) a.1 a.2 ↔ (i, y) = (sec a, z) :=
    Fin.val_inj.trans (finProdFinEquiv.apply_eq_iff_eq (x := (i, y)) (y := (sec a, z)))
  let f (b) := ∑ i, (∑ a, Y i a * ZZ c k ω a.1 a.2 b) ^ 2
  have z (b) (h : min wide (16 * samples c k) ≤ b) : f b = 0 := by
    rcases min_le_iff.1 h with h | h
    --> h : wide ≤ b
    · simp [f, ZZ_zero hc hk ((tall_le _).trans h)]
    --> h : 16 * samples c k ≤ b
    have this (a : Wi × P) : ZZ c k ω a.1 a.2 b = 0 := sum_eq_zero fun y hy => if_neg fun e => by nlinarith only [e.2, mem_range.1 hy, h, show sector .. < 16 from (sec a).2]
    simp [f, this]
  change ∑ b : Wi, f b = _
  --> ⊢ ∑ b, f ↑b = …
  rw [← sum_cut (min_le_left ..) z, sum_cut (min_le_right ..) z, ← sum_range, sum_pairs, sum_comm]
  --> ⊢ ∑ y, ∑ x, f (↑y + samples c k * ↑x) = …
  simp only [f, Fintype.sum_prod_type_right (α₁ := ι), ZZ, sum_range, e]; congr! 5 with y _ j _ i _ a
  --> y : Fin (samples c k);  a✝³ : y ∈ univ;  j : Fin 16;  a✝² : j ∈ univ;  i : ι;  a✝¹ : i ∈ univ
  --> a : Wi × P;  a✝ : a ∈ univ
  --> ⊢ (Y i a * ∑ x, if ↑a.1 < tall (48 + 16 * c + k) ∧ (j, y) = (sec a, x) then xi (ω (Fin.ofNat 1024 ↑x) (Fin.ofNat wide ↑a.1, Fin.ofNat 34 ↑a.2)) else 0) = (if j = sec a then Y i a else 0) * xi (ω (Fin.castLE ⋯ y) a)
  by_cases p : a.1 < tall (48 + 16 * c + k)
  --> p : ↑a.1 < tall (48 + 16 * c + k)
  · simp only [p, true_and, Prod.mk.injEq, ite_and]; /-> ⊢ (Y i a * ∑ x, if j = sec a then if y = x then … else 0 else 0) = … -/ split <;> simp [-Fin.ofNat_eq_cast, show Fin.ofNat 1024 y = _ from Fin.ofNat_val_eq_self (y.castLE ((f_zlay F.out c hc k hk.1).resolve_left hk.2).1)]
  --> p : ¬↑a.1 < tall (48 + 16 * c + k)
  · simp [h i a (not_lt.1 p)]

lemma ZC_zero (hc : c < 2) (hk : k < 5 + c) {b} (h : tall (48 + 16 * c + k + 1) ≤ b) (ω) (x : Wi) (s : P) : ZC c ω k x s b = 0 := by
  rw [ZC]; split
  --> h✝ : k = 0  ⊢ (fun x s b => eye x 0 * eye s b) (↑x) (↑s) b = 0
  · subst k; /-> hk : 0 < 5 + c;  h : tall (48 + 16 * c + 0 + 1) ≤ b -/ simp [eye, (s.2.trans_le ((f_sketch F.out c hc).2.2.2.2.2.2.trans h)).ne]
  --> h✝ : ¬k = 0  ⊢ ZZ c k (ω (Fin.ofNat 6 k)) (↑x) (↑s) b = 0
  · exact ZZ_zero hc ⟨hk, ‹_›⟩ h ..
lemma ZC_one (ω) (X : Vec 1) : ∑ b : Wi, (ch (ZC c ω) 1 b ⬝ᵥ X) ^ 2 = ∑ s, X s ^ 2 := by
  have h := (f_sketch F.out 0 two_pos).2.2.2.2.2.2.trans (tall_le _)
  --> h : 34 ≤ wide
  have e (b s) : ch (ZC c ω) 1 b s = eye (s 0) b := by simp [ch, ZC, eye, kv_apply, apply_ite, Finset.sum_ite_irrel]
  have i (s t : Fin 1 → P) : s 0 = t 0 ↔ s = t := by simp [funext_iff]
  refine (Fintype.sum_of_injective (fun s : Fin 1 → P => (s 0).castLE h) (fun _ _ => by simp [i]) _ _ (fun b p => ?_) fun s => ?_).symm
  --> b : Fin wide;  p : b ∉ Set.range fun s => Fin.castLE h (s 0)  ⊢ (ch (ZC c ω) 1 ↑b ⬝ᵥ X) ^ 2 = 0
  · simp [Fin.ext_iff] at p; /-> p : ∀ (x : Fin 1 → P), ¬↑(x 0) = ↑b -/ simp [dotProduct, e, eye, p]
  --> s : Fin 1 → P  ⊢ X s ^ 2 = (ch (ZC c ω) 1 ↑(Fin.castLE h (s 0)) ⬝ᵥ X) ^ 2
  · simp [dotProduct, e, eye, Fin.val_inj, i]
lemma shrink (hc : c < 2) (hn : n < 2) (hk : k ≤ 4 + min c n) (X : ι → Vec (k + 1)) :
    𝔼 ω, risk (16 * n + 4 * c + k) (∑ b : Wi, ∑ i, (ch (ZC c ω) (k + 1) b ⬝ᵥ X i) ^ 2) ≤ risk (16 * n + 4 * c) (∑ i, ∑ s, X i s ^ 2) := by
  induction k generalizing ι with | zero => simp [sum_comm (γ := Wi), ZC_one] | succ k ih => ?_
  --> ih : ∀ {ι : Type} [inst : Fintype ι], k ≤ 4 + min c n → ∀ (X : ι → Vec (k + 1)), 𝔼 ω, risk (16 * n + 4 * c + k) (∑ b, ∑ i, (ch (ZC c ω) (k + 1) ↑b ⬝ᵥ X i) ^ 2) ≤ risk (16 * n + 4 * c) (∑ i, ∑ s, X i s ^ 2)
  --> hk : k + 1 ≤ 4 + min c n;  X : ι → Vec (k + 1 + 1)
  --> ⊢ 𝔼 ω, risk (16 * n + 4 * c + (k + 1)) (∑ b, ∑ i, (ch (ZC c ω) (k + 1 + 1) ↑b ⬝ᵥ X i) ^ 2) ≤ …
  refine le_trans ?_ ((ih (by omega) fun (i : ι × P) s => X i.1 (Fin.snoc s i.2)).trans_eq (by rw [Fintype.sum_prod_type]; congr! 2; symm; rw [sum_snoc]; /-> x✝ : ι;  a✝ : x✝ ∈ univ  ⊢ ∑ s, ∑ a, X x✝ (Fin.snoc s a) ^ 2 = ∑ y, ∑ s, X (x✝, y).1 (Fin.snoc s (x✝, y).2) ^ 2 -/ try exact sum_comm))
  --> ⊢ … ≤ 𝔼 ω, risk (16 * n + 4 * c + k) (∑ b, ∑ i, (ch (ZC c ω) (k + 1) ↑b ⬝ᵥ fun s => X i.1 (Fin.snoc s i.2)) ^ 2)
  have m (j) (h : j < 8) : (16 * n + 4 * c + j) % 16 = 4 * c + j ∧ (16 * n + 4 * c + j) / 16 = n := by
    rw [add_assoc, Nat.mul_add_mod, Nat.mul_add_div] <;> omega
  have := m k (by omega); have := m (k + 1) (by omega)
  --> this✝ : (16 * n + 4 * c + k) % 16 = 4 * c + k ∧ (16 * n + 4 * c + k) / 16 = n
  --> this : (16 * n + 4 * c + (k + 1)) % 16 = 4 * c + (k + 1) ∧ (16 * n + 4 * c + (k + 1)) / 16 = n
  rw [← expect_update (.ofNat 6 (k + 1))]; refine expect_le_expect fun ω _ => ?_
  --> ω : Fin 6 → Blk;  x✝ : ω ∈ univ
  --> ⊢ 𝔼 a, risk (16 * n + 4 * c + (k + 1)) (∑ b, ∑ i, (ch (ZC c (Function.update ω (Fin.ofNat 6 (k + 1)) a)) (k + 1 + 1) ↑b ⬝ᵥ X i) ^ 2) ≤ …
  have := (ZZ_lap (k := k + 1) hc (by omega) (fun i a => ch (ZC c ω) (k + 1) a.1 ⬝ᵥ fun s => X i (Fin.snoc s a.2)) fun i a h => by
    --> i : ι;  a : Wi × P;  h : tall (48 + 16 * c + (k + 1)) ≤ ↑a.1
    --> ⊢ (ch (ZC c ω) (k + 1) ↑a.1 ⬝ᵥ fun s => X i (Fin.snoc s a.2)) = 0
    simp [ch, @ZC_zero c k _ hc (by omega) _ h, ← Pi.zero_def]).mix (i := 16 * n + 4 * c + k + 1) (by omega)
  --> this : 𝔼 z, min 1 (risk (16 * n + 4 * c + k + 1) (∑ b, ∑ i, (∑ a, (ch (ZC c ω) (k + 1) ↑a.1 ⬝ᵥ fun s => X i (Fin.snoc s a.2)) * ZZ c (k + 1) z ↑a.1 ↑a.2 ↑b) ^ 2)) ≤ curve (16 * n + 4 * c + k + 1) 1 (samples c (k + 1)) (∑ i, ∑ a, (ch (ZC c ω) (k + 1) ↑a.1 ⬝ᵥ fun s => X i (Fin.snoc s a.2)) ^ 2)
  refine (le_of_eq (expect_congr rfl fun z _ => ?_)).trans (this.trans_eq ?_)
  --> z : Blk;  x✝ : z ∈ univ
  --> ⊢ risk (16 * n + 4 * c + (k + 1)) (∑ b, ∑ i, (ch (ZC c (Function.update ω (Fin.ofNat 6 (k + 1)) z)) (k + 1 + 1) ↑b ⬝ᵥ X i) ^ 2) = min 1 (risk (16 * n + 4 * c + k + 1) (∑ b, ∑ i, (∑ a, (ch (ZC c ω) (k + 1) ↑a.1 ⬝ᵥ fun s => X i (Fin.snoc s a.2)) * ZZ c (k + 1) z ↑a.1 ↑a.2 ↑b) ^ 2))
  · rw [min_eq_right (risk_le (by omega)), ← add_assoc]; congr! 4
    --> x✝¹ : Wi;  a✝¹ : x✝¹ ∈ univ;  x✝ : ι;  a✝ : x✝ ∈ univ
    --> ⊢ ch … (k + 1 + 1) ↑x✝¹ ⬝ᵥ X x✝ = ∑ a, (ch (ZC c ω) (k + 1) ↑a.1 ⬝ᵥ fun s => X x✝ (Fin.snoc s a.2)) * ZZ c (k + 1) z ↑a.1 ↑a.2 ↑x✝¹
    simp only [ch.eq_2 _ _ (k + 1), @ch_congr (k + 1) (ZC c (Function.update ω (.ofNat 6 (k + 1)) z)) (ZC c ω) fun j h _ _ _ => by
      --> a✝¹ : x✝⁴ ∈ univ;  a✝ : x✝³ ∈ univ;  j : ℕ;  h : j < k + 1;  x✝¹ : P
      --> ⊢ ZC c (Function.update ω (Fin.ofNat 6 (k + 1)) z) j ↑x✝² ↑x✝¹ ↑x✝ = ZC c ω j ↑x✝² ↑x✝¹ ↑x✝
      rw [ZC, Function.update_of_ne (by simp only [ne_eq, Fin.ext_iff, Fin.val_ofNat]; omega), ZC]]
    --> ⊢ (∑ x, (kv (ch (ZC c ω) (k + 1) ↑x)) fun x_1 => ZC c … (k + 1) ↑x ↑x_1 ↑x✝¹) ⬝ᵥ X x✝ = …
    simp only [ZC.eq_1 _ _ (k + 1), if_neg k.add_one_ne_zero, dotProduct]
    --> ⊢ ∑ x, (∑ x, (kv (ch (ZC c ω) (k + 1) ↑x)) fun x_1 => ZZ c (k + 1) (Function.update ω (Fin.ofNat 6 (k + 1)) z (Fin.ofNat 6 (k + 1))) ↑x ↑x_1 ↑x✝¹) x * X x✝ x = ∑ x, (∑ x_1, ch (ZC c ω) (k + 1) (↑x.1) x_1 * X x✝ (Fin.snoc x_1 x.2)) * ZZ c (k + 1) z ↑x.1 ↑x.2 ↑x✝¹
    generalize k + 1 = l at X ⊢
    --> l : ℕ;  X : ι → Vec (l + 1)
    --> this : 𝔼 z, min 1 (risk (16 * n + 4 * c + k + 1) (∑ b, ∑ i, (∑ a, (ch (ZC c ω) l ↑a.1 ⬝ᵥ fun s => X i (Fin.snoc s a.2)) * ZZ c l z ↑a.1 ↑a.2 ↑b) ^ 2)) ≤ curve (16 * n + 4 * c + k + 1) 1 (samples c l) (∑ i, ∑ a, (ch (ZC c ω) l ↑a.1 ⬝ᵥ fun s => X i (Fin.snoc s a.2)) ^ 2)
    --> ⊢ ∑ x, (∑ x, (kv (ch (ZC c ω) l ↑x)) fun x_1 => ZZ c l (Function.update ω (Fin.ofNat 6 l) z (Fin.ofNat 6 l)) ↑x ↑x_1 ↑x✝¹) x * X x✝ x = ∑ x, (∑ x_1, ch (ZC c ω) l (↑x.1) x_1 * X x✝ (Fin.snoc x_1 x.2)) * ZZ c l z ↑x.1 ↑x.2 ↑x✝¹
    simp only [ Function.update_self, dotProduct, sum_snoc, Finset.sum_apply, kv_apply, Fin.init_snoc, Fin.snoc_last, Fintype.sum_prod_type]; /-> ⊢ ∑ x, ∑ x_1, (∑ x_2, ch (ZC c ω) l (↑x_2) x * ZZ c l z ↑x_2 ↑x_1 ↑x✝¹) * X x✝ (Fin.snoc x x_1) = ∑ x, ∑ x_1, (∑ x_2, ch (ZC c ω) l (↑x) x_2 * X x✝ (Fin.snoc x_2 x_1)) * ZZ c l z ↑x ↑x_1 ↑x✝¹ -/ sums 2 1 0
  --> ⊢ curve (16 * n + 4 * c + k + 1) 1 (samples c (k + 1)) (∑ i, ∑ a, (ch (ZC c ω) (k + 1) ↑a.1 ⬝ᵥ fun s => X i (Fin.snoc s a.2)) ^ 2) = …
  · rw [risk, if_neg (by omega), if_pos (by omega)]; congr 1
    --> ⊢ samples c (k + 1) = if (16 * n + 4 * c + k) % 16 < 4 then samples 0 ((16 * n + 4 * c + k) % 16 + 1) else samples 1 ((16 * n + 4 * c + k) % 16 - 3)
    · split <;> congr 1 <;> omega
    --> ⊢ ∑ i, … = ∑ b, …
    · simp only [Fintype.sum_prod_type]; /-> ⊢ ∑ x, ∑ x_1, ∑ x_2, (ch (ZC c ω) (k + 1) ↑x_1 ⬝ᵥ fun s => X x (Fin.snoc s x_2)) ^ 2 = ∑ x, ∑ x_1, ∑ x_2, (ch (ZC c ω) (k + 1) ↑x ⬝ᵥ fun s => X x_1 (Fin.snoc s x_2)) ^ 2 -/ exact sum_comm

lemma shrink_two (hn : n < 2) (x : Vec (n + 10)) :
    𝔼 ω : Coins, risk (16 * n + 4 * 1 + (n + 4)) (∑ y : Wi, ∑ z : Wi, (jn _ (ch (ZC 0 (ω 0)) 5 y) (ch (ZC 1 (ω 1)) (n + 5) z) ⬝ᵥ x) ^ 2) ≤ risk (16 * n) (x ⬝ᵥ x) := by
  have c : 5 + (n + 5) = n + 10 := by omega
  obtain ⟨X, rfl⟩ : ∃ X : _ → _ → ℝ, x = fun s => X (hd 5 s) (hd (n + 5) (mir Ts s)) := by
    refine ⟨fun u v => x fun k => if h : k.1 < 5 then u ⟨k, h⟩ else Ts (v ⟨k.rev, by simp; omega⟩), funext fun s => congrArg x (funext fun k => ?_)⟩
    --> s : Fin (n + 10) → P;  k : Fin (n + 10)
    --> ⊢ s k = if h : ↑k < 5 then hd 5 s ⟨↑k, h⟩ else Ts (hd (n + 5) (mir Ts s) ⟨↑k.rev, ⋯⟩)
    simp only [hd, nth, Fin.is_lt, dite_true, Fin.eta, mir, Fin.rev_rev, Ts_inv _]; /-> ⊢ s k = if h : ↑k < 5 then s k else s k -/ simp
  --> X : (Fin 5 → P) → (Fin (n + 5) → P) → ℝ
  --> ⊢ 𝔼 ω, risk (16 * n + 4 * 1 + (n + 4)) (∑ y, ∑ z, (… ⬝ᵥ fun s => X (hd 5 s) (hd (n + 5) (mir Ts s))) ^ 2) ≤ risk (16 * n) ((fun s => X (hd 5 s) (hd (n + 5) (mir Ts s))) ⬝ᵥ fun s => X (hd 5 s) (hd (n + 5) (mir Ts s)))
  rw [expect_two]
  --> ⊢ 𝔼 a, 𝔼 b, risk (16 * n + 4 * 1 + (n + 4)) (∑ y, ∑ z, (((jn (n + 10)) (ch (ZC 0 (![a, b] 0)) 5 ↑y)) (ch (ZC 1 (![a, b] 1)) (n + 5) ↑z) ⬝ᵥ …) ^ 2) ≤ …
  refine le_trans (expect_le_expect fun ω _ => ?_) ((shrink (k := 4) two_pos hn (by simp) fun v u => X u v).trans_eq (by rw [sum_comm, ← sum_join c]; simp only [sq]; /-> ⊢ risk (16 * n + 4 * 0) (∑ x, X (hd 5 x) (hd (n + 5) (mir Ts x)) * X (hd 5 x) (hd (n + 5) (mir Ts x))) = … -/ rfl))
  --> ω : Fin 6 → Blk;  x✝ : ω ∈ univ
  --> ⊢ 𝔼 b, risk (16 * n + 4 * 1 + (n + 4)) (∑ y, ∑ z, (((jn (n + 10)) (ch (ZC 0 (![ω, b] 0)) 5 ↑y)) (ch (ZC 1 (![ω, b] 1)) (n + 5) ↑z) ⬝ᵥ …) ^ 2) ≤ risk (16 * n + 4 * 0 + 4) (∑ b, ∑ i, (ch (ZC 0 ω) (4 + 1) ↑b ⬝ᵥ fun u => X u i) ^ 2)
  refine le_trans (expect_congr rfl fun z _ => ?_).le (shrink (k := n + 4) one_lt_two hn (by omega) fun (y : Wi) v => ch (ZC 0 ω) 5 y ⬝ᵥ (X · v))
  --> z : Fin 6 → Blk;  x✝ : z ∈ univ
  --> ⊢ risk (16 * n + 4 * 1 + (n + 4)) (∑ y, ∑ z_1, (((jn (n + 10)) (ch (ZC 0 (![ω, z] 0)) 5 ↑y)) (ch (ZC 1 (![ω, z] 1)) (n + 5) ↑z_1) ⬝ᵥ …) ^ 2) = risk (16 * n + 4 * 1 + (n + 4)) (∑ b, ∑ i, (ch (ZC 1 z) (n + 4 + 1) ↑b ⬝ᵥ fun v => ch (ZC 0 ω) 5 ↑i ⬝ᵥ fun x => X x v) ^ 2)
  rw [sum_comm]; congr! 4; simp only [dotProduct, Finset.mul_sum, cons_val_zero, cons_val_one, jn_apply]; rw [sum_comm, ← sum_join c]; /-> x✝¹ : Wi;  a✝¹ : x✝¹ ∈ univ;  x✝ : Wi;  a✝ : x✝ ∈ univ  ⊢ ∑ i, ch (ZC 0 ω) 5 (↑x✝) (hd 5 i) * ch (ZC 1 z) (n + 5) (↑x✝¹) (hd (n + 5) (mir Ts i)) * X (hd 5 i) (hd (n + 5) (mir Ts i)) = ∑ s, ch (ZC 1 z) (n + 4 + 1) (↑x✝¹) (hd (n + 5) (mir Ts s)) * (ch (ZC 0 ω) 5 (↑x✝) (hd 5 s) * X (hd 5 s) (hd (n + 5) (mir Ts s))) -/ sums 0

lemma zeta_eq (e h i b) (p : h = 0 ∨ i < 8) : zeta e h i b = ∑ r : Fin 2080, xi (roll e (r + 2080 * (h + 2 * (i + 32 * b)))) := by
  have this (n o) : ∑ r : Fin n, xi (roll e (r + o)) = 2 * (∑ r ∈ range n, pop63 (Chance.randint e (r + o) 9223372036854775808) : ℕ) - n * 63 := by
    unfold xi; generalize pop63 = f; /-> f : ℕ → ℕ  ⊢ ∑ r, (2 * ↑(f ↑(roll e (↑r + o))) - 63) = 2 * ↑(∑ r ∈ range n, f …) - ↑n * 63 -/ simp [roll, sum_range, Finset.mul_sum]
  rw [this, zeta, zz, if_pos p, sub_right_inj]; /-> ⊢ 131040 = ↑2080 * 63 -/ norm_num
lemma probe_ex [Oracle] (hn : n < 216) {t} (ht : t < 2) (hk : k < 3) (hd : duty k n t ≠ 0) (h : Numerics.bound n t < NN (if t = 0 then node n else fault n)) :
    Ex (fun e => if probe e n t ≤ tol n t then 1 else 0) 0.0000000001 := by
  obtain ⟨a, b, c⟩ := (f_lay F.out n hn).2.2.2 t ht
  --> a : 0 ≤ bound n t;  b : 0 ≤ tilt n t
  --> c : Real.exp (tilt n t * tol n t / 2) * (if t = 0 then decay 2080 (tilt n t * bound n t ^ 2) else curve 32 2080 1 (tilt n t * bound n t ^ 2)) ^ (32 - 24 * t) ≤ 1e-10
  have u := unif_randint (2 ^ 63) (by simp) (e := fun a : ((Fin (32 - 24 * t) × Fin 2) × Wi) × Fin 2080 => a.2 + 2080 * (a.1.1.2 + 2 * (a.1.1.1 + 32 * a.1.2)))
    fun a b => by simp only [Prod.ext_iff, digit_eq]; rintro ⟨p, q, r⟩; /-> a b : ((Fin (32 - 24 * t) × Fin 2) × Wi) × Fin 2080;  p : a.2 = b.2;  q : a.1.1.2 = b.1.1.2;  r : ↑a.1.1.1 + 32 * ↑a.1.2 = ↑b.1.1.1 + 32 * ↑b.1.2  ⊢ ((a.1.1.1 = b.1.1.1 ∧ a.1.1.2 = b.1.1.2) ∧ a.1.2 = b.1.2) ∧ a.2 = b.2 -/ exact ⟨⟨⟨Fin.ext (by omega), q⟩, Fin.ext (by omega)⟩, p⟩
  --> u : Unif fun d i => ⟨Chance.randint d (↑i.2 + 2080 * (↑i.1.1.2 + 2 * (↑i.1.1.1 + 32 * ↑i.1.2))) (2 ^ 63), ⋯⟩
  replace u := ((u.comp fair_curry).comp fair_curry).comp fair_curry
  --> u : Unif fun d => Function.curry (Function.curry (Function.curry fun i => …))
  obtain ⟨ξ, r, z⟩ : ∃ ξ, Rad ξ (63 * 2080) ∧ ∀ e h i b, h = 0 ∨ i < 8 → zeta e h i b = ξ fun r : Fin 2080 => roll e (r + 2080 * (h + 2 * (i + 32 * b))) :=
    ⟨_, rad_xi.sum 2080, zeta_eq⟩
  suffices ∃ V f, Lap V f ∧ (∀ e, probe e n t = ∑ i : Fin (32 - 24 * t), V fun (h : Fin 2) (b : Wi) (r : Fin 2080) => roll e (r + 2080 * (h + 2 * (i + 32 * b)))) ∧
      (tilt n t * tol n t / 2).exp * f (tilt n t) ^ (32 - 24 * t) ≤ 0.0000000001 by
    --> this : ∃ V f, Lap V f ∧ (∀ (e : Chance.Draw), probe e n t = ∑ i, V fun h b r => roll e (↑r + 2080 * (↑h + 2 * (↑i + 32 * ↑b)))) ∧ Real.exp (tilt n t * tol n t / 2) * f (tilt n t) ^ (32 - 24 * t) ≤ 1e-10
    obtain ⟨V, f, p, q, s⟩ := this
    --> V : (Fin 2 → Wi → Fin 2080 → Wd) → ℝ;  f : ℝ → ℝ;  p : Lap V f
    --> q : ∀ (e : Chance.Draw), probe e n t = ∑ i, V fun h b r => roll e (↑r + 2080 * (↑h + 2 * (↑i + 32 * ↑b)))
    --> s : Real.exp (tilt n t * tol n t / 2) * f (tilt n t) ^ (32 - 24 * t) ≤ 1e-10
    simp only [q]; /-> ⊢ Ex (fun e => if (∑ i, V fun h b r => roll e (↑r + 2080 * (↑h + 2 * (↑i + 32 * ↑b)))) ≤ tol n t then 1 else 0) 1e-10 -/ exact (u.ex (fun z => if ∑ i, V (z i) ≤ tol n t then 1 else 0) fun _ => by positivity).le (((p.pow _).tail b _).trans s)
  clear u; replace h := pow_le_pow_left₀ a h.le 2; rw [NN_sq] at h
  --> h : bound n t ^ 2 ≤ ∑ x, ∑ s, ∑ b, (if t = 0 then node n else fault n) ↑x ↑s ↑b ^ 2
  have l (X : Wi × P → Wi → ℝ) (h : Numerics.bound n t ^ 2 ≤ ∑ a, ∑ b, X a b ^ 2) : Lap _ fun τ => decay 2080 (τ * Numerics.bound n t ^ 2) :=
    ⟨(r.lap X).1, fun τ p => ((r.lap X).2 τ p).trans (by dsimp only [decay]; /-> X : Wi × P → Wi → ℝ;  h : bound n t ^ 2 ≤ ∑ a, ∑ b, X a b ^ 2;  τ : ℝ;  p : 0 ≤ τ  ⊢ 1 / √(1 + ↑(63 * 2080) * min (τ * ∑ i, ∑ b, X i b ^ 2) 5e-2) + 1e-4 ≤ 1 / √(1 + ↑(63 * 2080) * min (τ * bound n t ^ 2) 5e-2) + 1e-4 -/ gcongr)⟩
  --> l : ∀ (X : Wi × P → Wi → ℝ), bound n t ^ 2 ≤ ∑ a, ∑ b, X a b ^ 2 → Lap (fun z => ∑ i, (∑ b, X i b * ξ (z b)) ^ 2) fun τ => decay 2080 (τ * bound n t ^ 2)
  interval_cases t
  --> ht : 0 < 2;  hd : duty k n 0 ≠ 0;  a : 0 ≤ bound n 0;  b : 0 ≤ tilt n 0
  --> c : Real.exp (tilt n 0 * tol n 0 / 2) * (if 0 = 0 then decay 2080 (tilt n 0 * bound n 0 ^ 2) else curve 32 2080 1 (tilt n 0 * bound n 0 ^ 2)) ^ (32 - 24 * 0) ≤ 1e-10
  --> h : bound n 0 ^ 2 ≤ ∑ x, ∑ s, ∑ b, (if 0 = 0 then node n else fault n) ↑x ↑s ↑b ^ 2
  --> l : ∀ (X : Wi × P → Wi → ℝ), bound n 0 ^ 2 ≤ ∑ a, ∑ b, X a b ^ 2 → Lap … fun τ => decay 2080 (τ * bound n 0 ^ 2)
  --> ⊢ ∃ V f, Lap V f ∧ (∀ (e : Chance.Draw), probe e n 0 = …) ∧ Real.exp (tilt n 0 * tol n 0 / 2) * f (tilt n 0) ^ (32 - 24 * 0) ≤ 1e-10
  · have l := l (fun a b => node n a.1 a.2 b) (by rwa [Fintype.sum_prod_type])
    --> l : Lap (fun z => ∑ i, (∑ b, node n ↑i.1 ↑i.2 ↑b * ξ (z b)) ^ 2) fun τ => decay 2080 (τ * bound n 0 ^ 2)
    exact ⟨_, _, ⟨fun z => l.1 (z 0), fun τ p => le_trans (by simp [expect_two]) (l.2 τ p)⟩, fun e => by simp [probe_zero hn, z], c⟩
  --> ht : 1 < 2;  hd : duty k n 1 ≠ 0;  a : 0 ≤ bound n 1;  b : 0 ≤ tilt n 1
  --> c : Real.exp (tilt n 1 * tol n 1 / 2) * (if 1 = 0 then decay 2080 (tilt n 1 * bound n 1 ^ 2) else curve 32 2080 1 (tilt n 1 * bound n 1 ^ 2)) ^ (32 - 24 * 1) ≤ 1e-10
  --> h : bound n 1 ^ 2 ≤ ∑ x, ∑ s, ∑ b, (if 1 = 0 then node n else fault n) ↑x ↑s ↑b ^ 2
  --> l : ∀ (X : Wi × P → Wi → ℝ), bound n 1 ^ 2 ≤ ∑ a, ∑ b, X a b ^ 2 → Lap … fun τ => decay 2080 (τ * bound n 1 ^ 2)
  --> ⊢ ∃ V f, Lap V f ∧ (∀ (e : Chance.Draw), probe e n 1 = …) ∧ Real.exp (tilt n 1 * tol n 1 / 2) * f (tilt n 1) ^ (32 - 24 * 1) ≤ 1e-10
  obtain ⟨-, -, p, q, -⟩ := (f_duty F.out k hk n hn).resolve_left hd
  --> p : stem n < n;  q : gate_of n < n
  have l := l (fun a x => fault n x a.2 a.1) (h.trans_eq (by rw [Fintype.sum_prod_type, if_neg one_ne_zero]; /-> ⊢ ∑ x, ∑ s, ∑ b, fault n ↑x ↑s ↑b ^ 2 = ∑ x, ∑ y, ∑ b, fault n ↑b ↑(x, y).2 ↑(x, y).1 ^ 2 -/ sums 2 1))
  --> l : Lap (fun z => ∑ i, (∑ b, fault n ↑b ↑i.2 ↑i.1 * ξ (z b)) ^ 2) fun τ => decay 2080 (τ * bound n 1 ^ 2)
  have m (z : Wi → _) := r.lap fun (s : P) (b : Wi) => ∑ x : Wi, fault n x s b * ξ (z x)
  --> m : ∀ (z : Wi → Fin 2080 → Wd), Lap (fun z_1 => ∑ i, (∑ b, (∑ x, fault n ↑x ↑i ↑b * ξ (z x)) * ξ (z_1 b)) ^ 2) fun t => decay 2080 (t * ∑ i, ∑ b, (∑ x, fault n ↑x ↑i ↑b * ξ (z x)) ^ 2)
  refine ⟨_, fun τ => curve 32 2080 1 (τ * _), ⟨fun z => (m (z 1)).1 (z 0), fun τ p => ?_⟩, fun e => by simp [probe_one hn p q, z], c⟩
  --> τ : ℝ;  p : 0 ≤ τ
  --> ⊢ 𝔼 z, Real.exp (-(τ * (fun z_1 => ∑ i, (∑ b, (∑ x, fault n ↑x ↑i ↑b * ξ (z 1 x)) * ξ (z_1 b)) ^ 2) (z 0)) / 2) ≤ (fun τ => curve 32 2080 1 (τ * bound n 1 ^ 2)) τ
  rw [expect_two, expect_comm]
  --> ⊢ 𝔼 j, 𝔼 i, Real.exp (-(τ * (fun z => ∑ i_1, (∑ b, (∑ x, fault n ↑x ↑i_1 ↑b * ξ (![i, j] 1 x)) * ξ (z b)) ^ 2) (![i, j] 0)) / 2) ≤ …
  refine le_trans (expect_le_expect fun z _ => le_min ?_ (((m z).2 τ p).trans ?_))
    (Lap.mix ⟨fun z => mul_nonneg p (l.1 z), fun σ q => by simpa only [mul_assoc, pow_one] using l.2 _ (mul_nonneg q p)⟩ (.inl rfl))
  --> z : Wi → Fin 2080 → Wd;  x✝ : z ∈ univ
  --> ⊢ 𝔼 i, Real.exp (-(τ * (fun z_1 => ∑ i_1, (∑ b, (∑ x, fault n ↑x ↑i_1 ↑b * ξ (![i, z] 1 x)) * ξ (z_1 b)) ^ 2) (![i, z] 0)) / 2) ≤ 1
  · exact expect_le univ_nonempty fun _ _ => Real.exp_le_one_iff.2 (by rw [neg_div, neg_nonpos]; /-> x✝ : x✝¹ ∈ univ  ⊢ 0 ≤ τ * (fun z_1 => ∑ i, (∑ b, (∑ x, fault n ↑x ↑i ↑b * ξ (![x✝¹, z] 1 x)) * ξ (z_1 b)) ^ 2) (![x✝¹, z] 0) / 2 -/ positivity)
  --> z : Wi → Fin 2080 → Wd;  x✝ : z ∈ univ
  --> ⊢ (fun t => decay 2080 (t * ∑ i, ∑ b, (∑ x, fault n ↑x ↑i ↑b * ξ (z x)) ^ 2)) τ ≤ risk 32 (τ * ∑ i, (∑ b, fault n ↑b ↑i.2 ↑i.1 * ξ (z b)) ^ 2)
  · rw [Fintype.sum_prod_type_right, risk, if_pos rfl]

open Lean Meta in
/-- The definition of `job`, cut after its table `store`. -/
elab "job_part " n:num : term => do lambdaLetTelescope (← getConstInfo ``job).value! fun xs b => do
  let i := (← xs.mapM (·.fvarId!.getUserName)).idxOf `store
  let z := mkApp (.const ``noise []) xs[1]!
  if n.getNat = 0 then withLocalDeclD `z (← inferType z) fun y => do
    mkLambdaFVars #[xs[0]!, y] ((← mkLetFVars (generalizeNondepLet := false) (xs.extract 3 (i + 1)) xs[i]!).replace fun e => if e == z then some y else none)
  else
  withLocalDeclD `s (← inferType xs[i]!) fun s => do mkLambdaFVars (generalizeNondepLet := false) ((xs.take 3).push s) ((← mkLetFVars (generalizeNondepLet := false) (xs.drop (i + 1)) b).replaceFVar xs[i]! s)
/-- Reflexivity, checked only by the kernel. -/
elab "kernel_rfl" : tactic => Lean.Elab.Tactic.liftMetaFinishingTactic fun g => do g.assign (← Lean.Meta.mkEqRefl (← g.getType').appArg!)
def jobStore : ℕ → (ℕ → ℕ → ℕ → ℕ → ℕ → ℕ) → ℕ → ℕ := job_part 0
def jobRest : ℕ → Chance.Draw → Chance.Draw → (ℕ → ℕ) → ℝ := job_part 1
lemma job_cut (k d e) : job k d e = jobRest k d e (jobStore k (noise d)) := by kernel_rfl
lemma job_rest (k d e s) : jobRest k d e s = @verdict ⟨s⟩ d e k := by kernel_rfl
lemma job_eq (k d) : ∃ O, ∀ e, job k d e = @verdict O d e k := ⟨_, fun _ => (job_cut ..).trans (job_rest ..)⟩

lemma noise_eq (d c k y x s) : noise d c k y x s = pop63 (coinsOf d (.ofNat _ c) (.ofNat _ k) (.ofNat _ y) (.ofNat _ x, .ofNat _ s)) := by
  simp only [noise, coinsOf, roll, Fin.val_ofNat, Nat.reducePow]

lemma job_congr {d d' e} (h : coinsOf d' = coinsOf d) : job k d' e = job k d e := by
  rw [job_cut, job_cut, job_rest, job_rest]; delta verdict sampled; rw [show noise d = noise d' by ext; /-> ⊢ noise d x✝⁴ x✝³ x✝² x✝¹ x✝ = noise d' x✝⁴ x✝³ x✝² x✝¹ x✝ -/ simp only [noise_eq, h]]
lemma verdict_mem [Oracle] (hk : k < 3) (d e) : 0 ≤ verdict d e k ∧ verdict d e k ≤ 1 := by
  have this (w) (h : w < 6) : 0 ≤ prize w ∧ prize w ≤ 1 := by
    simp only [prize]; split_ifs; simp; simp; /-> h✝ : ¬w < 4  ⊢ 0 ≤ risk (17 * w - 60) ((result w + err (183 + 3 * w) + err (196 + w)) ^ 2) ∧ risk (17 * w - 60) ((result w + err (183 + 3 * w) + err (196 + w)) ^ 2) ≤ 1 -/ interval_cases w <;> first | omega | simp [risk, Real.exp_nonneg]
  rw [verdict]; /-> ⊢ (0 ≤ if (∀ a < 6, ∀ b < 6, ∀ c < 6, checked e k (36 * a + 6 * b + c) = 1) ∧ (k ≠ 2 ∨ ∀ c < 2, ∀ j < 5 + c, sampled d c j = 1) then min (prize (2 * k)) (prize (2 * k + 1)) else 0) ∧ (if (∀ a < 6, ∀ b < 6, ∀ c < 6, checked e k (36 * a + 6 * b + c) = 1) ∧ (k ≠ 2 ∨ ∀ c < 2, ∀ j < 5 + c, sampled d c j = 1) then min (prize (2 * k)) (prize (2 * k + 1)) else 0) ≤ 1 -/ split <;> simp [this (2 * k) (by omega), this (2 * k + 1) (by omega)]
lemma min_prize [Oracle] (hn : n < 2) : min (prize (2 * k)) (prize (2 * k + 1)) ≤ prize (2 * k + n) := by interval_cases n <;> simp
lemma luck' (hk : k < 3) (hg : ∀ (_ : Oracle) n, n < 32 ∧ k ≠ 0 → duty 0 n 0 ≠ 0 → NN (node n) ≤ Numerics.bound n 0) (φ : Coins → ℝ) (h0 : ∀ a, 0 ≤ φ a) (h : ∀ d (_ : Oracle) e, Claims k → verdict d e k ≤ φ (coinsOf d)) : Ex (fun d => job k d (Chance.part d 0)) (𝔼 a, φ a + 0.0000000001) := by
  classical
  refine (Ex.bind (f := fun a e => if h : ∃ d, coinsOf d = a then job k h.choose e else 0) (b := (φ · + 0.0000000001)) 0 unif_coins.1 (fun _ _ => rfl) (fun a => ?_)
    ((unif_coins.ex φ h0).add (by norm_num))).mono (fun d => have p : ∃ e, coinsOf e = coinsOf d := ⟨d, rfl⟩; ((dif_pos p).trans (job_congr p.choose_spec)).ge) le_rfl
  --> a : Coins  ⊢ Ex (fun e => if h : ∃ d, coinsOf d = a then job k h.choose e else 0) (φ a + 1e-10)
  by_cases p : ∃ d, coinsOf d = a; swap
  --> p : ¬∃ d, coinsOf d = a
  · exact (Ex.const (h0 a)).mono (fun _ => by simp [not_exists.1 p, h0]) (by norm_num)
  --> p : ∃ d, coinsOf d = a
  obtain ⟨d, rfl⟩ := id p; obtain ⟨O, q⟩ := job_eq k d
  --> d : Chance.Draw;  p : ∃ d_1, coinsOf d_1 = coinsOf d;  O : Oracle
  --> q : ∀ (e : Chance.Draw), job k d e = verdict d e k
  --> ⊢ Ex (fun e => if h : ∃ d_1, coinsOf d_1 = coinsOf d then job k h.choose e else 0) (φ (coinsOf d) + 1e-10)
  simp only [dif_pos p, job_congr p.choose_spec, q]; by_cases c : Claims k
  --> c : Claims k  ⊢ Ex (fun e => verdict d e k) (φ (coinsOf d) + 1e-10)
  · exact (Ex.const (h0 (coinsOf d))).mono (fun e => h d O e c) (by norm_num)
  --> c : ¬Claims k  ⊢ Ex (fun e => verdict d e k) (φ (coinsOf d) + 1e-10)
  unfold Claims at c; push Not at c; obtain ⟨n, hn, t, ht, a, b⟩ := c
  --> n : ℕ;  hn : n < 216;  t : ℕ;  ht : t < 2;  a : duty k n t ≠ 0
  --> b : bound n t < NN (if t = 0 then node n else fault n)
  refine (probe_ex hn ht hk a b).mono (fun e => ?_) (by simp [h0])
  --> e : Chance.Draw  ⊢ verdict d e k ≤ if probe e n t ≤ tol n t then 1 else 0
  have v := (verdict_mem hk d e).2; revert v; rw [verdict]
  --> ⊢ (if (∀ a < 6, ∀ b < 6, ∀ c < 6, checked e k (36 * a + 6 * b + c) = 1) ∧ (k ≠ 2 ∨ ∀ c < 2, ∀ j < 5 + c, sampled d c j = 1) then min (prize (2 * k)) (prize (2 * k + 1)) else 0) ≤ 1 → (if (∀ a < 6, ∀ b < 6, ∀ c < 6, checked e k (36 * a + 6 * b + c) = 1) ∧ (k ≠ 2 ∨ ∀ c < 2, ∀ j < 5 + c, sampled d c j = 1) then min (prize (2 * k)) (prize (2 * k + 1)) else 0) ≤ …
  split <;> rename_i w <;> intro v; swap; /-> w : ¬((∀ a < 6, ∀ b < 6, ∀ c < 6, checked e k (36 * a + 6 * b + c) = 1) ∧ (k ≠ 2 ∨ ∀ c < 2, ∀ j < 5 + c, sampled d c j = 1));  v : 0 ≤ 1  ⊢ 0 ≤ if probe e n t ≤ tol n t then 1 else 0 -/ positivity
  --> w : (∀ a < 6, ∀ b < 6, ∀ c < 6, checked e k (36 * a + 6 * b + c) = 1) ∧ (k ≠ 2 ∨ ∀ c < 2, ∀ j < 5 + c, sampled d c j = 1)
  --> v : min (prize (2 * k)) (prize (2 * k + 1)) ≤ 1
  --> ⊢ min (prize (2 * k)) (prize (2 * k + 1)) ≤ if probe e n t ≤ tol n t then 1 else 0
  have := w.1 (n / 36) (by omega) (n / 6 % 6) (by omega) (n % 6) (by omega)
  --> this : checked e k (36 * (n / 36) + 6 * (n / 6 % 6) + n % 6) = 1
  rw [show 36 * (n / 36) + 6 * (n / 6 % 6) + n % 6 = n by omega] at this
  --> this : checked e k n = 1
  rwa [if_pos (((Ne.ite_eq_left_iff one_ne_zero).1 this t ht).resolve_left (not_or.2 ⟨a, fun c => ?_⟩))]
  --> c : n < 32 ∧ k ≠ 0  ⊢ False
  obtain ⟨u, v⟩ := f_shared F.out k hk n c.1
  --> u : duty k n 1 = 0;  v : duty k n 0 = duty 0 n 0
  interval_cases t; /-> ht : 0 < 2;  a : duty k n 0 ≠ 0;  b : bound n 0 < NN (if 0 = 0 then node n else fault n) -/ exacts [b.not_ge (hg O n c (v ▸ a)), a u]

lemma gates_ok (_ : Oracle) (n) (a : n < 32 ∧ k ≠ 0) (b : duty 0 n 0 ≠ 0) : NN (node n) ≤ Numerics.bound n 0 := by
  by_contra h
  --> h : ¬NN (node n) ≤ bound n 0  ⊢ False
  refine absurd ((luck' three_pos (by simp) (fun _ => 0) (by simp) fun d O e c => (h ?_).elim).absurd fun _ p => t_job p 0 two_pos) (by norm_num)
  --> d : Chance.Draw;  O : Oracle;  e : Chance.Draw;  c : Claims 0  ⊢ NN (node n) ≤ bound n 0
  simpa [node_gate, a.1] using c n (by omega) 0 two_pos b

lemma ZN_eq [Oracle] (hc : c < 2) (hk : k ≤ 5 + c) {d} (h : ∀ j < 5 + c, sampled d c j = 1) (b : Wi) : ch (ZN c) k b = ch (ZC c (coinsOf d (.ofNat _ c))) k b := by
  refine ch_congr (fun j hj x s b => ?_) b
  --> j : ℕ;  hj : j < k;  x : Wi;  s : P  ⊢ ZN c j ↑x ↑s ↑b = ZC c (coinsOf d (Fin.ofNat 2 c)) j ↑x ↑s ↑b
  replace h := (Ne.ite_eq_left_iff one_ne_zero).1 (h j (by omega)) x
  --> h : ↑x < tall (48 + 16 * c + j) → ∀ s < 34, ∀ y < samples c j, if j = 0 then entry (48 + 16 * c) (↑x) s y = eye (↑x) 0 * eye s y else limb 0 (Oracle.store (addr (48 + 16 * c + j) (↑x) s 0 + y)) + 63 = 536870912 + 2 * noise d c j y (↑x) s
  rw [ZN, node_eq (by omega), ZC]
  --> ⊢ entry (48 + 16 * c + j) ↑x ↑s ↑b = (if j = 0 then fun x s b => eye x 0 * eye s b else ZZ c j (coinsOf d (Fin.ofNat 2 c) (Fin.ofNat 6 j))) ↑x ↑s ↑b
  by_cases z : j = 0
  --> z : j = 0
  · subst j; by_cases p : x < tall (48 + 16 * c)
    --> hj : 0 < k
    --> h : ↑x < tall (48 + 16 * c + 0) → ∀ s < 34, ∀ y < samples c 0, if 0 = 0 then … else limb 0 (Oracle.store (addr (48 + 16 * c + 0) (↑x) s 0 + y)) + 63 = 536870912 + 2 * noise d c 0 y (↑x) s
    --> p : ↑x < tall (48 + 16 * c)
    --> ⊢ entry (48 + 16 * c + 0) ↑x ↑s ↑b = (if 0 = 0 then fun x s b => eye x 0 * eye s b else ZZ c 0 (coinsOf d (Fin.ofNat 2 c) (Fin.ofNat 6 0))) ↑x ↑s ↑b
    · simpa using h p s s.2 b ((f_sketch F.out c hc).2.2.1.symm ▸ b.2)
    --> hj : 0 < k
    --> h : ↑x < tall (48 + 16 * c + 0) → ∀ s < 34, ∀ y < samples c 0, if 0 = 0 then … else limb 0 (Oracle.store (addr (48 + 16 * c + 0) (↑x) s 0 + y)) + 63 = 536870912 + 2 * noise d c 0 y (↑x) s
    --> p : ¬↑x < tall (48 + 16 * c)
    --> ⊢ entry (48 + 16 * c + 0) ↑x ↑s ↑b = (if 0 = 0 then fun x s b => eye x 0 * eye s b else ZZ c 0 (coinsOf d (Fin.ofNat 2 c) (Fin.ofNat 6 0))) ↑x ↑s ↑b
    · simp [entry, p, eye, show x.1 ≠ 0 by simp only [tall] at p; /-> p : ¬↑x < min wide (4 * (height (48 + 16 * c) + 1)) -/ omega]
  --> z : ¬j = 0
  obtain ⟨-, p, q, -⟩ := (f_zlay F.out c hc j (by omega)).resolve_left z
  --> p : ∀ x < wide, lay (48 + 16 * c + j) 3 x = 1 ∧ lay (48 + 16 * c + j) 4 x = x ∧ lay (48 + 16 * c + j) 6 x = 0 ∧ scale (48 + 16 * c + j) x 0 = 1
  --> q : ∀ i < 16, seg (48 + 16 * c + j) i 0 = samples c j * i ∧ 6 * seg (48 + 16 * c + j) i 1 = samples c j
  simp only [if_neg z] at h ⊢
  --> h : ↑x < tall (48 + 16 * c + j) → ∀ s < 34, ∀ y < samples c j, …
  --> ⊢ entry (48 + 16 * c + j) ↑x ↑s ↑b = ZZ c j (coinsOf d (Fin.ofNat 2 c) (Fin.ofNat 6 j)) ↑x ↑s ↑b
  simp only [entry, q (sector (48 + 16 * c + j) x s) (Nat.mod_lt _ (by simp)), p _ (Fin.is_lt _), sum_range_one, ZC, ZZ, xi, ← noise_eq]
  split <;> rename_i e
  --> e : ↑x < tall (48 + 16 * c + j) ∧ samples c j * sector (48 + 16 * c + j) ↑x ↑s ≤ ↑b ∧ ↑b < samples c j * sector (48 + 16 * c + j) ↑x ↑s + samples c j
  --> ⊢ 1 * (↑(pow2 0) * (↑(limb 0 (Numerics.word (48 + 16 * c + j) (addr (48 + 16 * c + j) (↑x) (↑s) 0 + (↑b - samples c j * sector (48 + 16 * c + j) ↑x ↑s)))) - 536870912)) = ∑ x_1 ∈ range (samples c j), if ↑x < tall (48 + 16 * c + j) ∧ ↑b = x_1 + samples c j * sector (48 + 16 * c + j) ↑x ↑s then 2 * ↑(noise d c j x_1 ↑x ↑s) - 63 else 0
  · obtain ⟨y, hy⟩ := exists_add_of_le e.2.1
    --> y : ℕ;  hy : ↑b = samples c j * sector (48 + 16 * c + j) ↑x ↑s + y
    have := h e.1 s s.2 y (by omega); rify at this
    --> this : ↑(limb 0 (Oracle.store (addr (48 + 16 * c + j) (↑x) (↑s) 0 + y))) + 63 = 536870912 + 2 * ↑(noise d c j y ↑x ↑s)
    rw [sum_eq_single_of_mem y (mem_range.2 (by omega)) fun _ _ _ => if_neg (by omega), if_pos (by omega), Numerics.word, fixed,
      if_neg (by rw [if_neg (by omega)]; simp), hy, Nat.add_sub_cancel_left, pow2]
    --> ⊢ 1 * (↑(2 ^ 0) * (↑(limb 0 (Oracle.store (addr (48 + 16 * c + j) (↑x) (↑s) 0 + y))) - 536870912)) = 2 * ↑(noise d c j y ↑x ↑s) - 63
    push_cast; /-> ⊢ 1 * (1 * …) = 2 * ↑(noise d c j y ↑x ↑s) - 63 -/ linarith
  --> e : ¬(↑x < tall (48 + 16 * c + j) ∧ samples c j * sector (48 + 16 * c + j) ↑x ↑s ≤ ↑b ∧ ↑b < samples c j * sector (48 + 16 * c + j) ↑x ↑s + samples c j)
  --> ⊢ 0 = ∑ x_1 ∈ range (samples c j), if ↑x < tall (48 + 16 * c + j) ∧ ↑b = x_1 + samples c j * sector (48 + 16 * c + j) ↑x ↑s then 2 * ↑(noise d c j x_1 ↑x ↑s) - 63 else 0
  · exact (sum_eq_zero fun y hy => if_neg (by rw [mem_range] at hy; omega)).symm

lemma resid_le (hn : n < 2) : nW (HH _ *ᵥ psi 1 n - psi 1 n) ≤ target (4 + n) 0 := by
  trans resid n ⬝ᵥ resid n
  --> ⊢ nW (HH (n + 10) *ᵥ psi 1 n - psi 1 n) ≤ resid n ⬝ᵥ resid n
  · grw [nW, ← qf_Rv e_TB, mulVec_sub, HH_eq, vec_tail (mul_tail Rv_Rv _), one_mul, (d_gGg.pow _).le, resid, dot_tr, tp_tr, vec_tail (tp_mul ..), mgg_eq, qf]
  --> ⊢ resid n ⬝ᵥ resid n ≤ target (4 + n) 0
  obtain ⟨-, -, -, a, b, o, -⟩ := f_sketch F.out n hn
  --> a : 0 ≤ target (4 + n) 0;  b : risk (16 * n) (target (4 + n) 0) + 1e-10 ≤ odds;  o : 0 < odds
  by_contra! h
  --> h : target (4 + n) 0 < resid n ⬝ᵥ resid n  ⊢ False
  have e (w) : 0 ≤ risk (16 * n + 4 * 1 + (n + 4)) w := by interval_cases n <;> simp [risk, Real.exp_nonneg]
  suffices Ex (fun d => job 2 d (Chance.part d 0)) odds from
    absurd ((Ex.prod (range reps) (fun _ d => by obtain ⟨O, q⟩ := job_eq 2 d; exact q _ ▸ (verdict_mem (by simp) _ _).1) fun _ _ => this).markov
      (by positivity) (fun _ => t_bet) (f_lucky F.out)) (by norm_num)
  --> ⊢ Ex (fun d => job 2 d (Chance.part d 0)) odds
  refine (luck' (by simp) gates_ok _ (fun _ => e _) fun d O z c => ?_).le ((add_le_add ((shrink_two hn (resid n)).trans (risk_anti (by omega) a h.le)) le_rfl).trans b)
  --> d : Chance.Draw;  O : Oracle;  z : Chance.Draw;  c : Claims 2
  --> ⊢ verdict d z 2 ≤ risk (16 * n + 4 * 1 + (n + 4)) (∑ y, ∑ z, (((jn (n + 10)) (ch (ZC 0 (coinsOf d 0)) 5 ↑y)) (ch (ZC 1 (coinsOf d 1)) (n + 5) ↑z) ⬝ᵥ resid n) ^ 2)
  rw [verdict]; split <;> rename_i q; swap; /-> q : ¬((∀ a < 6, ∀ b < 6, ∀ c < 6, checked z 2 (36 * a + 6 * b + c) = 1) ∧ (2 ≠ 2 ∨ ∀ c < 2, ∀ j < 5 + c, sampled d c j = 1))  ⊢ 0 ≤ risk (16 * n + 4 * 1 + (n + 4)) (∑ y, ∑ z, (((jn (n + 10)) (ch (ZC 0 (coinsOf d 0)) 5 ↑y)) (ch (ZC 1 (coinsOf d 1)) (n + 5) ↑z) ⬝ᵥ resid n) ^ 2) -/ exact e _
  --> q : (∀ a < 6, ∀ b < 6, ∀ c < 6, checked z 2 (36 * a + 6 * b + c) = 1) ∧ (2 ≠ 2 ∨ ∀ c < 2, ∀ j < 5 + c, sampled d c j = 1)
  --> ⊢ min (prize (2 * 2)) (prize (2 * 2 + 1)) ≤ …
  replace q := q.2.resolve_left (by simp)
  --> q : ∀ c < 2, ∀ j < 5 + c, sampled d c j = 1
  have := sketch_near hn c
  --> this : ∑ y, ∑ z, (((jn (n + 10)) (ch (ZN 0) 5 ↑y)) (ch (ZN 1) (n + 5) ↑z) ⬝ᵥ resid n) ^ 2 ≤ (result (4 + n) + err (195 + 3 * n) + err (200 + n)) ^ 2
  simp only [ZN_eq (k := 5) two_pos le_rfl (q 0 two_pos), ZN_eq (k := n + 5) one_lt_two (by omega) (q 1 one_lt_two)] at this
  --> this : ∑ x, ∑ x_1, (((jn (n + 10)) (ch (ZC 0 (coinsOf d (Fin.ofNat 2 0))) 5 ↑x)) (ch (ZC 1 (coinsOf d (Fin.ofNat 2 1))) (n + 5) ↑x_1) ⬝ᵥ resid n) ^ 2 ≤ …
  refine (min_prize hn).trans (le_of_eq_of_le ?_ (risk_anti (by omega) (by positivity) this))
  --> ⊢ prize (2 * 2 + n) = risk (16 * n + 4 * 1 + (n + 4)) ((result (4 + n) + err (195 + 3 * n) + err (200 + n)) ^ 2)
  interval_cases n <;> simp [prize]

lemma ring_le (hn : n < 4) : |RR n (@ex ⟨0⟩ (ringn n 0)) (@ex ⟨0⟩ (ringn n 1)) - target n 0| ≤ target n 2 := by
  by_contra h
  --> h : ¬|RR n (ex (ringn n 0)) (ex (ringn n 1)) - target n 0| ≤ target n 2  ⊢ False
  refine absurd ((luck' (k := n / 2) (by omega) gates_ok (fun _ => 0) (by simp) fun d O e c => ?_).absurd fun _ p => t_job p _ (by omega)) (by norm_num)
  --> d : Chance.Draw;  O : Oracle;  e : Chance.Draw;  c : Claims (n / 2)  ⊢ verdict d e (n / 2) ≤ 0
  rw [verdict]; split; swap; /-> h✝ : ¬((∀ a < 6, ∀ b < 6, ∀ c < 6, checked e (n / 2) (36 * a + 6 * b + c) = 1) ∧ (n / 2 ≠ 2 ∨ ∀ c < 2, ∀ j < 5 + c, sampled d c j = 1))  ⊢ 0 ≤ 0 -/ rfl
  --> h✝ : (∀ a < 6, ∀ b < 6, ∀ c < 6, checked e (n / 2) (36 * a + 6 * b + c) = 1) ∧ (n / 2 ≠ 2 ∨ ∀ c < 2, ∀ j < 5 + c, sampled d c j = 1)
  --> ⊢ min (prize (2 * (n / 2))) (prize (2 * (n / 2) + 1)) ≤ 0
  grw [min_prize (n := n % 2) (by omega), Nat.div_add_mod]
  --> ⊢ prize n ≤ 0
  refine ((if_pos hn).trans (if_neg fun p => h ?_)).le
  --> p : result n ≤ target n 1  ⊢ |RR n (ex (ringn n 0)) (ex (ringn n 1)) - target n 0| ≤ target n 2
  refine le_of_eq_of_le ?_ (ring_near hn c p); congr 2
  --> ⊢ RR n (ex (ringn n 0)) (ex (ringn n 1)) = RR n (ex (ringn n 0)) (ex (ringn n 1))
  rcases lt_or_ge n 2 with h | h
  --> h : n < 2
  · rw [← (@energy_eq O _ _ h).1, (@energy_eq ⟨0⟩ _ _ h).1]
  --> h : 2 ≤ n
  · obtain ⟨m, rfl⟩ := Nat.exists_eq_add_of_le' h; rw [← (@energy_eq O m _ (by omega)).2, (@energy_eq ⟨0⟩ m _ (by omega)).2]

lemma strip_ok (hn : n < 2) (a) (ha : a < 2) : StripEnergy (2 * (a + 1)) (2 * (a + 1 + (n + 9))) (strip_e n) (strip_r n) := by
  refine second_order hn a ha (yy_even hn) (by rw [psi_eq hn, one_smul]) ?_ (resid_le hn)
  --> ⊢ |(↑n + 9) * first + JJ (yy n) (HH (n + 10) *ᵥ (psi 1 n + vac (n + 10))) - JJ (yy n) (psi 1 n + vac (n + 10)) - strip_e n| ≤ target n 2 + target (n + 2) 2
  obtain ⟨p, q⟩ := @energy_eq ⟨0⟩ _ _ hn
  --> p : JJ (yy n) (HH (n + 10) *ᵥ psi 2 n) = RR n (ex (ringn n 0)) (ex (ringn n 1))
  --> q : JJ (yy n) (psi 2 n) = RR (n + 2) (ex (ringn (n + 2) 0)) (ex (ringn (n + 2) 1))
  grw [← ring_le (by omega), ← ring_le (by omega), ← p, ← q, ← abs_sub, show psi 1 n + vac _ = psi 2 n by simp [psi_eq hn, two_smul, add_assoc], strip_e]
  --> ⊢ |(↑n + 9) * first + JJ (yy n) (HH (n + 10) *ᵥ psi 2 n) - JJ (yy n) (psi 2 n) - ((↑n + 9) * first + target n 0 - target (n + 2) 0)| ≤ |JJ (yy n) (HH (n + 10) *ᵥ psi 2 n) - target n 0 - (JJ (yy n) (psi 2 n) - target (n + 2) 0)|
  exact (congrArg _ (by ring)).le

theorem bracket : sg * value ≤ sg * claim := by
  have a := value_le F.out (strip_ok one_lt_two 0 two_pos) (strip_ok two_pos 1 one_lt_two)
  --> a : sg * value ≤ sg * (2.4 + 0.8 * (strip_e 1 - strip_e 0)) + 0.4 * cap 0 + 0.8 * (strip_r 1 + strip_r 0)
  have b : sg * _ + _ + _ ≤ _ := f_final F.out
  --> b : sg * (2.4 + 0.8 * (strip_e 1 - strip_e 0) - claim) + 0.4 * cap 0 + 0.8 * (strip_r 1 + strip_r 0) ≤ 0
  linarith

end RF
end
end

section -- R.Main

theorem RF.either (F : Facts) : if Numerics.side = 1 then Lower Numerics.claim else Upper Numerics.claim := by
  have := @RF.bracket ⟨F⟩
  --> this : sg * value ≤ sg * Numerics.claim
  split <;> rename_i h <;> simpa [RF.sg, Lower, Upper, h] using this

end

theorem main : Facts → Lower (2.61263357399119) := fun F => by
  --> ⊢ Lower 2.61263357399119
  have := RF.either F
  --> this : if Numerics.side = 1 then Lower Numerics.claim else Upper Numerics.claim
  rwa [RF.f_side F, if_pos (by simp), Numerics.claim] at this
```

## Numerical facts for the upper bound

The proof assumes some finite numerical facts, as the proposition `Facts`, with their definitions in the namespace `Numerics`. They were checked in ball arithmetic by a generated program, which isn't shown.

Some assertions are random. `Passes d` says that those hold for a draw `d` of independent uniform numbers, whose law is `Chance.law`. Of them, `Facts` says only that they hold with probability above 10⁻⁹.

## Proof for the upper bound

What is the same as in the lower bound's proof, or nearly so, is left out.

```lean
-- Left out here: 168 repetitive declarations (Local, Strands, Gen, …, f_final).
section
namespace RF
lemma f_side (F : Facts) : ((Numerics.«side») = (0 : ℕ)) := …  -- left out, as it's much like another proof

-- Left out here: 847 repetitive declarations (f_mPP, f_mPt, f_mTt, …, either).
end RF
end

theorem main : Facts → Upper (2.61263358260091) := fun F => by
  --> ⊢ Upper 2.61263358260091
  have := RF.either F
  --> this : if Numerics.side = 1 then Lower Numerics.claim else Upper Numerics.claim
  rwa [RF.f_side F, if_neg (by simp), Numerics.claim] at this
```
